# The best site for a proton on LiO₂: bounds proved in Lean

## Problem

I want rigorous lower and upper bounds on the infimum of the ground-state energy of LiO₂ (19 electrons) together with a proton, in hartree, over all positions of the added nucleus. The other nuclei stay at the positions that the Lean file below lists in bohr. The Hamiltonian is the nonrelativistic Coulomb one, with point nuclei clamped at each geometry, and the energy includes their repulsion.

## Result

The exact value is between -166.0041 and -157.41447. The bounds differ by 5.2% of the size of the lower one.

## The claim in Lean 4

```lean
import Mathlib

open MeasureTheory

abbrev Space := EuclideanSpace ℝ (Fin 3)

/-- `N` quantum particles: their masses, their potential energy, and a condition on their wave function. -/
structure Particles (N : ℕ) where
  mass : Fin N → ℝ
  potential : (Fin N → Space) → ℝ
  Allowed : ((Fin N → Space) → ℝ) → Prop

def Particles.IsState {N : ℕ} (S : Particles N) (ψ : (Fin N → Space) → ℝ) : Prop :=
  ContDiff ℝ (⊤ : ℕ∞) ψ ∧ HasCompactSupport ψ ∧ S.Allowed ψ ∧ ∫ x, ψ x ^ 2 = 1

noncomputable def kinetic {N : ℕ} (mass : Fin N → ℝ) (ψ : (Fin N → Space) → ℝ)
    (x : Fin N → Space) : ℝ :=
  ∑ i, ∑ k, fderiv ℝ ψ x (Pi.single i (EuclideanSpace.single k 1)) ^ 2 / (2 * mass i)

noncomputable def Particles.energy {N : ℕ} (S : Particles N) (ψ : (Fin N → Space) → ℝ) : ℝ :=
  ∫ x, (kinetic S.mass ψ x + S.potential x * ψ x ^ 2)

noncomputable def Particles.groundEnergy {N : ℕ} (S : Particles N) : ℝ :=
  sInf (S.energy '' {ψ | S.IsState ψ})

/-- The Pauli principle for electrons, of which the first `up` have spin up and the rest spin down. -/
def Pauli {N : ℕ} (up : ℕ) (ψ : (Fin N → Space) → ℝ) : Prop :=
  ∀ i j : Fin N, i ≠ j → (i.val < up ↔ j.val < up) → ∀ x, ψ (x ∘ Equiv.swap i j) = -ψ x

/-- The Coulomb energy of electrons at `x`, among nuclei given as (charge, position). -/
noncomputable def coulomb {N : ℕ} (nuclei : List (ℝ × Space)) (x : Fin N → Space) : ℝ :=
  ∑ i, ((∑ j ∈ Finset.Iio i, 1 / ‖x i - x j‖) - (nuclei.map fun n => n.1 / ‖x i - n.2‖).sum)

/-- The Coulomb repulsion of the nuclei, with each pair counted once. -/
noncomputable def nuclearRepulsion : List (ℝ × Space) → ℝ
  | [] => 0
  | n :: rest => (rest.map fun m => n.1 * m.1 / ‖n.2 - m.2‖).sum + nuclearRepulsion rest

/-- `N` electrons, `up` of them with spin up, among fixed nuclei. -/
noncomputable def molecule (N up : ℕ) (nuclei : List (ℝ × Space)) : Particles N where
  mass _ := 1
  potential x := coulomb nuclei x + nuclearRepulsion nuclei
  Allowed := Pauli up

/-- The same particles, with a further condition on their wave function. -/
def Particles.restrict {N : ℕ} (S : Particles N) (P : ((Fin N → Space) → ℝ) → Prop) : Particles N :=
  { S with Allowed := fun ψ => S.Allowed ψ ∧ P ψ }

/-- The same particles, with `V` added to their potential energy. -/
def Particles.perturb {N : ℕ} (S : Particles N) (V : (Fin N → Space) → ℝ) : Particles N :=
  { S with potential := fun x => S.potential x + V x }

/-- The energy levels, by the min-max principle. They are counted from 0, with multiplicity. -/
noncomputable def Particles.level {N : ℕ} (S : Particles N) (k : ℕ) : ℝ :=
  sInf {E | ∃ ψ : Fin (k + 1) → (Fin N → Space) → ℝ, ∀ c : Fin (k + 1) → ℝ, ∑ a, c a ^ 2 = 1 →
    S.IsState (∑ a, c a • ψ a) ∧ S.energy (∑ a, c a • ψ a) ≤ E}

noncomputable def mean {N : ℕ} (f ψ : (Fin N → Space) → ℝ) : ℝ :=
  ∫ x, f x * ψ x ^ 2

/-- The value of `A` in the ground state, or its least value if there are several: the lower limit of
`A ψ` as the energy of `ψ` tends to the lowest. -/
noncomputable def Particles.groundValue {N : ℕ} (S : Particles N) (A : ((Fin N → Space) → ℝ) → ℝ) : ℝ :=
  sSup {a | ∃ ε > 0, ∀ ψ, S.IsState ψ → S.energy ψ ≤ S.groundEnergy + ε → a ≤ A ψ}

noncomputable def nuclei : List (ℝ × Space) :=
  [(8, !₂[-1.279, 0, -0.491]), (8, !₂[1.279, 0, -0.491]), (3, !₂[0, 0, 2.616])]

noncomputable def quantity : ℝ :=
  sInf ((fun p => (molecule 19 10 ((1, p) :: nuclei)).groundEnergy) '' {p | ∀ n ∈ nuclei, p ≠ n.2})

def Claim (bound : ℝ) : Prop :=
  bound ≤ quantity
```

## Numerical facts

These assertions were checked in ball arithmetic. The proof assumes them, as the proposition `Facts` about exact real numbers, with their definitions in the namespace `Numerics`. A body of `...` stands for an array in the certificate.

```python
bits = 128
def gl(i: Nat) -> Nat: ...
def NR(i: Nat) -> Nat: ...
def gc(i: Nat, j: Nat) -> Real: ...
def gtd(i: Nat, j: Nat) -> Real: ...
def kap() -> Real: ...
def theta() -> Real: ...
def HH() -> Real: ...
def dU() -> Real: ...
def dW() -> Real: ...
def gt(i: Nat, k: Nat) -> Real: return abs(gtd(i,k))
def gs(i: Nat, s: Real) -> Real: return sum(gc(i,k)*exp(-gt(i,k)*s) for k in range(gl(i)))
def gpos(i: Nat) -> Nat: return 1 if all(0<=gc(i,k) for k in range(gl(i))) else 0
assert gl(0)==0 and gl(1)==1 and gc(1,0)==1 and gtd(1,0)==0 and 0<kap() and 0<HH()  # core
def sg(n: Nat) -> Real: return 1 if n%2==0 else -1
def tw(i: Nat, j: Nat) -> Real: return 1 if i==j else 2
def SC(c: Nat) -> Real: return 0 if c==0 else -1.279 if c==1 else 1.279 if c==2 else -0.491 if c==3 else 2.616 if c==4 else (c/2-504)*HH()
def NC(a: Nat, d: Nat) -> Nat: return (1 if a==0 else 2 if a==1 else 0) if d==0 else 0 if d==1 else 3 if a<2 else 4
def RN(a: Nat, d: Nat) -> Real: return SC(NC(a,d))
def ZN(a: Nat) -> Real: return 8 if a<2 else 3
def md(l: Real, u: Real, c: Real) -> Real: return max(max(l-c,c-u),0)**2
def xd(l: Real, u: Real, c: Real) -> Real: return max((l-c)**2,(u-c)**2)
def rg(n: Nat, j: Nat) -> Real: return 0 if j==0 else exp(3*(2*j/n-1.05)+16*(2*j/n-1.05)**3)
def lo1(c: Real, n: Nat, t: Real, a: Real, b: Real, x: Real, e: Nat) -> Real: return (c*a**n if t==0 else min(c,0)*(a**n*exp(-t*a**2))) if e==0 else c*(x**n*exp(-t*x**2))-(b-a)**2/8*(abs(c)*((n*(n-1)*b**(n-2)+t*b**n*(4*n+2+4*t*b**2))*exp(-t*a**2)))
def los(c: Real, n: Nat, i: Nat, a: Real, b: Real, x: Real, e: Nat) -> Real: return sum(lo1(c*gc(i,k),n,gt(i,k),a,b,x,e) for k in range(gl(i)))
def tok(c: Real, n: Nat, t: Real, a: Real) -> Nat: return 1 if 0<=t and ((t==0 and 0<=c) or n<=2*t*a**2) else 0
def toks(c: Real, n: Nat, i: Nat, a: Real) -> Nat: return 1 if all(tok(c*gc(i,k),n,gt(i,k),a)==1 for k in range(gl(i))) else 0
def pok(x: Real, y: Real) -> Nat: return 1 if 0<x and 1<=x*y else 0
def rad(z: Real, n: Nat, c1: Real, i1: Nat, c2: Real, i2: Nat, c3: Real, i3: Nat, d0: Real, t0: Real, d1: Real, t1: Real, d2: Real, t2: Real, g0: Real, g2: Real, i4: Nat, r: Real, m: Nat) -> Nat:
    def w(a: Real, b: Real, x: Real, e: Nat) -> Nat: return pok(z+los(c1,n,i1,a,b,x,e)+los(c2,n,i2,a,b,x,e)+los(c3,n,i3,a,b,x,e)+lo1(d0,0,t0,a,b,x,e)+lo1(d1,1,t1,a,b,x,e)+lo1(d2,2,t2,a,b,x,e),g0+lo1(g2,2,0,a,b,x,e)+los(1,0,i4,a,b,x,e))
    def u(a: Real, b: Real) -> Nat: return 1 if b<r or (w(a,b,a,1)==1 and w(a,b,b,1)==1) else 0
    y=rg(m,m)
    return 1 if 0<y and toks(c1,n,i1,y)==1 and toks(c2,n,i2,y)==1 and toks(c3,n,i3,y)==1 and tok(d0,0,t0,y)==1 and tok(d1,1,t1,y)==1 and tok(d2,2,t2,y)==1 and tok(g2,2,0,y)==1 and toks(1,0,i4,y)==1 and w(y,y,y,0)==1 and all(u(rg(m,j),rg(m,j+1))==1 for j in range(m)) else 0
def hardy(z: Real, w: Real, i1: Nat, i2: Nat, i3: Nat, c: Real, a: Real, b: Real, h: Real, m: Nat) -> Nat: return 1 if 0<z and 0<c and 0<a and 0<=b and b<=2*a and 0<h and rad(1-z,1,w,i1,1,i2,-1,i3,c,a,-(c**2/(2*h)),2*a-b,-(c*a),a,1,0,0,0,m)==1 else 0
def rinv(c: Real, i1: Nat, i2: Nat, m: Nat) -> Nat: return rad(c,0,1,i1,0,0,0,0,0,0,0,0,0,0,0,0,i2,0,m)
def rle(c: Real, i1: Nat, i2: Nat, r: Real, m: Nat) -> Nat: return rad(1+c,0,-1,i1,1,i2,0,0,0,0,0,0,0,0,1,0,0,r,m)
def rcou(z: Real, c: Real, i1: Nat, i2: Nat, r: Real, m: Nat) -> Nat: return rad(1+z,1,-1,i1,-1,i2,0,0,0,0,c,0,0,0,1,0,0,r,m)
def rY(c: Real, i: Nat, m: Nat) -> Nat: return 1 if all(0<gt(i,k) for k in range(gl(i))) and rad(c,0,1,i,0,0,0,0,0,0,0,0,0,0,kap(),1/2,0,0,m)==1 else 0
def nlmd(i: Nat) -> Nat: ...
def kn(i: Nat, j: Nat) -> Nat: ...
def kid(i: Nat, j: Nat, k: Nat) -> Nat: ...
def kp(i: Nat, j: Nat) -> Nat: ...
def pkd(i: Nat, j: Nat, k: Nat) -> Nat: ...
def fn(i: Nat) -> Nat: ...
def lmd(i: Nat, j: Nat) -> Nat: ...
def SZ(i: Nat) -> Nat: ...
def nkk(i: Nat) -> Nat: ...
def blo(i: Nat, j: Nat) -> Nat: ...
def bln(i: Nat, j: Nat) -> Nat: ...
def n1() -> Nat: ...
def tra(i: Nat) -> Nat: ...
def trb(i: Nat) -> Nat: ...
def lad(i: Nat, j: Nat) -> Real: ...
def lc(i: Nat, j: Nat) -> Real: ...
def kw(i: Nat, j: Nat, k: Nat) -> Real: ...
def nlm(x: Nat) -> Nat: return min(nlmd(x),511)
def ki(x: Nat, k: Nat, j: Nat) -> Nat: return min(kid(x,k,j),nlm(x))
def pk(f: Nat, i: Nat, d: Nat) -> Nat: return min(pkd(f,i,d),511)
def lm(x: Nat, l: Nat) -> Nat: return 0 if x<9 else lmd(x,l)
@table(SZ(0),512)
def la(x: Nat, l: Nat) -> Real: return max(lad(x,l),0.001)
def LC(x: Nat, l: Nat, c: Real) -> Real: return lc(x,l)+c if lm(x,l)==1 else lc(x,l)
def par(f: Nat, i: Nat, d: Nat) -> Nat: return kp(3*f+d,pk(f,i,d))%2
def sy(f: Nat, i: Nat) -> Nat: return par(f,i,0)+2*par(f,i,1)
def keypar(x: Nat, k: Nat) -> Nat: return 1 if all(lad(x,ki(x,k,kn(x,k)-1-j))==lad(x,ki(x,k,j)) and lc(x,ki(x,k,kn(x,k)-1-j))==-lc(x,ki(x,k,j)) and kw(x,k,kn(x,k)-1-j)==sg(kp(x,k)%2)*kw(x,k,j) for j in range(kn(x,k))) else 0
def parok(f: Nat) -> Nat: return 1 if all(keypar(3*f+d,pk(f,i,d))==1 for i in range(fn(f)) for d in range(2)) else 0
def blkok(f: Nat, n: Nat) -> Nat: return 1 if all(blo(f,i)+bln(f,i)<=n and all(sy(f,i)!=sy(f,j) or (blo(f,i)<=j and j<blo(f,i)+bln(f,i)) for j in range(n)) for i in range(n)) else 0
def keq(x: Nat, k: Nat, y: Nat, l: Nat, e: Nat) -> Nat: return 1 if kn(x,k)==kn(y,l) and all(lad(x,ki(x,k,j))==lad(y,ki(y,l,j)) and lc(x,ki(x,k,j))==lc(y,ki(y,l,j)) and kw(x,k,j)==kw(y,l,j) and lm(x,ki(x,k,j))==e for j in range(kn(x,k))) else 0
def same(f: Nat, i: Nat, g: Nat, j: Nat, e: Nat) -> Nat: return 1 if all(keq(3*f+d,pk(f,i,d),3*g+d,pk(g,j,d),e)==1 for d in range(3)) else 0
assert parok(0)==1 and parok(1)==1 and blkok(0,n1())==1 and blkok(1,fn(1))==1 and n1()<=fn(0)  # par
def qa(m: Nat, a: Real, d: Real) -> Real: return 1 if m==0 else -2*a*d if m==1 else 2*a*(2*a*d*d-1)
def qb(m: Nat, a: Real, d: Real) -> Real: return 0 if m==0 else -2*a if m==1 else 8*a*a*d
def qc(m: Nat, a: Real) -> Real: return 0 if m==0 else 0 if m==1 else 4*a*a
def qq(a0: Real, a1: Real, a2: Real, b0: Real, b1: Real, b2: Real, v: Real) -> Real: return a0*b0+v*(a0*b2+a1*b1+a2*(b0+3*v*b2))
def lob(m: Nat, a: Real, x: Real, n: Nat, b: Real, y: Real, t: Real, c: Real) -> Real:
    p=a+b+t
    u=x-c
    w=y-c
    s=(a*u+b*w)/p
    e=exp(p*s*s-a*u*u-b*w*w)*sqrt(pi/p)
    return e if m+n==0 else e*qq(qa(m,a,s-u),qb(m,a,s-u),qc(m,a),qa(n,b,s-w),qb(n,b,s-w),qc(n,b),1/(2*p))
def lob2(p: Real, x: Real, q: Real, y: Real, t: Real) -> Real:
    w=p*q+t*(p+q)
    return pi/sqrt(w)*exp(-(p*q*t/w)*(x-y)**2)
def tri(a: Nat, b: Nat) -> Nat: return max(a,b)*(max(a,b)+1)//2+min(a,b)
assert all(tra(tri(a,b))==max(a,b) and trb(tri(a,b))==min(a,b) for a in range(512) for b in range(512))  # tri
@table(9,SZ(1))
def PP(x: Nat, u: Nat) -> Real: return la(x,tra(u))+la(x,trb(u))
@table(9,SZ(1))
def PC(x: Nat, u: Nat) -> Real: return (la(x,tra(u))*lc(x,tra(u))+la(x,trb(u))*lc(x,trb(u)))/PP(x,u)
@table(9,SZ(1))
def PE(x: Nat, u: Nat) -> Real: return exp(-(la(x,tra(u))*la(x,trb(u))/PP(x,u))*(lc(x,tra(u))-lc(x,trb(u)))**2)
def TB(x: Nat, t: Real, u: Nat, w: Nat) -> Real: return PE(x,u)*PE(x,w)*lob2(PP(x,u),PC(x,u),PP(x,w),PC(x,w),t)
def sa(i: Nat) -> Nat: ...
def sm(i: Nat) -> Nat: ...
def sn(i: Nat) -> Nat: ...
def sc(i: Nat) -> Nat: ...
def so(i: Nat) -> Nat: ...
def sL(i: Nat) -> Nat: ...
def sK(i: Nat) -> Nat: ...
def sT(i: Nat) -> Nat: ...
def fs(i: Nat, j: Nat, k: Nat) -> Nat: ...
def st(i: Nat) -> Real: ...
def SLB(s: Nat, l: Nat, k: Nat) -> Real:
    x=sa(s)
    c=SC(sc(s))
    return lob(sm(s),la(x,l),LC(x,l,c),sn(s),la(x,k),LC(x,k,c),st(s),c)
def SLG(s: Nat, l: Nat, k: Nat) -> Real: return SLB(s,l,k) if l<=nlm(sa(s)) and k<=nlm(sa(s)) and (k<=l or sm(s)!=sn(s)) else 0
@table(sT(0),sL(0),sL(0))
def EL0(s: Nat, l: Nat, k: Nat) -> Real: return SLG(s+so(0),l,k)
@table(sT(1),sL(1),sL(1))
def EL1(s: Nat, l: Nat, k: Nat) -> Real: return SLG(s+so(1),l,k)
@table(sT(2),sL(2),sL(2))
def EL2(s: Nat, l: Nat, k: Nat) -> Real: return SLG(s+so(2),l,k)
@table(sT(3),sL(3),sL(3))
def EL3(s: Nat, l: Nat, k: Nat) -> Real: return SLG(s+so(3),l,k)
@table(sT(4),sL(4),sL(4))
def EL4(s: Nat, l: Nat, k: Nat) -> Real: return SLG(s+so(4),l,k)
@table(sT(0),sK(0),sK(0))
def EK0(s: Nat, a: Nat, b: Nat) -> Real:
    x=sa(s+so(0))
    return sum(kw(x,a,i)*sum(kw(x,b,j)*(EL0(s,ki(x,a,i),ki(x,b,j)) if ki(x,b,j)<=ki(x,a,i) or sm(s+so(0))!=sn(s+so(0)) else EL0(s,ki(x,b,j),ki(x,a,i))) for j in range(kn(x,b))) for i in range(kn(x,a)))
@table(sT(1),sK(1),sK(1))
def EK1(s: Nat, a: Nat, b: Nat) -> Real:
    x=sa(s+so(1))
    return sum(kw(x,a,i)*sum(kw(x,b,j)*(EL1(s,ki(x,a,i),ki(x,b,j)) if ki(x,b,j)<=ki(x,a,i) or sm(s+so(1))!=sn(s+so(1)) else EL1(s,ki(x,b,j),ki(x,a,i))) for j in range(kn(x,b))) for i in range(kn(x,a)))
@table(sT(2),sK(2),sK(2))
def EK2(s: Nat, a: Nat, b: Nat) -> Real:
    x=sa(s+so(2))
    return sum(kw(x,a,i)*sum(kw(x,b,j)*(EL2(s,ki(x,a,i),ki(x,b,j)) if ki(x,b,j)<=ki(x,a,i) or sm(s+so(2))!=sn(s+so(2)) else EL2(s,ki(x,b,j),ki(x,a,i))) for j in range(kn(x,b))) for i in range(kn(x,a)))
@table(sT(3),sK(3),sK(3))
def EK3(s: Nat, a: Nat, b: Nat) -> Real:
    x=sa(s+so(3))
    return sum(kw(x,a,i)*sum(kw(x,b,j)*(EL3(s,ki(x,a,i),ki(x,b,j)) if ki(x,b,j)<=ki(x,a,i) or sm(s+so(3))!=sn(s+so(3)) else EL3(s,ki(x,b,j),ki(x,a,i))) for j in range(kn(x,b))) for i in range(kn(x,a)))
@table(sT(4),sK(4),sK(4))
def EK4(s: Nat, a: Nat, b: Nat) -> Real:
    x=sa(s+so(4))
    return sum(kw(x,a,i)*sum(kw(x,b,j)*(EL4(s,ki(x,a,i),ki(x,b,j)) if ki(x,b,j)<=ki(x,a,i) or sm(s+so(4))!=sn(s+so(4)) else EL4(s,ki(x,b,j),ki(x,a,i))) for j in range(kn(x,b))) for i in range(kn(x,a)))
so1=so(1)
assert so(0)==0  # so
def EE(s: Nat, a: Nat, b: Nat) -> Real: return EK0(s,a,b) if s<so1 else EK1(s-so(1),a,b) if s<so(2) else EK2(s-so(2),a,b) if s<so(3) else EK3(s-so(3),a,b) if s<so(4) else EK4(s-so(4),a,b)
def fok(f: Nat, g: Nat, w: Nat, e: Nat, m: Nat, n: Nat, c0: Nat, c1: Nat, c2: Nat) -> Nat: return 1 if all(sa(fs(w,d,e)+k)==3*f+d and sm(fs(w,d,e)+k)==m and sn(fs(w,d,e)+k)==n and st(fs(w,d,e)+k)==gt(g,k) and sc(fs(w,d,e)+k)==(c0 if d==0 else c1 if d==1 else c2) for d in range(3) for k in range(gl(g))) else 0
def foks(f: Nat, g: Nat, w: Nat, e1: Nat, e2: Nat, c0: Nat, c1: Nat, c2: Nat) -> Nat: return 1 if fok(f,g,w,0,0,0,c0,c1,c2)==1 and (e1==0 or fok(f,g,w,1,1,1,c0,c1,c2)==1) and (e2==0 or (fok(f,g,w,2,2,0,c0,c1,c2)==1 and fok(f,g,w,3,2,2,c0,c1,c2)==1)) else 0
def E1(f: Nat, w: Nat, d: Nat, e: Nat, k: Nat, i: Nat, j: Nat) -> Real: return EE(fs(w,d,e)+k,pk(f,i,d),pk(f,j,d))
def POT(f: Nat, g: Nat, w: Nat, i: Nat, j: Nat) -> Real: return sum(gc(g,k)*(E1(f,w,0,0,k,i,j)*E1(f,w,1,0,k,i,j)*E1(f,w,2,0,k,i,j)) for k in range(gl(g)))
def kinf(a0: Real, a1: Real, a2: Real, b0: Real, b1: Real, b2: Real) -> Real: return b0*a1*a2+a0*(b1*a2+a1*b2)
def KIN(f: Nat, g: Nat, w: Nat, i: Nat, j: Nat) -> Real: return sum(gc(g,k)*kinf(E1(f,w,0,0,k,i,j),E1(f,w,1,0,k,i,j),E1(f,w,2,0,k,i,j),E1(f,w,0,1,k,i,j),E1(f,w,1,1,k,i,j),E1(f,w,2,1,k,i,j)) for k in range(gl(g)))/2
kap2=2*kap()
def kkf(a0: Real, b0: Real, e0: Real, f0: Real, a1: Real, b1: Real, e1: Real, f1: Real, a2: Real, b2: Real, e2: Real, f2: Real) -> Real:
    b=b0-kap2*a0
    e=e0-kap2*a0
    return (f0-kap2*(b+e0))*a1*a2+b*(e1*a2+a1*e2)+e*(b1*a2+a1*b2)+a0*(f1*a2+b1*e2+e1*b2+a1*f2)
def KK(f: Nat, g: Nat, w: Nat, i: Nat, j: Nat) -> Real: return sum(gc(g,k)*kkf(E1(f,w,0,0,k,i,j),E1(f,w,0,2,k,i,j),E1(f,w,0,2,k,j,i),E1(f,w,0,3,k,i,j),E1(f,w,1,0,k,i,j),E1(f,w,1,2,k,i,j),E1(f,w,1,2,k,j,i),E1(f,w,1,3,k,i,j),E1(f,w,2,0,k,i,j),E1(f,w,2,2,k,i,j),E1(f,w,2,2,k,j,i),E1(f,w,2,3,k,i,j)) for k in range(gl(g)))/4
def KF(f: Nat, w: Nat, i: Nat, j: Nat) -> Real: return KIN(f,1,w,i,j)+kap()*POT(f,1,w,i,j)
def iW() -> Nat: ...
def iU() -> Nat: ...
def iS() -> Nat: ...
def iP(i: Nat) -> Nat: ...
def iu(i: Nat) -> Nat: ...
def isu(i: Nat) -> Nat: ...
def iub(i: Nat) -> Nat: ...
def bf(i: Nat) -> Nat: ...
def bna(i: Nat) -> Nat: ...
def bu(i: Nat, j: Nat) -> Nat: ...
def bc(i: Nat, j: Nat, k: Nat) -> Nat: ...
def nbox() -> Nat: ...
def bl1(i: Nat) -> Real: ...
def bl2(i: Nat) -> Real: ...
def bu0(i: Nat) -> Real: ...
def hn(i: Nat, j: Nat) -> Real: ...
assert all(hardy(ZN(a),1,iP(a),iu(a),0,hn(a,0),hn(a,1),0,hn(a,2),NR(0))==1 and rinv(0,iu(a),isu(a),NR(1))==1 and rle(0,iu(a),iub(a),0,NR(2))==1 for a in range(3))  # nuc
assert rcou(1,0,iW(),iU(),0,NR(3))==1 and rinv(dU(),iU(),iS(),NR(4))==1  # U
def root(i: Nat) -> Nat: ...
def nlo(i: Nat, j: Nat, k: Nat) -> Nat: ...
def nhi(i: Nat, j: Nat, k: Nat) -> Nat: ...
def nd(i: Nat, j: Nat) -> Nat: ...
def nch(i: Nat, j: Nat, k: Nat) -> Nat: ...
def nrg(i: Nat, j: Nat, k: Nat) -> Nat: ...
def lf(i: Nat, j: Nat) -> Nat: ...
def bY(i: Nat) -> Nat: ...
def bn(i: Nat, j: Nat) -> Nat: ...
def bi(i: Nat, j: Nat, k: Nat) -> Nat: ...
def br(i: Nat, j: Nat) -> Nat: ...
def bF(i: Nat) -> Nat: ...
def bx(i: Nat, j: Nat, k: Nat) -> Real: ...
def bo(i: Nat) -> Real: ...
def bY0(i: Nat) -> Real: ...
def bR(i: Nat, j: Nat, k: Nat, l: Nat) -> Real: ...
def nb(b: Nat) -> Nat: return nrg(b,root(b),1)
def XLo(b: Nat, i: Nat, d: Nat) -> Real: return bx(b,d,nlo(b,i,d))
def XHi(b: Nat, i: Nat, d: Nat) -> Real: return bx(b,d,nhi(b,i,d))
def spok(b: Nat, i: Nat, j: Nat, k: Nat) -> Nat: return 1 if j<i and k<i and nd(b,i)<3 and nrg(b,j,0)==nrg(b,i,0) and nrg(b,j,1)==nrg(b,k,0) and nrg(b,k,1)==nrg(b,i,1) and all(XLo(b,j,d)==XLo(b,i,d) and XHi(b,k,d)==XHi(b,i,d) and (XHi(b,j,d)==XLo(b,k,d) if d==nd(b,i) else (XHi(b,j,d)==XHi(b,i,d) and XLo(b,k,d)==XLo(b,i,d))) for d in range(3)) else 0
assert all(nrg(b,i,0)<=nrg(b,i,1) and all(XLo(b,i,d)<XHi(b,i,d) for d in range(3)) and ((nrg(b,i,1)==nrg(b,i,0)+1 and lf(b,nrg(b,i,0))==i) or spok(b,i,nch(b,i,0),nch(b,i,1))==1) for b in range(nbox()) for i in range(root(b)+1))  # tree
@table(nbox(),SZ(2))
def uq(b: Nat, q: Nat) -> Real: return max(sum(gs(bu(b,a),sum(md(XLo(b,lf(b,q),d),XHi(b,lf(b,q),d),SC(bc(b,a,d))) for d in range(3))) for a in range(bna(b)))-bu0(b),0.000001)
assert all(XLo(b,lf(b,q),d)<XHi(b,lf(b,q),d) and (d==2 or 0<=XLo(b,lf(b,q),d)) and 2*uq(b,q)*(XHi(b,lf(b,q),d)-XLo(b,lf(b,q),d))**2<pi**2*bl1(b) for b in range(nbox()) for q in range(nb(b)) for d in range(3))  # leaf
assert all(nrg(b,root(b),0)==0 and 0<bl1(b) and 0<bl2(b) and 0<=bu0(b) and 0<=bo(b) and XLo(b,root(b),0)==0 and XLo(b,root(b),1)==0 and sum(gs(bu(b,a),bo(b)**2) for a in range(bna(b)))<=bu0(b) and all(gpos(bu(b,a))==1 and bo(b)<=SC(bc(b,a,2))-XLo(b,root(b),2) and all(bo(b)<=XHi(b,root(b),d)-SC(bc(b,a,d)) for d in range(3)) for a in range(bna(b))) for b in range(nbox()))  # box
assert all(parok(bf(b))==1 and rY(bY0(b),bY(b),NR(5))==1 and foks(bf(b),1,bF(b),1,0,0,0,0)==1 and all(bi(b,g,j)<fn(bf(b)) and sy(bf(b),bi(b,g,j))==g for g in range(4) for j in range(bn(b,g))) for b in range(nbox()))  # boxf
@table(nbox(),4,SZ(3),SZ(3))
def BK(b: Nat, g: Nat, i: Nat, j: Nat) -> Real: return KF(bf(b),bF(b),bi(b,g,i),bi(b,g,j))
@table(nbox(),4,SZ(3),SZ(4))
def BKR(b: Nat, g: Nat, i: Nat, l: Nat) -> Real: return sum(bR(b,g,l,j)*BK(b,g,i,j) for j in range(bn(b,g)))
assert all(psd(br(b,g),lambda k,l:(1 if k==l else real(0))-sum(bR(b,g,k,i)*BKR(b,g,i,l) for i in range(bn(b,g)))) for b in range(nbox()) for g in range(4))  # boxR
def G1(t: Real, z: Real) -> Real: return sqrt(pi/t)/2*erf(sqrt(t)*z)
def G2(t: Real, z: Real) -> Real: return z*G1(t,z)+exp(-t*z**2)/(2*t)
@table(nbox(),3,SZ(5),SZ(6))
def BP(b: Nat, d: Nat, k: Nat, j: Nat) -> Real:
    x=3*bf(b)+d
    return sum(kw(x,k,i)*G1(la(x,ki(x,k,i)),bx(b,d,j)-lc(x,ki(x,k,i))) for i in range(kn(x,k)))
@table(nbox(),4,SZ(2),SZ(3))
def BC(b: Nat, g: Nat, q: Nat, j: Nat) -> Real: return 4*prod(BP(b,d,pk(bf(b),bi(b,g,j),d),nhi(b,lf(b,q),d))-BP(b,d,pk(bf(b),bi(b,g,j),d),nlo(b,lf(b,q),d)) for d in range(3))
@table(nbox(),4,SZ(2),SZ(4))
def BW(b: Nat, g: Nat, q: Nat, k: Nat) -> Real: return sum(bR(b,g,k,j)*BC(b,g,q,j) for j in range(bn(b,g)))
def HY(i: Nat, k: Nat, z: Real) -> Real: return sqrt(1/(4*gt(i,k))/pi)*G2(1/(4*gt(i,k)),z) if k<gl(i) else abs(z)/2
@table(nbox(),3,SZ(6),SZ(6),SZ(7))
def HM(b: Nat, d: Nat, i: Nat, j: Nat, k: Nat) -> Real: return HY(bY(b),k,bx(b,d,i)-bx(b,d,j))
@table(nbox(),2,SZ(6),SZ(6),SZ(7))
def HP(b: Nat, d: Nat, i: Nat, j: Nat, k: Nat) -> Real: return HY(bY(b),k,bx(b,d,i)+bx(b,d,j))
@table(nbox(),3,2,SZ(6),SZ(6),SZ(7))
def HT(b: Nat, d: Nat, e: Nat, i: Nat, j: Nat, k: Nat) -> Real: return 2*(HM(b,d,i,j,k)-sg(e)*HP(b,d,i,j,k)) if d<2 else HM(b,d,i,j,k)
def H4(b: Nat, d: Nat, e: Nat, i0: Nat, i1: Nat, j0: Nat, j1: Nat, k: Nat) -> Real: return HT(b,d,e,i1,j0,k)-HT(b,d,e,i0,j0,k)-HT(b,d,e,i1,j1,k)+HT(b,d,e,i0,j1,k)
def YC(c: Real, i: Nat, k: Nat) -> Real: return gc(i,k) if k<gl(i) else c
def BG(b: Nat, g: Nat, i: Nat, j: Nat) -> Real: return sum(YC(bY0(b),bY(b),k)*(H4(b,0,g%2,nlo(b,i,0),nhi(b,i,0),nlo(b,j,0),nhi(b,j,0),k)*H4(b,1,g//2,nlo(b,i,1),nhi(b,i,1),nlo(b,j,1),nhi(b,j,1),k)*H4(b,2,0,nlo(b,i,2),nhi(b,i,2),nlo(b,j,2),nhi(b,j,2),k)) for k in range(gl(bY(b))+1))
def BD(b: Nat, q: Nat) -> Real: return 4*bl2(b)*prod(XHi(b,lf(b,q),d)-XLo(b,lf(b,q),d) for d in range(3))/uq(b,q)
def BM(b: Nat, g: Nat, i: Nat, j: Nat) -> Real: return (BD(b,i) if i==j else 0)-BG(b,g,lf(b,i),lf(b,j))+sum(BW(b,g,i,k)*BW(b,g,j,k) for k in range(br(b,g)))
assert all(psd(nb(b),lambda i,j:0 if i<j else tw(i,j)*BM(b,g,i,j)) for b in range(nbox()) for g in range(4))  # boxM
def gp(i: Nat, j: Nat) -> Nat: ...
def gn(i: Nat) -> Nat: ...
def xq0(i: Nat, j: Nat, k: Nat, l: Nat) -> Nat: ...
def xq1(i: Nat, j: Nat, k: Nat, l: Nat) -> Nat: ...
def FA() -> Nat: ...
def cod(i: Nat, j: Nat) -> Real: ...
def xsc(i: Nat, j: Nat, k: Nat) -> Real: ...
def xdg(i: Nat, j: Nat, k: Nat) -> Real: ...
def dl() -> Real: ...
MM=fn(1)
@table(MM,MM)
def CO(p: Nat, i: Nat) -> Real: return cod(p,i) if sy(1,p)==sy(1,i) else 0
@table(MM,MM)
def irr(p: Nat, q: Nat) -> Nat: return (par(1,p,0)+par(1,q,0))%2+2*((par(1,p,1)+par(1,q,1))%2)
@table(2,4,SZ(8),SZ(8))
def XL(t: Nat, g: Nat, a: Nat, b: Nat) -> Real: return 0 if a<b else xdg(t,g,a) if a==b else xsc(t,g,a)*xsc(t,g,b)*(real(xq0(t,g,a,b)+256*xq1(t,g,a,b))-32896)
def XS(t: Nat, g: Nat, a: Nat, b: Nat) -> Real: return XL(t,g,max(a,b),min(a,b))
def XX(t: Nat, p: Nat, q: Nat, r: Nat, s: Nat) -> Real: return XS(t,irr(p,q),gp(p,q),gp(r,s)) if gp(p,q)<gn(irr(p,q)) and gp(r,s)<gn(irr(r,s)) and irr(p,q)==irr(r,s) else 0
def XV(p: Nat, q: Nat) -> Real: return XS(0,0,gp(p,q),gn(0)) if gp(p,q)<gn(irr(p,q)) and irr(p,q)==0 else 0
@table(MM,MM)
def JJ(q: Nat, s: Nat) -> Real: return -(sum(XX(0,p,q,p,s)+3*XX(1,p,q,p,s) for p in range(MM))+2*XV(q,s))
@table(MM,MM)
def SAC(i: Nat, q: Nat) -> Real: return sum(CO(q,j)*POT(1,1,FA(),i,j) for j in range(MM))
assert foks(1,1,FA(),0,0,0,0,0)==1 and psd(MM,lambda p,q:(1 if p==q else real(0))-sum(CO(p,i)*SAC(i,q) for i in range(MM)))  # gram
assert all(psd(gn(g)+1,lambda a,b:XS(t,g,a,b)) for t in range(2) for g in range(4))  # X
def pn(i: Nat) -> Nat: ...
def pI(i: Nat, j: Nat) -> Nat: ...
def pJ(i: Nat, j: Nat) -> Nat: ...
def cr(i: Nat, j: Nat) -> Nat: ...
def cq0(i: Nat, j: Nat, k: Nat, l: Nat) -> Nat: ...
def cq1(i: Nat, j: Nat, k: Nat, l: Nat) -> Nat: ...
def csd(i: Nat, j: Nat, k: Nat) -> Real: ...
assert 0<=dl() and all(pI(g,a)<MM and pJ(g,a)<MM and irr(pI(g,a),pJ(g,a))==g for g in range(4) for a in range(pn(g))) and all(sum((1 if pI(g,a)==pJ(g,a) else 2)*((1 if pI(g,a)==p and pJ(g,a)==q else 0)+(1 if pJ(g,a)==p and pI(g,a)==q else 0)) for g in range(4) for a in range(pn(g)))==2 for p in range(MM) for q in range(MM))  # pairs
def Om0(q: Nat, r: Nat, p: Nat, s: Nat) -> Real: return XX(0,p,q,r,s)-XX(1,p,q,r,s)-2*XX(1,s,q,r,p)
def Om(q: Nat, r: Nat, p: Nat, s: Nat) -> Real: return (Om0(q,r,p,s)+Om0(r,q,s,p))/2
def cn(e: Nat, p: Nat, q: Nat, k: Nat) -> Nat: return cq0(e,max(p,q),min(p,q),k)+256*cq1(e,max(p,q),min(p,q),k)
@table(2,MM,MM)
def cs(e: Nat, p: Nat, q: Nat) -> Real: return csd(e,p,q)+sg(e)*csd(e,q,p)
@table(2,4,SZ(9),SZ(10))
def CN(e: Nat, g: Nat, a: Nat, k: Nat) -> Nat: return cn(e,pI(g,a),pJ(g,a),k)
@table(2,4,SZ(9))
def CNS(e: Nat, g: Nat, a: Nat) -> Nat: return sum(CN(e,g,a,k) for k in range(cr(e,g)))
def CC(e: Nat, g: Nat, a: Nat, b: Nat) -> Real: return cs(e,pI(g,a),pJ(g,a))*cs(e,pI(g,b),pJ(g,b))*(real(sum(CN(e,g,a,k)*CN(e,g,b,k) for k in range(cr(e,g)))+cr(e,g)*32896*32896)-32896*(CNS(e,g,a)+CNS(e,g,b)))
assert all(psd(pn(g),lambda a,b:(dl() if a==b else 0)+CC(e,g,a,b)-(Om(pI(g,a),pJ(g,a),pI(g,b),pJ(g,b))+sg(e)*Om(pI(g,a),pJ(g,a),pJ(g,b),pI(g,b)))/2) for e in range(2) for g in range(4))  # Om
@table(2,SZ(10),MM,MM)
def CH(e: Nat, k: Nat, p: Nat, q: Nat) -> Real: return cs(e,p,q)*(real(cn(e,p,q,k))-32896)
@table(2,SZ(10),MM,MM)
def CH1(e: Nat, k: Nat, j: Nat, p: Nat) -> Real: return sum(CO(blo(1,j)+l,j)*CH(e,k,p,blo(1,j)+l) for l in range(bln(1,j)))
def CH2(e: Nat, k: Nat, i: Nat, j: Nat) -> Real: return sum(CO(blo(1,i)+l,i)*CH1(e,k,j,blo(1,i)+l) for l in range(bln(1,i)))
@table(2,4,SZ(10),SZ(9))
def CX(e: Nat, g: Nat, k: Nat, a: Nat) -> Real: return tw(pI(g,a),pJ(g,a))*CH2(e,k,pI(g,a),pJ(g,a))
@table(gl(iS()),tri(nlm(3+0)+1,0),tri(nlm(3+0)+1,0))
def TA0(t: Nat, u: Nat, w: Nat) -> Real: return TB(3+0,gt(iS(),t),u,w) if w<=u else 0
@table(gl(iS()),tri(nlm(3+1)+1,0),tri(nlm(3+1)+1,0))
def TA1(t: Nat, u: Nat, w: Nat) -> Real: return TB(3+1,gt(iS(),t),u,w) if w<=u else 0
@table(gl(iS()),tri(nlm(3+2)+1,0),tri(nlm(3+2)+1,0))
def TA2(t: Nat, u: Nat, w: Nat) -> Real: return TB(3+2,gt(iS(),t),u,w) if w<=u else 0
@table(gl(iS()),tri(nkk(3+0),0),tri(nlm(3+0)+1,0))
def TH0(t: Nat, u: Nat, w: Nat) -> Real: return sum(kw(3+0,tra(u),i)*sum(kw(3+0,trb(u),j)*TA0(t,max(tri(ki(3+0,tra(u),i),ki(3+0,trb(u),j)),w),min(tri(ki(3+0,tra(u),i),ki(3+0,trb(u),j)),w)) for j in range(kn(3+0,trb(u)))) for i in range(kn(3+0,tra(u))))
@table(gl(iS()),tri(nkk(3+1),0),tri(nlm(3+1)+1,0))
def TH1(t: Nat, u: Nat, w: Nat) -> Real: return sum(kw(3+1,tra(u),i)*sum(kw(3+1,trb(u),j)*TA1(t,max(tri(ki(3+1,tra(u),i),ki(3+1,trb(u),j)),w),min(tri(ki(3+1,tra(u),i),ki(3+1,trb(u),j)),w)) for j in range(kn(3+1,trb(u)))) for i in range(kn(3+1,tra(u))))
@table(gl(iS()),tri(nkk(3+2),0),tri(nlm(3+2)+1,0))
def TH2(t: Nat, u: Nat, w: Nat) -> Real: return sum(kw(3+2,tra(u),i)*sum(kw(3+2,trb(u),j)*TA2(t,max(tri(ki(3+2,tra(u),i),ki(3+2,trb(u),j)),w),min(tri(ki(3+2,tra(u),i),ki(3+2,trb(u),j)),w)) for j in range(kn(3+2,trb(u)))) for i in range(kn(3+2,tra(u))))
@table(tri(nkk(3+0),0),tri(nkk(3+0),0),gl(iS()))
def TF0(u: Nat, w: Nat, t: Nat) -> Real: return sum(kw(3+0,tra(w),i)*sum(kw(3+0,trb(w),j)*TH0(t,u,tri(ki(3+0,tra(w),i),ki(3+0,trb(w),j))) for j in range(kn(3+0,trb(w)))) for i in range(kn(3+0,tra(w))))
@table(tri(nkk(3+1),0),tri(nkk(3+1),0),gl(iS()))
def TF1(u: Nat, w: Nat, t: Nat) -> Real: return sum(kw(3+1,tra(w),i)*sum(kw(3+1,trb(w),j)*TH1(t,u,tri(ki(3+1,tra(w),i),ki(3+1,trb(w),j))) for j in range(kn(3+1,trb(w)))) for i in range(kn(3+1,tra(w))))
@table(tri(nkk(3+2),0),tri(nkk(3+2),0),gl(iS()))
def TF2(u: Nat, w: Nat, t: Nat) -> Real: return sum(kw(3+2,tra(w),i)*sum(kw(3+2,trb(w),j)*TH2(t,u,tri(ki(3+2,tra(w),i),ki(3+2,trb(w),j))) for j in range(kn(3+2,trb(w)))) for i in range(kn(3+2,tra(w))))
def eri(i: Nat, j: Nat, k: Nat, l: Nat) -> Real:
    u0=tri(pk(1,i,0),pk(1,j,0))
    w0=tri(pk(1,k,0),pk(1,l,0))
    u1=tri(pk(1,i,1),pk(1,j,1))
    w1=tri(pk(1,k,1),pk(1,l,1))
    u2=tri(pk(1,i,2),pk(1,j,2))
    w2=tri(pk(1,k,2),pk(1,l,2))
    return sum(gc(iS(),t)*(TF0(u0,w0,t)*TF1(u1,w1,t)*TF2(u2,w2,t)) for t in range(gl(iS())))
@table(2,4,SZ(9),SZ(9))
def SE(e: Nat, g: Nat, a: Nat, b: Nat) -> Real: return (eri(pI(g,a),pI(g,b),pJ(g,a),pJ(g,b)) if e==0 else eri(pI(g,a),pJ(g,b),pJ(g,a),pI(g,b))) if b<=a and a<pn(g) else 0
@table(2,4,SZ(9),SZ(9))
def SS(e: Nat, g: Nat, a: Nat, b: Nat) -> Real: return 0 if a<b else tw(a,b)*(SE(0,g,a,b)+sg(e)*SE(1,g,a,b))
@table(2,4,SZ(9),SZ(10))
def SX(e: Nat, g: Nat, a: Nat, l: Nat) -> Real: return sum(SS(e,g,a,b)*CX(e,g,l,b) for b in range(a+1)) if a<pn(g) and l<cr(e,g) else 0
assert all(psd(cr(e,g),lambda k,l:(1 if k==l else real(0))-sum(CX(e,g,k,a)*SX(e,g,a,l) for a in range(pn(g)))) for e in range(2) for g in range(4))  # S
def Fd(i: Nat, j: Nat) -> Real: ...
def za(i: Nat, j: Nat) -> Real: ...
def FB() -> Nat: ...
def nza() -> Nat: ...
NB=fn(0)
assert foks(0,1,FB(),1,1,0,0,0)==1  # KB
@table(NB,NB)
def KB(i: Nat, j: Nat) -> Real: return KF(0,FB(),i,j)
@table(n1(),n1())
def FF(a: Nat, b: Nat) -> Real: return Fd(max(a,b),min(a,b)) if sy(0,a)==sy(0,b) else 0
@table(NB,n1())
def FK0(i: Nat, a: Nat) -> Real: return sum(FF(a,b)*KB(b,i) for b in range(n1()))
def KFK0(i: Nat, j: Nat) -> Real: return sum(KB(j,a)*FK0(i,a) for a in range(n1()))
def Fu(i: Nat) -> Nat: ...
def Fs(i: Nat) -> Nat: ...
def xl(i: Nat, j: Nat) -> Nat: ...
def xi(i: Nat, j: Nat, k: Nat) -> Nat: ...
def iYA() -> Nat: ...
def ral(i: Nat) -> Nat: ...
def rai(i: Nat, j: Nat) -> Nat: ...
def xad(i: Nat, j: Nat, k: Nat) -> Real: ...
def eta() -> Real: ...
def YA0() -> Real: ...
def rac(i: Nat, j: Nat) -> Real: ...
def dA(i: Nat) -> Real: ...
assert all(foks(0,iu(a),Fu(a),0,0,NC(a,0),NC(a,1),NC(a,2))==1 and foks(0,isu(a),Fs(a),0,1,NC(a,0),NC(a,1),NC(a,2))==1 and bu(0,a)==iub(a) and all(bc(0,a,d)==NC(a,d) for d in range(3)) and all(xi(a,i,k)<NB for i in range(NB) for k in range(xl(a,i))) for a in range(3))  # baseF
th0=1-theta()-sum(hn(a,2) for a in range(3))
rd=th0-(1+eta())*(bl1(0)+bl2(0))
assert 0<nbox() and bf(0)==0 and bna(0)==3 and iub(0)==iub(1) and bu0(0)<=bl1(0)*kap() and 0<eta() and 0<rd and rY(YA0(),iYA(),NR(6))==1 and all(0<dA(p) and all(rai(p,k)<NB for k in range(ral(p))) for p in range(MM))  # base
@table(3,SZ(11),SZ(5))
def AB1(d: Nat, a: Nat, b: Nat) -> Real: return sum(kw(3+d,a,i)*sum(kw(d,b,j)*lob(0,la(3+d,ki(3+d,a,i)),lc(3+d,ki(3+d,a,i)),0,la(d,ki(d,b,j)),lc(d,ki(d,b,j)),0,0) for j in range(kn(d,b))) for i in range(kn(3+d,a)))
@table(NB,MM)
def AB(j: Nat, i: Nat) -> Real: return prod(AB1(d,pk(1,i,d),pk(0,j,d)) for d in range(3))
@table(NB+MM,MM)
def MU(j: Nat, p: Nat) -> Real: return sum(CO(p,i)*AB(j,i) for i in range(MM)) if j<NB else 1 if j==NB+p else real(0)
def LY(i: Nat, k: Nat, a: Real, x: Real, b: Real, y: Real) -> Real: return sqrt(1/(4*gt(i,k))/pi)*lob2(a,x,b,y,1/(4*gt(i,k))) if k<gl(i) else lob(0,a,x,0,b,y,0,0)
@table(3,SZ(11),SZ(11),gl(iYA())+1)
def AY1(d: Nat, a: Nat, b: Nat, k: Nat) -> Real: return sum(kw(3+d,a,i)*sum(kw(3+d,b,j)*LY(iYA(),k,la(3+d,ki(3+d,a,i)),lc(3+d,ki(3+d,a,i)),la(3+d,ki(3+d,b,j)),lc(3+d,ki(3+d,b,j))) for j in range(kn(3+d,b))) for i in range(kn(3+d,a)))
@table(MM,MM)
def AY(i: Nat, j: Nat) -> Real: return sum(YC(YA0(),iYA(),k)*prod(AY1(d,pk(1,i,d),pk(1,j,d),k) for d in range(3)) for k in range(gl(iYA())+1))
@table(MM,MM)
def AYC(i: Nat, q: Nat) -> Real: return sum(CO(q,j)*AY(i,j) for j in range(MM))
@table(NB,MM)
def KRA(i: Nat, q: Nat) -> Real: return sum(rac(q,l)*KB(i,rai(q,l)) for l in range(ral(q)))
assert psd(MM,lambda p,q:(dA(p) if p==q else 0)-sum(CO(p,i)*AYC(i,q) for i in range(MM))+2*sum(rac(q,k)*MU(rai(q,k),p) for k in range(ral(q)))-sum(rac(p,k)*KRA(rai(p,k),q) for k in range(ral(p))))  # actD
@table(3,NB,NB)
def SB0(a: Nat, i: Nat, j: Nat) -> Real: return 0 if i<j else KK(0,isu(a),Fs(a),i,j)
@table(3,NB,SZ(12))
def XA(a: Nat, i: Nat, k: Nat) -> Real: return xad(a//2,i,k)*sg((par(0,i,0)+par(0,xi(a,i,k),0)) if a==0 else 0)
@table(3,NB,NB)
def ZA(a: Nat, i: Nat, l: Nat) -> Real: return 2*KB(l,i)-sum(XA(a,i,k)*SB0(a,max(l,xi(a,i,k)),min(l,xi(a,i,k))) for k in range(xl(a,i)))
@table(NB,NB)
def B0(i: Nat, j: Nat) -> Real: return 0 if i<j else th0*KB(i,j)-(1+1/eta())*sum(POT(0,iu(a),Fu(a),i,j) for a in range(3))-KFK0(i,j)
def B1(i: Nat, j: Nat) -> Real: return B0(max(i,j),min(i,j))+sum(sum(XA(a,i,k)*ZA(a,j,xi(a,i,k)) for k in range(xl(a,i))) for a in range(3))/eta()
@table(MM,MM)
def JT(p: Nat, q: Nat) -> Real: return JJ(p,q)+sum(za(k,p)*za(k,q) for k in range(nza()))
@table(NB+MM,MM)
def JM(j: Nat, p: Nat) -> Real: return sum(JT(p,q)*MU(j,q) for q in range(MM))
assert psd(NB+MM,lambda i,j:(B1(i,j) if i<NB and j<NB else rd/dA(i-NB) if i==j else 0)+sum(MU(i,p)*JM(j,p) for p in range(MM)))  # baseM
def nin() -> Nat: ...
def jf(i: Nat) -> Nat: ...
def jp(i: Nat) -> Nat: ...
def jb(i: Nat) -> Nat: ...
def jV(i: Nat, j: Nat) -> Nat: ...
def jO(i: Nat, j: Nat) -> Nat: ...
def jT(i: Nat) -> Nat: ...
def js(i: Nat) -> Nat: ...
def jWq(i: Nat) -> Nat: ...
def jW1(i: Nat) -> Nat: ...
def jPq(i: Nat, j: Nat) -> Nat: ...
def jF(i: Nat, j: Nat) -> Nat: ...
def jr(i: Nat, j: Nat) -> Nat: ...
def Ln(i: Nat, j: Nat, k: Nat) -> Nat: ...
def Li(i: Nat, j: Nat, k: Nat, l: Nat) -> Nat: ...
def jk(i: Nat) -> Nat: ...
def spN(i: Nat, j: Nat, k: Nat) -> Nat: ...
def nv() -> Nat: ...
def vm(i: Nat) -> Nat: ...
def vc(i: Nat, j: Nat) -> Nat: ...
def vr(i: Nat, j: Nat) -> Nat: ...
def mE() -> Nat: ...
def vE() -> Nat: ...
def jth(i: Nat) -> Real: ...
def jeps(i: Nat) -> Real: ...
def jet(i: Nat) -> Real: ...
def jh(i: Nat, j: Nat) -> Real: ...
def Lw(i: Nat, j: Nat, k: Nat, l: Nat) -> Real: ...
def spA(i: Nat, j: Nat, k: Nat) -> Real: ...
def PEx() -> Real: ...
def eC(i: Nat) -> Real: ...
def tg() -> Real: ...
def npr(m: Nat) -> Nat: return fn(jp(m))
def bw(a: Nat, s: Real, u: Real) -> Real: return (1-s)*(1-u)/2 if a==0 else (1+s+u)/2-s*u if a==1 else s*u/2
def tgt(m: Nat) -> Real: return tg()+sum(gc(jWq(m),k)**2/gc(iW(),k) for k in range(gl(iW())))/2
def spe(t: Real, w: Real, y: Real, d: Real) -> Real: return t*y**2-w*(y+d)**2
def spm(t: Real, w: Real, y0: Real, y1: Real, d0: Real, d1: Real) -> Real: return min(min(spe(t,w,y0,d0),spe(t,w,y1,d0)),min(spe(t,w,y0,d1),spe(t,w,y1,d1)))
def spl1(t: Real, t0: Real, t2: Real, e: Real, c: Real, h: Real, y: Real, m: Nat, n: Nat) -> Nat:
    @table(n,3)
    def w(j: Nat, a: Nat) -> Real: return min(bw(a,j/n,j/n),bw(a,(j+1)/n,(j+1)/n))
    @table(n+1,3)
    def d(j: Nat, a: Nat) -> Real: return h*(j/n+1/2-a)
    def r(y0: Real, y1: Real) -> Nat:
        u=e*exp((t-t0)*md(y0,y1,0))
        return 1 if all(1<=u+c*sum(w(j,a)*exp(spm(t,t2,y0,y1,d(j,a),d(j+1,a))) for a in range(3)) for j in range(n)) else 0
    return 1 if (t2==0 and 1<=c) or (0<m and 0<n and 0<y and 1<=e*exp((t-t0)*y**2) and all(r(y*(i/m),y*((i+1)/m))==1 for i in range(m))) else 0
def spl(i0: Nat, i1: Nat, i2: Nat, h: Real) -> Nat: return 1 if gl(i0)==gl(i1) and gl(i2)==gl(i1) and all(0<gc(i1,k) and 0<=gc(i0,k) and gt(i0,k)<=gt(i1,k) and gt(i1,k)<=gt(i2,k) and 0<=spA(i1,k,0) and gc(i1,k)*spA(i1,k,0)**3<=gc(i2,k) and spl1(gt(i1,k),gt(i0,k),gt(i2,k),gc(i0,k)/(3*gc(i1,k)),spA(i1,k,0),h,spA(i1,k,1),spN(i1,k,0),spN(i1,k,1))==1 for k in range(gl(i1))) else 0
assert all(0<jk(m) and spl(jV(m,0),jV(m,1),jV(m,2),jk(m)*HH())==1 and spl(jO(m,0),jO(m,1),jO(m,2),jk(m)*HH())==1 and gl(jO(m,1))==1 and hardy(jh(m,0),jh(m,0),jW1(m),jV(m,1),jV(m,0),jh(m,1),jh(m,2),gt(jO(m,1),0),gc(jO(m,1),0),NR(7))==1 and jth(m)+gs(jO(m,0),0)<=theta() and rle(dW(),jW1(m),jWq(m),0,NR(8))==1 for m in range(nin()))  # inst
assert all(gl(jWq(m))==gl(iW()) and all(gt(jWq(m),k)==gt(iW(),k) for k in range(gl(iW()))) and all(gpos(jPq(m,a))==1 and gl(jPq(m,a))==gl(iW()) and all(gt(jPq(m,a),k)==gt(iP(a),k) and gc(jWq(m),k)/gc(iW(),k)*gc(iP(a),k)<=gc(jPq(m,a),k) for k in range(gl(iW()))) for a in range(3)) for m in range(nin()))  # instq
assert all(jb(m)!=0 or (npr(m)==0 and jr(m,0)==0 and jr(m,1)==0 and jeps(m)==0 and jT(m)==jO(m,2) and 1<jh(m,0) and rcou(1,0,jW1(m),0,0,NR(8))==1 and hardy(1,theta()*(1-1/jh(m,0))*kap(),1,jW1(m),0,jh(m,3),jh(m,4),0,theta()*(1-1/jh(m,0)),NR(8))==1) for m in range(nin()))  # far
assert all(jb(m)==0 or (jh(m,0)==1 and jb(m)<nbox() and bf(jb(m))==jp(m) and bna(jb(m))==1 and bu(jb(m),0)==jV(m,2) and all(bc(jb(m),0,d)==0 for d in range(3)) and 0<jeps(m) and 0<jet(m) and (1+1/jeps(m))*(bl1(jb(m))+bl2(jb(m)))+gs(jO(m,2),0)+jet(m)<=jth(m) and (1+1/jeps(m))*(bu0(jb(m))+bl2(jb(m))*kap())+jet(m)*kap()<=jth(m)*kap() and rinv(0,jV(m,2),js(m),NR(9))==1 and gl(jT(m))==2 and gc(jT(m),0)==gc(jO(m,2),0) and gt(jT(m),0)==gt(jO(m,2),0) and gc(jO(m,2),0)**2/jet(m)<=gc(jT(m),1) and gt(jT(m),1)==2*gt(jO(m,2),0) and foks(jp(m),js(m),jF(m,0),0,1,0,0,0)==1 and foks(jp(m),1,jF(m,1),1,0,0,0,0)==1 and psd(jr(m,0),lambda k,l:(jeps(m) if k==l else 0)-sum(Lw(m,0,k,i)*sum(Lw(m,0,l,j)*KK(jp(m),js(m),jF(m,0),Li(m,0,k,i),Li(m,0,l,j)) for j in range(Ln(m,0,l))) for i in range(Ln(m,0,k)))) and psd(jr(m,1),lambda k,l:(1/jet(m) if k==l else 0)-sum(Lw(m,1,k,i)*sum(Lw(m,1,l,j)*KF(jp(m),jF(m,1),Li(m,1,k,i),Li(m,1,l,j)) for j in range(Ln(m,1,l))) for i in range(Ln(m,1,k))))) for m in range(nin()))  # near
def env(i: Nat, j: Nat) -> Nat: return 1 if all(rle(-gs(i,(PEx()-PEx()*((l+1)/40))**2),0,j,PEx()*(l/40),NR(10))==1 for l in range(40)) else 0
assert mE()<nin() and jb(mE())==0 and vE()<nv() and npr(vm(vE()))==0 and vr(vE(),0)==0 and vr(vE(),1)==0 and jeps(vm(vE()))==0 and jth(vm(vE()))<=theta() and all(vc(vE(),d)==0 for d in range(3)) and 3<PEx() and env(jV(mE(),1),jV(vm(vE()),2))==1 and env(jO(mE(),1),jT(vm(vE())))==1 and all(rcou(ZN(a),eC(a),jPq(mE(),a),0,PEx()-3,NR(8))==1 for a in range(3))  # ext
def FV0() -> Nat: ...
def zq(i: Nat, j: Nat, k: Nat) -> Nat: ...
def zn(i: Nat) -> Nat: ...
def ZB(i: Nat, j: Nat, k: Nat) -> Real: ...
def zs(i: Nat) -> Real: ...
def Z0(i: Nat, j: Nat) -> Real: ...
def FV(v: Nat, e: Nat) -> Nat: return FV0()+4*v+e
assert all(all(same(jf(m),i,0,i,0)==1 for i in range(n1())) and all(same(jf(m),n1()+l,jp(m),l,1)==1 for l in range(npr(m))) and all(Li(m,e,k,j)<npr(m) for e in range(2) for k in range(jr(m,e)) for j in range(Ln(m,e,k))) for m in range(nin()+1))  # fam
def vok(v: Nat, g: Nat, e: Nat, e1: Nat, e2: Nat) -> Nat: return foks(jf(vm(v)),g,FV(v,e),e1,e2,vc(v,0),vc(v,1),vc(v,2))
assert all(vm(v)<nin()+1 and vr(v,0)<=jr(vm(v),0) and vr(v,1)<=jr(vm(v),1) and vok(v,jV(vm(v),2),0,0,0)==1 and vok(v,jT(vm(v)),1,1,0)==1 and vok(v,jO(vm(v),2),2,1,0)==1 and vok(v,1,3,1,1)==1 for v in range(nv()))  # vertF
NX=n1()+SZ(14)
@table(SZ(13),SZ(14),NX)
def KX(v: Nat, l: Nat, i: Nat) -> Real: return KF(jf(vm(v)),FV(v,3),i,n1()+l) if l<npr(vm(v)) else 0
def KV(v: Nat, i: Nat, j: Nat) -> Real: return KX(v,j-n1(),i) if n1()<=j else KX(v,i-n1(),j) if n1()<=i else KB(i,j)
@table(NX)
def rlo(i: Nat) -> Nat: return blo(0,i) if i<n1() else 0
@table(NX)
def rln(i: Nat) -> Nat: return bln(0,i) if i<n1() else n1()
@table(SZ(13),SZ(14),n1())
def FK(v: Nat, l: Nat, a: Nat) -> Real: return sum(FF(a,rlo(a)+k)*KX(v,l,rlo(a)+k) for k in range(rln(a))) if l<npr(vm(v)) else 0
@table(n1(),n1())
def KFK1(i: Nat, j: Nat) -> Real: return KFK0(i,j)
@table(n1(),n1())
def QB(i: Nat, j: Nat) -> Real: return KK(0,1,FB(),i,j)
def KFK(v: Nat, i: Nat, j: Nat) -> Real: return KFK1(i,j) if i<n1() else sum(KV(v,j,rlo(j)+k)*FK(v,i-n1(),rlo(j)+k) for k in range(rln(j)))
@table(SZ(13),NX,SZ(15))
def WS(v: Nat, i: Nat, k: Nat) -> Real: return sum(Lw(vm(v),0,k,j)*KX(v,Li(vm(v),0,k,j),i) for j in range(Ln(vm(v),0,k))) if k<vr(v,0) else 0
@table(SZ(13),NX,SZ(16))
def WT(v: Nat, i: Nat, k: Nat) -> Real: return sum(Lw(vm(v),1,k,j)*KIN(jf(vm(v)),jO(vm(v),2),FV(v,2),i,n1()+Li(vm(v),1,k,j)) for j in range(Ln(vm(v),1,k))) if k<vr(v,1) else 0
@table(SZ(17),NX)
def ZQ(r: Nat, i: Nat) -> Real: return real(zq(0,r,i)+256*zq(1,r,i))-32896
@table(nv(),SZ(18),NX)
def ZE(v: Nat, k: Nat, i: Nat) -> Real: return (Z0(k,i)+zs(v)*sum(ZB(vm(v),i,rlo(i)+l)*ZQ(zn(v)+k,rlo(i)+l) for l in range(rln(i))) if i<n1() else zs(v)*sum(ZB(vm(v),i,n1()+l)*ZQ(zn(v)+k,n1()+l) for l in range(npr(vm(v))))) if k<vr(v,2) else 0
@table(nv(),NX,SZ(18))
def WZ(v: Nat, i: Nat, k: Nat) -> Real: return sum(ZE(v,k,rlo(i)+j)*KV(v,i,rlo(i)+j) for j in range(rln(i)))+sum(ZE(v,k,n1()+l)*KV(v,i,n1()+l) for l in range(npr(vm(v)))) if k<vr(v,2) and i<n1()+npr(vm(v)) else 0
def VM(v: Nat, i: Nat, j: Nat) -> Real:
    m=vm(v)
    return jth(m)*KV(v,i,j)+KFK(v,i,j)-(1+jeps(m))*POT(jf(m),jV(m,2),FV(v,0),i,j)-KIN(jf(m),jT(m),FV(v,1),i,j)+sum(WS(v,i,k)*WS(v,j,k) for k in range(vr(v,0)))+sum(WT(v,i,k)*WT(v,j,k) for k in range(vr(v,1)))+sum(WZ(v,i,k)*WZ(v,j,k) for k in range(vr(v,2)))
@table(nv())
def cost(v: Nat) -> Real:
    m=vm(v)
    @table(npr(m),n1()+npr(m))
    def x(l: Nat, i: Nat) -> Real: return KK(jf(m),1,FV(v,3),i,n1()+l)
    def q(i: Nat, j: Nat) -> Real: return x(j-n1(),i) if n1()<=j else x(i-n1(),j) if n1()<=i else QB(i,j)
    return sum(ZE(v,k,i)*(sum(ZE(v,k,rlo(i)+j)*q(i,rlo(i)+j) for j in range(rln(i)))+sum(ZE(v,k,n1()+l)*q(i,n1()+l) for l in range(npr(m)))) for k in range(vr(v,2)) for i in range(n1()+npr(m)))
def NG() -> Nat: ...
def cnsd(i: Nat, j: Nat, k: Nat, l: Nat) -> Nat: ...
def vidd(i: Nat, j: Nat, k: Nat, l: Nat) -> Nat: ...
def vj0(i: Nat, j: Nat) -> Nat: ...
def vjn(i: Nat, j: Nat) -> Nat: ...
def vv0(i: Nat, j: Nat) -> Nat: ...
def jg(i: Nat) -> Nat: ...
def vid(m: Nat, i: Nat, j: Nat, k: Nat) -> Nat: return vidd(m,i-vv0(m,0),j-vv0(m,1),k-vv0(m,2))
@table(nv(),3)
def vd2(v: Nat, a: Nat) -> Real: return sum((SC(vc(v,d))-RN(a,d))**2 for d in range(3))-3/4*(jk(vm(v))*HH())**2
def cx(m: Nat, j: Nat, s: Real) -> Real: return ((j+s)*jk(m)-504)*HH()
def bz(e: Nat, a: Nat, l: Real, u: Real) -> Real: return bw(a,l if e<2 else u,l if e<1 else u)
def csub(m: Nat, i0: Nat, i1: Nat, i2: Nat, x0: Real, x1: Real, x2: Real, w: Real) -> Nat:
    @table(3)
    def s0(a: Nat) -> Real: return md(cx(m,i0,x0),cx(m,i0,x0+w),RN(a,0))+md(cx(m,i1,x1),cx(m,i1,x1+w),RN(a,1))+md(cx(m,i2,x2),cx(m,i2,x2+w),RN(a,2))
    @table(3)
    def s1(a: Nat) -> Real: return xd(cx(m,i0,x0),cx(m,i0,x0+w),RN(a,0))+xd(cx(m,i1,x1),cx(m,i1,x1+w),RN(a,1))+xd(cx(m,i2,x2),cx(m,i2,x2+w),RN(a,2))
    @table(3)
    def r(a: Nat) -> Real: return sqrt((s0(a)+s1(a))/2)
    @table(3)
    def g(a: Nat) -> Real: return gs(jPq(m,a),s0(a))
    @table(3)
    def s(a: Nat) -> Real: return (gs(jPq(m,a),s1(a))-g(a))/(s1(a)-s0(a))
    @table(3)
    def p(a: Nat) -> Real: return ZN(a)*3/(2*r(a))-g(a)+s(a)*s0(a)
    @table(3)
    def q(a: Nat) -> Real: return ZN(a)/(2*r(a)**3)+s(a)
    def u(v: Nat) -> Real: return sum(p(a)-q(a)*vd2(v,a) for a in range(3))-2*cost(v)
    @table(3,3,3)
    def y(a: Nat, b: Nat, c: Nat) -> Real: return u(vid(m,i0+a,i1+b,i2+c))
    @table(3,3)
    def z0(e: Nat, a: Nat) -> Real: return bz(e,a,x0,x0+w)
    @table(3,3)
    def z1(e: Nat, a: Nat) -> Real: return bz(e,a,x1,x1+w)
    @table(3,3)
    def z2(e: Nat, a: Nat) -> Real: return bz(e,a,x2,x2+w)
    @table(3,3,3)
    def y2(a: Nat, b: Nat, e2: Nat) -> Real: return sum(z2(e2,c)*y(a,b,c) for c in range(3))
    @table(3,3,3)
    def y1(a: Nat, e1: Nat, e2: Nat) -> Real: return sum(z1(e1,b)*y2(a,b,e2) for b in range(3))
    return 1 if all(tgt(m)<=sum(z0(e0,a)*y1(a,e1,e2) for a in range(3)) for e0 in range(3) for e1 in range(3) for e2 in range(3)) else 0
def vat(m: Nat, v: Nat, j0: Nat, j1: Nat, j2: Nat) -> Nat: return 1 if v<nv() and vm(v)==m and all(5<=vc(v,d) and vc(v,d)+jk(m)==2*(j0 if d==0 else j1 if d==1 else j2)*jk(m) for d in range(3)) else 0
def cpj(m: Nat, i: Nat) -> Nat: return i*jg(m)//jk(m)
def cof(m: Nat, i: Nat, t: Real) -> Real: return (i+t)*jg(m)/jk(m)-cpj(m,i)
def cfit(m: Nat, i: Nat) -> Nat: return 1 if 0<jg(m) and cpj(m,i)*jk(m)<=i*jg(m) and (i+1)*jg(m)<=(cpj(m,i)+1)*jk(m) else 0
def cell(m: Nat, n: Nat, i0: Nat, i1: Nat, i2: Nat) -> Nat: return 1 if cfit(m,i0)==1 and cfit(m,i1)==1 and cfit(m,i2)==1 and all(vat(m,vid(m,cpj(m,i0)+a,cpj(m,i1)+b,cpj(m,i2)+c),cpj(m,i0)+a,cpj(m,i1)+b,cpj(m,i2)+c)==1 for a in range(3) for b in range(3) for c in range(3)) and all(csub(m,cpj(m,i0),cpj(m,i1),cpj(m,i2),cof(m,i0,a/n),cof(m,i1,b/n),cof(m,i2,c/n),1/n*jg(m)/jk(m))==1 for a in range(n) for b in range(n) for c in range(n)) else 0
assert all(cnsd(m,i,j,k)==0 or cell(m,cnsd(m,i,j,k),vj0(m,0)+i,vj0(m,1)+j,vj0(m,2)+k)==1 for m in range(nin()) for k in range(vjn(m,2)) for i in range(vjn(m,0)) for j in range(vjn(m,1)))  # cellv
def cin(m: Nat, d: Nat, j: Nat) -> Nat: return 1 if vj0(m,d)<=j and j-vj0(m,d)<vjn(m,d) else 0
def cns(m: Nat, i: Nat, j: Nat, k: Nat) -> Nat: return cnsd(m,i-vj0(m,0),j-vj0(m,1),k-vj0(m,2)) if cin(m,0,i)==1 and cin(m,1,j)==1 and cin(m,2,k)==1 else 0
@table(1008)
def cmd(i: Nat) -> Real: return md((real(i)-504)*HH(),(real(i)-503)*HH(),0)
assert NG()<=504 and PEx()<=NG()*HH() and tgt(mE())+sum(eC(a) for a in range(3))+2*cost(vE())<=0 and all(0<sum(cns(m,(504+i)//jg(m),(504+j)//jg(m),(504-NG()+k)//jg(m)) for m in range(nin())) or PEx()**2<=cmd(504+i)+cmd(504+j)+cmd(504-NG()+k) for k in range(2*NG()) for i in range(NG()) for j in range(NG()))  # cells
assert all(psd(n1()+npr(vm(v)),lambda i,j:0 if i<j else tw(i,j)*VM(v,i,j)) for v in range(nv()))  # vertM
def gm(a: Real) -> Real: return sqrt(pi/a)**3
def ov(a: Real, b: Real, s: Real) -> Real: return gm(a+b)*exp(-(a*b/(a+b))*s)
def ON(k: Nat) -> Real: return gc(iW(),k)/gm(2*gt(iW(),k)+2*gt(iW(),k))
def OB(a: Nat, k: Nat) -> Real: return 2*gt(iW(),k)*gt(iP(a),k)/(2*gt(iW(),k)-gt(iP(a),k))
def OQ(a: Nat, k: Nat) -> Real: return gc(iP(a),k)/(ON(k)*gm(2*gt(iW(),k)+OB(a,k)))
def OD(k: Nat) -> Real: return ON(k)*sum(OQ(a,k)*OQ(b,k)*ov(OB(a,k),OB(b,k),sum((RN(a,d)-RN(b,d))**2 for d in range(3))) for a in range(3) for b in range(3))
assert all(gl(iP(a))==gl(iW()) and all(0<gc(iW(),k) and 0<gt(iP(a),k) and gt(iP(a),k)<2*gt(iW(),k) for k in range(gl(iW()))) for a in range(3))  # ons
def ZZ(a: Nat, b: Nat) -> Real: return ZN(a)*ZN(b)/sqrt(sum((RN(a,d)-RN(b,d))**2 for d in range(3)))
ENN=ZZ(0,1)+ZZ(0,2)+ZZ(1,2)
ELB=ENN+tg()-sum(OD(k)+19*gc(iW(),k) for k in range(gl(iW())))/2-19*(kap()+dW())-171*dU()-684*dl()-XS(0,0,gn(0),gn(0))-2*sum(za(k,p)**2 for k in range(nza()) for p in range(MM))
assert -166.0041<=show(ELB)  # LB
def iGL() -> Nat: ...
def iGU() -> Nat: ...
def uc(i: Nat) -> Nat: ...
def FU(i: Nat) -> Nat: ...
def uo(i: Nat, j: Nat, k: Nat) -> Real: ...
def hu(i: Nat) -> Real: ...
NU=fn(2)
def UC(a: Nat, d: Nat) -> Nat: return NC(a,d) if a<3 else uc(d)
def UZ(a: Nat) -> Real: return ZN(a) if a<3 else 1
assert rcou(1,0,iGL(),0,0,NR(11))==1 and hardy(1,0,0,iGU(),0,hu(0),hu(1),0,hu(2),NR(11))==1 and foks(2,1,FU(4),1,0,0,0,0)==1 and all(foks(2,iGL(),FU(a),0,0,UC(a,0),UC(a,1),UC(a,2))==1 for a in range(4)) and 1.3<SC(uc(0))  # ub
@table(NU,NU)
def US(i: Nat, j: Nat) -> Real: return POT(2,1,FU(4),i,j)
@table(2,10,10)
def UG(e: Nat, a: Nat, b: Nat) -> Real: return sum(uo(e,a,i)*sum(uo(e,b,j)*US(i,j) for j in range(NU)) for i in range(NU))
@table(11,2,10,10)
def GS(n: Nat, e: Nat, a: Nat, i: Nat) -> Real: return (1 if a==i else real(0)) if n==0 else GS(n-1,e,a,i) if a<n else GS(n-1,e,a,i)-sum(GS(n-1,e,a,k)*sum(GS(n-1,e,n-1,l)*UG(e,k,l) for l in range(10)) for k in range(10))/sum(GS(n-1,e,n-1,k)*sum(GS(n-1,e,n-1,l)*UG(e,k,l) for l in range(10)) for k in range(10))*GS(n-1,e,n-1,i)
@table(2,10)
def GN(e: Nat, a: Nat) -> Real: return sum(GS(10,e,a,k)*sum(GS(10,e,a,l)*UG(e,k,l) for l in range(10)) for k in range(10))
assert all(0<GN(e,a) for e in range(2) for a in range(10))  # gn
@table(19,NU)
def UO(a: Nat, i: Nat) -> Real: return sum(GS(10,a//10,a%10,k)*uo(a//10,k,i) for k in range(10))/sqrt(GN(a//10,a%10))
@table(2,NU,NU)
def UD(e: Nat, i: Nat, j: Nat) -> Real: return sum(UO(a,i)*UO(a,j) if a//10==e else 0 for a in range(19))
@table(NU,NU)
def UT(i: Nat, j: Nat) -> Real: return UD(0,i,j)+UD(1,i,j)
UE1=sum(UT(i,j)*((1+9*hu(2))*KIN(2,1,FU(4),i,j)-sum(UZ(a)*POT(2,iGL(),FU(a),i,j) for a in range(4))) for i in range(NU) for j in range(NU))
def UW(i: Nat, j: Nat, k: Nat, l: Nat) -> Real: return UT(i,j)*UT(k,l)-(UD(0,i,k)*UD(0,j,l)+UD(1,i,k)*UD(1,j,l)+UD(0,i,l)*UD(0,j,k)+UD(1,i,l)*UD(1,j,k))/2
@table(NU,NU,NU,NU)
def UWT(i: Nat, j: Nat, k: Nat, l: Nat) -> Real: return tw(i,j)*tw(k,l)*tw(i,k)*UW(i,j,k,l) if j<=i and l<=k and k<=i else 0
def UE2(t: Real) -> Real:
    @table(tri(nlm(6+0)+1,0),tri(nlm(6+0)+1,0))
    def a0(u: Nat, w: Nat) -> Real: return TB(6+0,t,u,w) if w<=u else 0
    @table(tri(nkk(6+0),0),tri(nlm(6+0)+1,0))
    def h0(u: Nat, w: Nat) -> Real: return sum(kw(6+0,tra(u),i)*sum(kw(6+0,trb(u),j)*a0(max(tri(ki(6+0,tra(u),i),ki(6+0,trb(u),j)),w),min(tri(ki(6+0,tra(u),i),ki(6+0,trb(u),j)),w)) for j in range(kn(6+0,trb(u)))) for i in range(kn(6+0,tra(u))))
    @table(tri(nkk(6+0),0),tri(nkk(6+0),0))
    def f0(u: Nat, w: Nat) -> Real: return sum(kw(6+0,tra(w),i)*sum(kw(6+0,trb(w),j)*h0(u,tri(ki(6+0,tra(w),i),ki(6+0,trb(w),j))) for j in range(kn(6+0,trb(w)))) for i in range(kn(6+0,tra(w))))
    @table(NU,NU)
    def p0(i: Nat, j: Nat) -> Nat: return tri(pk(2,i,0),pk(2,j,0))
    @table(tri(nlm(6+1)+1,0),tri(nlm(6+1)+1,0))
    def a1(u: Nat, w: Nat) -> Real: return TB(6+1,t,u,w) if w<=u else 0
    @table(tri(nkk(6+1),0),tri(nlm(6+1)+1,0))
    def h1(u: Nat, w: Nat) -> Real: return sum(kw(6+1,tra(u),i)*sum(kw(6+1,trb(u),j)*a1(max(tri(ki(6+1,tra(u),i),ki(6+1,trb(u),j)),w),min(tri(ki(6+1,tra(u),i),ki(6+1,trb(u),j)),w)) for j in range(kn(6+1,trb(u)))) for i in range(kn(6+1,tra(u))))
    @table(tri(nkk(6+1),0),tri(nkk(6+1),0))
    def f1(u: Nat, w: Nat) -> Real: return sum(kw(6+1,tra(w),i)*sum(kw(6+1,trb(w),j)*h1(u,tri(ki(6+1,tra(w),i),ki(6+1,trb(w),j))) for j in range(kn(6+1,trb(w)))) for i in range(kn(6+1,tra(w))))
    @table(NU,NU)
    def p1(i: Nat, j: Nat) -> Nat: return tri(pk(2,i,1),pk(2,j,1))
    @table(tri(nlm(6+2)+1,0),tri(nlm(6+2)+1,0))
    def a2(u: Nat, w: Nat) -> Real: return TB(6+2,t,u,w) if w<=u else 0
    @table(tri(nkk(6+2),0),tri(nlm(6+2)+1,0))
    def h2(u: Nat, w: Nat) -> Real: return sum(kw(6+2,tra(u),i)*sum(kw(6+2,trb(u),j)*a2(max(tri(ki(6+2,tra(u),i),ki(6+2,trb(u),j)),w),min(tri(ki(6+2,tra(u),i),ki(6+2,trb(u),j)),w)) for j in range(kn(6+2,trb(u)))) for i in range(kn(6+2,tra(u))))
    @table(tri(nkk(6+2),0),tri(nkk(6+2),0))
    def f2(u: Nat, w: Nat) -> Real: return sum(kw(6+2,tra(w),i)*sum(kw(6+2,trb(w),j)*h2(u,tri(ki(6+2,tra(w),i),ki(6+2,trb(w),j))) for j in range(kn(6+2,trb(w)))) for i in range(kn(6+2,tra(w))))
    @table(NU,NU)
    def p2(i: Nat, j: Nat) -> Nat: return tri(pk(2,i,2),pk(2,j,2))
    return sum(UWT(i,j,k,l)*(f0(p0(i,j),p0(k,l))*f1(p1(i,j),p1(k,l))*f2(p2(i,j),p2(k,l))) for i in range(NU) for k in range(i+1) for j in range(i+1) for l in range(k+1))
EUB=ENN+sum(ZN(a)/sqrt(sum((SC(uc(d))-RN(a,d))**2 for d in range(3))) for a in range(3))+UE1+sum(gc(iGU(),k)*UE2(gt(iGU(),k)) for k in range(gl(iGU())))/2
assert show(EUB)<-157.41447  # UB
```

## Proof

Comments that start with `-->` or `/->` are Lean's own output: what is new in the first goal and its hypotheses before the next tactic, apart from very long entries. In them, … is a subterm that hasn't changed since that goal or hypothesis was last shown.

```lean
section
open MeasureTheory Real Finset Function
open Numerics (erf psd)
noncomputable section
abbrev V := Fin 3 → ℝ
section
variable {α : Type*} [MeasurableSpace α] {μ : Measure α} {f g : α → ℝ} {u v : ℝ}
structure HasI (μ : Measure α) (f : α → ℝ) (v : ℝ) : Prop where
  int : Integrable f μ
  eq : ∫ x, f x ∂μ = v
lemma MeasureTheory.Integrable.hi (h : Integrable f μ) : HasI μ f (∫ x, f x ∂μ) := ⟨h, rfl⟩
lemma HasI.add (h : HasI μ f u) (k : HasI μ g v) : HasI μ (fun x => f x + g x) (u + v) :=
  ⟨h.1.add k.1, by rw [integral_add h.1 k.1, h.2, k.2]⟩
lemma HasI.sub (h : HasI μ f u) (k : HasI μ g v) : HasI μ (fun x => f x - g x) (u - v) :=
  ⟨h.1.sub k.1, by rw [integral_sub h.1 k.1, h.2, k.2]⟩
lemma HasI.mul (h : HasI μ f u) (c : ℝ) : HasI μ (fun x => c * f x) (c * u) :=
  ⟨h.1.const_mul c, by rw [integral_const_mul, h.2]⟩
lemma HasI.sum {ι : Type*} (s : Finset ι) {f : ι → α → ℝ} {v : ι → ℝ} (h : ∀ i ∈ s, HasI μ (f i) (v i)) :
    HasI μ (fun x => ∑ i ∈ s, f i x) (∑ i ∈ s, v i) := …  -- left out, as it's much like another proof
lemma HasI.cg (h : HasI μ f u) (e : ∀ x, f x = g x) (k : u = v) : HasI μ g v := by
  rwa [← k, ← funext e]
lemma HasI.le (h : HasI μ f u) (k : HasI μ g v) (e : ∀ x, f x ≤ g x) : u ≤ v :=
  h.2 ▸ k.2 ▸ integral_mono h.1 k.1 e
lemma HasI.lea (h : HasI μ f u) (k : HasI μ g v) (e : ∀ᵐ x ∂μ, f x ≤ g x) : u ≤ v :=
  h.2 ▸ k.2 ▸ integral_mono_ae h.1 k.1 e
lemma HasI.nn (h : HasI μ f u) (e : ∀ x, 0 ≤ f x) : 0 ≤ u := h.2 ▸ integral_nonneg e
lemma HasI.un (h : HasI μ f u) (k : HasI μ g v) (e : ∀ x, f x = g x) : u = v :=
  (h.cg e rfl).2.symm.trans k.2
lemma HasI.prod {ι β : Type*} [Fintype ι] [MeasureSpace β] [SigmaFinite (volume : Measure β)] {f : ι → β → ℝ} {v : ι → ℝ}
    (h : ∀ i, HasI volume (f i) (v i)) : HasI volume (fun x : ι → β => ∏ i, f i (x i)) (∏ i, v i) :=
  ⟨Integrable.fintype_prod fun i => (h i).1, by
    --> ⊢ ∫ (x : ι → β), ∏ i, f i (x i) = ∏ i, v i
    rw [integral_fintype_prod_volume_eq_prod]; /-> ⊢ ∏ i, ∫ (x : β), f i x = ∏ i, v i -/ exact prod_congr rfl fun i _ => (h i).2⟩
end
section
variable {α : Type*} [TopologicalSpace α] {f g : α → ℝ}
structure Bd (f : α → ℝ) : Prop where
  c : Continuous f
  b : ∃ C, ∀ x, |f x| ≤ C
lemma Bd.const (c : ℝ) : Bd fun _ : α => c := ⟨continuous_const, _, fun _ => le_rfl⟩
lemma Bd.add : Bd f → Bd g → Bd fun x => f x + g x := …  -- left out, as it's much like another proof
lemma Bd.mul : Bd f → Bd g → Bd fun x => f x * g x := …  -- left out, as it's much like another proof
lemma Bd.sub (h : Bd f) (k : Bd g) : Bd fun x => f x - g x := by
  simpa [sub_eq_add_neg] using h.add ((Bd.const (-1)).mul k)
lemma Bd.comp {β : Type*} [TopologicalSpace β] {k : β → α} : Bd f → Continuous k → Bd fun x => f (k x) :=
  fun ⟨a, _, b⟩ c => ⟨a.comp c, _, fun _ => b _⟩
lemma Bd.sum {ι : Type*} (s : Finset ι) {f : ι → α → ℝ} (h : ∀ i, Bd (f i)) : Bd fun x => ∑ i ∈ s, f i x := …  -- left out, as it's much like another proof
lemma Bd.prod {ι : Type*} (s : Finset ι) {f : ι → α → ℝ} (h : ∀ i, Bd (f i)) : Bd fun x => ∏ i ∈ s, f i x := …  -- left out, as it's much like another proof
lemma bdw (w : BoundedContinuousFunction α ℝ) : Bd w := ⟨w.continuous, _, w.norm_coe_le_norm⟩
variable [MeasureSpace α] [OpensMeasurableSpace α]
lemma Bd.int : Bd f → Integrable g → Integrable fun x => f x * g x := fun ⟨a, _, b⟩ h =>
  h.bdd_mul a.aestronglyMeasurable (ae_of_all _ b)
structure Ni (f : α → ℝ) : Prop where
  b : Bd f
  i : Integrable f
lemma Bd.ni (h : Bd f) (k : Ni g) : Ni fun x => f x * g x := ⟨h.mul k.1, h.int k.2⟩
lemma Ni.mul (k : Ni g) (c : ℝ) : Ni fun x => c * g x := (Bd.const c).ni k
lemma Ni.sq (k : Ni g) : Ni fun x => g x ^ 2 := by simpa only [pow_two] using k.1.ni k
lemma Ni.add (h : Ni f) (k : Ni g) : Ni fun x => f x + g x := ⟨h.1.add k.1, h.2.add k.2⟩
lemma Ni.sum {ι : Type*} (s : Finset ι) {f : ι → α → ℝ} (h : ∀ i, Ni (f i)) : Ni fun x => ∑ i ∈ s, f i x :=
  ⟨Bd.sum s fun i => (h i).1, integrable_finset_sum _ fun i _ => (h i).2⟩
lemma Ni.prod {ι : Type*} [Fintype ι] [SigmaFinite (volume : Measure α)] {f : ι → α → ℝ} (h : ∀ i, Ni (f i)) :
    Ni fun x : ι → α => ∏ i, f i (x i) :=
  ⟨Bd.prod _ fun i => (h i).1.comp (continuous_apply i), Integrable.fintype_prod fun i => (h i).2⟩
lemma Ni.cs [IsFiniteMeasureOnCompacts (volume : Measure α)] (h : Continuous f) (k : HasCompactSupport f) : Ni f :=
  ⟨⟨h, h.bounded_above_of_compact_support k⟩, h.integrable_of_hasCompactSupport k⟩
end
def sq3 (x : V) : ℝ := ∑ d, x d ^ 2
lemma sq3_nn (x : V) : 0 ≤ sq3 x := by unfold sq3; positivity
lemma sq3_le (x : V) (d) : x d ^ 2 ≤ sq3 x := single_le_sum (fun i _ => sq_nonneg (x i)) (mem_univ d)
lemma sq3_comm (x y : V) : sq3 (x - y) = sq3 (y - x) := sum_congr rfl fun _ _ => by simp only [Pi.sub_apply]; ring
lemma sq3_pos {x y : V} (h : x ≠ y) : 0 < sq3 (x - y) := by
  obtain ⟨d, h⟩ := Function.ne_iff.1 (sub_ne_zero.2 h)
  exact (sq_pos_iff.2 h).trans_le (sq3_le _ d)
@[fun_prop] lemma sq3_c : Continuous sq3 := by unfold sq3; fun_prop
lemma exp3 (t : ℝ) (x : V) : exp (-t * sq3 x) = ∏ d, exp (-t * x d ^ 2) := by rw [sq3, mul_sum, exp_sum]
lemma exp_le1 {t s : ℝ} (h : 0 ≤ t) (k : 0 ≤ s) : exp (-t * s) ≤ 1 := exp_le_one_iff.2 (by nlinarith)
lemma bd_exp {α : Type*} [TopologicalSpace α] {t : ℝ} {s : α → ℝ} (h : 0 ≤ t) (k : ∀ x, 0 ≤ s x) (c : Continuous s) :
    Bd fun x => exp (-t * s x) := ⟨by fun_prop, 1, fun x => by rw [abs_exp]; /-> ⊢ rexp (-t * s x) ≤ 1 -/ exact exp_le1 h (k x)⟩
lemma ibp0 {E : Type*} [NormedAddCommGroup E] [NormedSpace ℝ E] [FiniteDimensional ℝ E] [MeasurableSpace E] [BorelSpace E]
    {μ : Measure E} [μ.IsAddHaarMeasure] {g g' : E → ℝ} {v : E} (h : ∀ x, HasLineDerivAt ℝ g (g' x) x v)
    (a : Integrable g μ) (b : Integrable g' μ) : HasI μ g' 0 := ⟨b, by
  --> ⊢ ∫ (x : E), g' x ∂μ = 0
  simpa using integral_bilinear_hasLineDerivAt_right_eq_neg_left_of_integrable (μ := μ) (f := fun _ => (1:ℝ)) (f' := fun _ => 0)
    (B := ContinuousLinearMap.mul ℝ ℝ) (g := g) (g' := g') (v := v) (by simp) (by simpa) (by simpa) (fun x _ => hasDerivAt_const _ _) fun x _ => h x⟩
lemma ld_mul {E : Type*} [AddCommGroup E] [Module ℝ E] {f g : E → ℝ} {a b : ℝ} {x v : E} (h : HasLineDerivAt ℝ f a x v)
    (k : HasLineDerivAt ℝ g b x v) : HasLineDerivAt ℝ (fun x => f x * g x) (a * g x + f x * b) x v :=
  (HasDerivAt.mul h k).congr_deriv (by simp)

def LSub : Submodule ℝ (V → ℝ) where
  carrier := {f | Ni f}
  zero_mem' := ⟨Bd.const 0, integrable_zero _ _ _⟩
  add_mem' := Ni.add
  smul_mem' c _ h := Ni.mul h c
def LS : Type := LSub
instance : AddCommGroup LS := inferInstanceAs (AddCommGroup LSub)
instance : Module ℝ LS := inferInstanceAs (Module ℝ LSub)
@[coe] def LS.f (f : LS) : V → ℝ := Subtype.val f
instance : CoeFun LS fun _ => V → ℝ := ⟨LS.f⟩
def LS.mk (f : V → ℝ) (h : Ni f) : LS := ⟨f, h⟩
lemma LS.n (f : LS) : Ni f := Subtype.property f
@[ext] lemma LS.ext {f g : LS} (h : ∀ x, f x = g x) : f = g := Subtype.ext (funext h)
@[simp] lemma LS.mk_a (f h x) : LS.mk f h x = f x := rfl
@[simp] lemma LS.add_a (f g : LS) (x) : (f + g : LS) x = f x + g x := rfl
@[simp] lemma LS.sub_a (f g : LS) (x) : (f - g : LS) x = f x - g x := rfl
@[simp] lemma LS.zero_a (x) : (0 : LS) x = 0 := rfl
@[simp] lemma LS.smul_a (c : ℝ) (g : LS) (x) : (c • g : LS) x = c * g x := rfl
@[simp] lemma LS.sum_a {ι : Type*} (s : Finset ι) (g : ι → LS) (x) : (∑ i ∈ s, g i : LS) x = ∑ i ∈ s, g i x := by
  induction s using Finset.cons_induction <;> simp [*]
abbrev Wt := BoundedContinuousFunction V ℝ
lemma ip_int (w : Wt) (f g : LS) : Integrable fun x => w x * (f x * g x) := (bdw w).int (f.n.1.int g.n.2)
def ip (w : Wt) : LinearMap.BilinForm ℝ LS := LinearMap.mk₂ ℝ (fun f g : LS => ∫ x, w x * (f x * g x))
  (fun f g h => (ip_int w _ _).hi.un ((ip_int w _ _).hi.add (ip_int w _ _).hi) fun x => by rw [LS.add_a]; /-> ⊢ w x * ((↑f x + ↑g x) * ↑h x) = w x * (↑f x * ↑h x) + w x * (↑g x * ↑h x) -/ ring)
  (fun f g h => (ip_int w _ _).hi.un ((ip_int w _ _).hi.mul _) fun x => by rw [LS.smul_a]; /-> ⊢ w x * (f * ↑g x * ↑h x) = f * (w x * (↑g x * ↑h x)) -/ ring)
  (fun f g h => (ip_int w _ _).hi.un ((ip_int w _ _).hi.add (ip_int w _ _).hi) fun x => by rw [LS.add_a]; /-> ⊢ w x * (↑f x * (↑g x + ↑h x)) = w x * (↑f x * ↑g x) + w x * (↑f x * ↑h x) -/ ring)
  (fun f g h => (ip_int w _ _).hi.un ((ip_int w _ _).hi.mul _) fun x => by rw [LS.smul_a]; /-> ⊢ w x * (↑g x * (f * ↑h x)) = f * (w x * (↑g x * ↑h x)) -/ ring)
lemma ipI (w : Wt) (f g : LS) : HasI volume (fun x => w x * (f x * g x)) (ip w f g) := (ip_int w f g).hi
lemma ip1 (f g : LS) : HasI volume (fun x => f x * g x) (ip 1 f g) := by simpa using ipI 1 f g
def JetS : Submodule ℝ (LS × (Fin 3 → LS)) where
  carrier := {f | ∀ d x, HasLineDerivAt ℝ f.1.f (f.2 d x) x (Pi.single d 1)}
  zero_mem' _ _ := hasDerivAt_const _ (0:ℝ)
  add_mem' h k d x := HasDerivAt.add (h d x) (k d x)
  smul_mem' c _ h d x := HasDerivAt.const_mul c (h d x)
def H : Type := JetS
instance : AddCommGroup H := inferInstanceAs (AddCommGroup JetS)
instance : Module ℝ H := inferInstanceAs (Module ℝ JetS)
def vl : H →ₗ[ℝ] LS := ⟨⟨fun f => (Subtype.val f).1, fun _ _ => rfl⟩, fun _ _ => rfl⟩
def dr (d : Fin 3) : H →ₗ[ℝ] LS := ⟨⟨fun f => (Subtype.val f).2 d, fun _ _ => rfl⟩, fun _ _ => rfl⟩
lemma H.d (f : H) (d x) : HasLineDerivAt ℝ (vl f).f (dr d f x) x (Pi.single d 1) := Subtype.property f d x
def H.mk (f : LS) (g : Fin 3 → LS) (h : ∀ d x, HasLineDerivAt ℝ f.f (g d x) x (Pi.single d 1)) : H := ⟨(f, g), h⟩
@[simp] lemma vl_mk (f g h) : vl (H.mk f g h) = f := rfl
@[simp] lemma dr_mk (f g h d) : dr d (H.mk f g h) = g d := rfl
lemma H.ext {f g : H} (h : ∀ x, vl f x = vl g x) : f = g :=
  Subtype.ext (Prod.ext (LS.ext h) (funext fun d => LS.ext fun x => (f.d d x).unique (by rw [LS.ext h]; /-> ⊢ HasLineDerivAt ℝ (↑(vl g)) (↑((↑g).2 d) x) x (Pi.single d 1) -/ exact g.d d x)))
def pot (w : Wt) : LinearMap.BilinForm ℝ H := (ip w).compl₁₂ vl vl
def kin (w : Wt) : LinearMap.BilinForm ℝ H := (1 / 2 : ℝ) • ∑ d, (ip w).compl₁₂ (dr d) (dr d)
lemma potI (w : Wt) (f g : H) : HasI volume (fun x => w x * (vl f x * vl g x)) (pot w f g) := ipI w _ _
lemma pot_eq (w f g) : pot w f g = ip w (vl f) (vl g) := rfl
lemma kin_eq (w f g) : kin w f g = 1 / 2 * ∑ d, ip w (dr d f) (dr d g) := by simp [kin]
lemma kinI (w : Wt) (f g : H) : HasI volume (fun x => w x * ((∑ d, dr d f x * dr d g x) / 2)) (kin w f g) :=
  ((HasI.sum univ fun d _ => ipI w (dr d f) (dr d g)).mul (1 / 2)).cg (fun x => by rw [← mul_sum]; ring) (kin_eq ..).symm
lemma ip_s (w f g) : ip w f g = ip w g f := (ipI ..).un (ipI ..) fun x => by ring
lemma pot_s (w f g) : pot w f g = pot w g f := ip_s ..
lemma kin_s (w f g) : kin w f g = kin w g f := by simp only [kin_eq, ip_s w (dr _ f)]
lemma dd_nn (f : H) (x) : 0 ≤ (∑ d, dr d f x * dr d f x) / 2 := div_nonneg (sum_nonneg fun _ _ => mul_self_nonneg _) zero_le_two
lemma pot_nn (f) : 0 ≤ pot 1 f f := (ip1 _ _).nn fun _ => mul_self_nonneg _
lemma kin_nn (f) : 0 ≤ kin 1 f f := (kinI ..).nn fun x => by simpa using dd_nn f x
lemma pot_le {w u : Wt} (c : ℝ) (h : ∀ x, w x ≤ c * u x) (f) : pot w f f ≤ c * pot u f f :=
  (potI ..).le ((potI ..).mul c) fun x => by nlinarith [h x, mul_self_nonneg (vl f x)]
lemma kin_le {w u : Wt} (c : ℝ) (h : ∀ x, w x ≤ c * u x) (f) : kin w f f ≤ c * kin u f f :=
  (kinI ..).le ((kinI ..).mul c) fun x => by nlinarith [h x, dd_nn f x]
def tb1 (t : ℝ) (f g : ℝ → ℝ) : ℝ := ∫ x, ∫ y, exp (-t * (x - y) ^ 2) * (f x * g y)
def tb3 (t : ℝ) (f g : V → ℝ) : ℝ := ∫ x, ∫ y, exp (-t * sq3 (x - y)) * (f x * g y)
lemma tb1I {t : ℝ} {f g : ℝ → ℝ} (h : 0 ≤ t) (a : Integrable f) (b : Integrable g) :
    HasI volume (fun z : ℝ × ℝ => exp (-t * (z.1 - z.2) ^ 2) * (f z.1 * g z.2)) (tb1 t f g) :=
  have k := (bd_exp (s := fun z : ℝ × ℝ => (z.1 - z.2) ^ 2) h (fun _ => sq_nonneg _) (by fun_prop)).int (a.mul_prod b)
  ⟨k, integral_prod _ k⟩
lemma tb3I {t : ℝ} {f g : V → ℝ} (h : 0 ≤ t) (a : Integrable f) (b : Integrable g) :
    HasI volume (fun z : V × V => exp (-t * sq3 (z.1 - z.2)) * (f z.1 * g z.2)) (tb3 t f g) :=
  have k := (bd_exp (s := fun z : V × V => sq3 (z.1 - z.2)) h (fun _ => sq3_nn _) (by fun_prop)).int (a.mul_prod b)
  ⟨k, integral_prod _ k⟩
lemma tb3_prod (t : ℝ) (f g : Fin 3 → ℝ → ℝ) :
    tb3 t (fun x => ∏ d, f d (x d)) (fun x => ∏ d, g d (x d)) = ∏ d, tb1 t (f d) (g d) := by
  simp only [tb3, tb1, ← integral_fintype_prod_volume_eq_prod, exp3, prod_mul_distrib, Pi.sub_apply]

lemma scgr {ι : Type*} {s : Finset ι} {f g : ι → ℝ} (h : ∀ i ∈ s, f i = g i) : ∑ i ∈ s, f i = ∑ i ∈ s, g i := sum_congr rfl h
macro "scg" x:ident h:ident : tactic => `(tactic| refine Finset.sum_congr rfl fun $x $h => ?_)
macro "sr" : tactic => `(tactic| ((repeat ((with_reducible apply scgr); intro _ _)); ring1))
section
variable {E : Type*} [AddCommGroup E] [Module ℝ E] (B : LinearMap.BilinForm ℝ E)
lemma bil_sum {ι κ : Type*} (s : Finset ι) (t : Finset κ) (c : ι → ℝ) (d : κ → ℝ) (a : ι → E) (b : κ → E) :
    B (∑ i ∈ s, c i • a i) (∑ j ∈ t, d j • b j) = ∑ i ∈ s, ∑ j ∈ t, c i * B (a i) (b j) * d j := by
  rw [LinearMap.BilinForm.sum_left]; simp only [map_sum, map_smul, LinearMap.smul_apply, smul_eq_mul]; /-> ⊢ ∑ x ∈ s, ∑ x_1 ∈ t, d x_1 * (c x * (B (a x)) (b x_1)) = ∑ i ∈ s, ∑ j ∈ t, c i * (B (a i)) (b j) * d j -/ sr
lemma bil_sum' {ι κ : Type*} (s : Finset ι) (t : Finset κ) (c : ι → ℝ) (d : κ → ℝ) (a : ι → E) (b : κ → E) :
    B (∑ i ∈ s, c i • a i) (∑ j ∈ t, d j • b j) = ∑ i ∈ s, c i * ∑ j ∈ t, d j * B (a i) (b j) := by
  rw [bil_sum]; simp only [mul_sum]; sr
def Sp (n : ℕ) (b : ℕ → E) : Submodule ℝ E where
  carrier := {x | ∃ c : ℕ → ℝ, ∑ i ∈ range n, c i • b i = x}
  zero_mem' := ⟨0, by simp⟩
  add_mem' := by rintro _ _ ⟨c, rfl⟩ ⟨d, rfl⟩; /-> c d : ℕ → ℝ  ⊢ ∑ i ∈ range n, c i • b i + ∑ i ∈ range n, d i • b i ∈ {x | ∃ c, ∑ i ∈ range n, c i • b i = x} -/ exact ⟨c + d, by simp [add_smul, sum_add_distrib]⟩
  smul_mem' := by rintro a _ ⟨c, rfl⟩; /-> a : ℝ;  c : ℕ → ℝ  ⊢ a • ∑ i ∈ range n, c i • b i ∈ {x | ∃ c, ∑ i ∈ range n, c i • b i = x} -/ exact ⟨a • c, by simp [smul_sum, mul_smul]⟩
lemma Sp.mem {n i : ℕ} (b : ℕ → E) (h : i < n) : b i ∈ Sp n b := ⟨fun j => if j = i then 1 else 0, by simp [h]⟩
lemma Sp.le {n : ℕ} {b : ℕ → E} {S : Submodule ℝ E} (h : ∀ i < n, b i ∈ S) : Sp n b ≤ S := by
  rintro _ ⟨c, rfl⟩; /-> c : ℕ → ℝ  ⊢ ∑ i ∈ range n, c i • b i ∈ S -/ exact S.sum_mem fun i hi => S.smul_mem _ (h i (mem_range.1 hi))
lemma projex (s : ∀ x y, B x y = B y x) (p : ∀ x, 0 ≤ B x x) (b : ℕ → E) (n : ℕ) (x : E) :
    ∃ y ∈ Sp n b, ∃ e, x = y + e ∧ ∀ z ∈ Sp n b, B z e = 0 := by
  induction n generalizing x with
  --> ⊢ ∃ y ∈ Sp 0 b, ∃ e, x = y + e ∧ ∀ z ∈ Sp 0 b, (B z) e = 0
  | zero => exact ⟨0, zero_mem _, x, by simp, by rintro _ ⟨c, rfl⟩; /-> c : ℕ → ℝ  ⊢ (B (∑ i ∈ range 0, c i • b i)) x = 0 -/ simp⟩
  | succ n ih =>
    --> ih : ∀ (x : E), ∃ y ∈ Sp n b, ∃ e, x = y + e ∧ ∀ z ∈ Sp n b, (B z) e = 0
    --> ⊢ ∃ y ∈ Sp (n + 1) b, ∃ e, x = y + e ∧ ∀ z ∈ Sp (n + 1) b, (B z) e = 0
    obtain ⟨y, hy, e, rfl, he⟩ := ih x
    --> y : E;  hy : y ∈ Sp n b;  e : E;  he : ∀ z ∈ Sp n b, (B z) e = 0
    --> ⊢ ∃ y_1 ∈ Sp (n + 1) b, ∃ e_1, y + e = y_1 + e_1 ∧ ∀ z ∈ Sp (n + 1) b, (B z) e_1 = 0
    obtain ⟨u, hu, w, hb, hw⟩ := ih (b n)
    --> u : E;  hu : u ∈ Sp n b;  w : E;  hb : b n = u + w;  hw : ∀ z ∈ Sp n b, (B z) w = 0
    have m : Sp n b ≤ Sp (n + 1) b := Sp.le fun i h => Sp.mem b (by omega)
    have wm : w ∈ Sp (n + 1) b := by simpa [hb] using sub_mem (Sp.mem b n.lt_succ_self) (m hu)
    refine ⟨y + (B w e / B w w) • w, add_mem (m hy) (Submodule.smul_mem _ _ wm), e - (B w e / B w w) • w, by abel, ?_⟩
    --> ⊢ ∀ z ∈ Sp (n + 1) b, (B z) (e - ((B w) e / (B w) w) • w) = 0
    refine fun z hz => Sp.le (S := LinearMap.ker (LinearMap.flip B (e - (B w e / B w w) • w))) (fun i hi => ?_) hz
    --> z : E;  hz : z ∈ Sp (n + 1) b;  i : ℕ;  hi : i < n + 1
    --> ⊢ b i ∈ ((LinearMap.flip B) (e - ((B w) e / (B w) w) • w)).ker
    show B (b i) _ = 0
    --> ⊢ (B (b i)) (e - ((B w) e / (B w) w) • w) = 0
    rcases Nat.lt_succ_iff_lt_or_eq.1 hi with h | rfl
    --> h : i < n
    · simp [he _ (Sp.mem b h), hw _ (Sp.mem b h)]
    --> ih : ∀ (x : E), ∃ y ∈ Sp i b, ∃ e, x = y + e ∧ ∀ z ∈ Sp i b, (B z) e = 0;  hy : y ∈ Sp i b
    --> he : ∀ z ∈ Sp i b, (B z) e = 0;  hu : u ∈ Sp i b;  hb : b i = u + w;  hw : ∀ z ∈ Sp i b, (B z) w = 0
    --> m : Sp i b ≤ Sp (i + 1) b;  wm : w ∈ Sp (i + 1) b;  hz : z ∈ Sp (i + 1) b;  hi : i < i + 1
    by_cases h : B w w = 0
    --> h : (B w) w = 0
    · have := discrim_le_zero (a := 0) (b := 2 * B w e) (c := B e e) fun t => by
        --> t : ℝ  ⊢ 0 ≤ 0 * (t * t) + 2 * (B w) e * t + (B e) e
        have := p (t • w + e); simp [h, s e w] at this; /-> this : 0 ≤ t * (B w) e + (t * (B w) e + (B e) e) -/ linarith
      --> this : discrim 0 (2 * (B w) e) ((B e) e) ≤ 0
      have k : B w e = 0 := by simpa [discrim] using this
      simp [hb, he _ hu, k]
    --> h : ¬(B w) w = 0
    · simp [hb, he _ hu, hw _ hu, h]
lemma Numerics.psd.cg {n M} (h : psd n M) {N : ℕ → ℕ → ℝ} (e : ∀ i < n, ∀ j < n, M i j = N i j) : psd n N := fun x =>
  (h x).trans_eq (by scg i hi; scg j hj; /-> i : ℕ;  hi : i ∈ range n;  j : ℕ;  hj : j ∈ range n  ⊢ x i * M i j * x j = x i * N i j * x j -/ rw [e i (mem_range.1 hi) j (mem_range.1 hj)])
lemma Numerics.psd.sp {n} {B : LinearMap.BilinForm ℝ E} {b : ℕ → E} (h : psd n fun i j => B (b i) (b j)) : ∀ x ∈ Sp n b, 0 ≤ B x x := by
  rintro _ ⟨c, rfl⟩; rw [bil_sum]; exact h c
lemma Numerics.psd.dg {n} {d : ℕ → ℝ} {M : ℕ → ℕ → ℝ} (h : psd n fun i j => (if i = j then d i else 0) - M i j) (x : ℕ → ℝ) :
    ∑ i ∈ range n, ∑ j ∈ range n, x i * M i j * x j ≤ ∑ i ∈ range n, d i * x i ^ 2 := by
  have := h x
  simp only [mul_sub, sub_mul, sum_sub_distrib, mul_ite, ite_mul, mul_zero, zero_mul, sum_ite_eq, sub_nonneg] at this
  --> this : ∑ x_1 ∈ range n, ∑ x_2 ∈ range n, x x_1 * M x_1 x_2 * x x_2 ≤ ∑ x_1 ∈ range n, if x_1 ∈ range n then x x_1 * d x_1 * x x_1 else 0
  exact this.trans_eq (by scg i hi; rw [if_pos hi]; /-> i : ℕ;  hi : i ∈ range n  ⊢ x i * d i * x i = d i * x i ^ 2 -/ ring)
end
lemma sum3 (f : ℕ → ℝ) : ∑ d ∈ range 3, f d = f 0 + f 1 + f 2 := by simp [sum_range_succ]
lemma blk_sum {n l k : ℕ} (h : l + k ≤ n) (f : ℕ → ℝ) (z : ∀ j < n, ¬(l ≤ j ∧ j < l + k) → f j = 0) :
    ∑ j ∈ range k, f (l + j) = ∑ j ∈ range n, f j := by
  have := sum_Ico_eq_sum_range f l (l + k)
  --> this : ∑ k ∈ Ico l (l + k), f k = ∑ k ∈ range (l + k - l), f (l + k)
  rw [Nat.add_sub_cancel_left] at this; rw [← this]
  --> this : ∑ k ∈ Ico l (l + k), f k = ∑ k ∈ range k, f (l + k)
  --> ⊢ ∑ k ∈ Ico l (l + k), f k = ∑ j ∈ range n, f j
  exact sum_subset (fun j hj => by simp at hj ⊢; omega) fun j a b => z j (mem_range.1 a) (by simpa only [mem_Ico] using b)
@[simp] lemma ite10 {p : Prop} [Decidable p] : (if p then 1 else 0 : ℕ) = 1 ↔ p := by split_ifs <;> simp [*]
end
end
section
open MeasureTheory Real Finset Function Filter Topology
open Numerics (erf psd)
noncomputable section
lemma fatou {α : Type*} [MeasurableSpace α] {μ : Measure α} {f : ℕ → α → ℝ} {g : α → ℝ} {r : ℕ → ℝ} {R : ℝ}
    (i : ∀ n, Integrable (f n) μ) (p : ∀ n x, 0 ≤ f n x) (l : ∀ n, ∫ x, f n x ∂μ ≤ r n) (t : Tendsto r atTop (𝓝 R))
    (c : ∀ x, Tendsto (f · x) atTop (𝓝 (g x))) : Integrable g μ ∧ ∫ x, g x ∂μ ≤ R := by
  have m := aestronglyMeasurable_of_tendsto_ae _ (fun n => (i n).1) (ae_of_all _ c)
  --> m : AEStronglyMeasurable g μ
  have g0 : 0 ≤ᵐ[μ] g := ae_of_all _ fun x => ge_of_tendsto' (c x) fun n => p n x
  have R0 : 0 ≤ R := ge_of_tendsto' t fun n => (integral_nonneg (p n)).trans (l n)
  have k : ∫⁻ x, .ofReal (g x) ∂μ ≤ .ofReal R := by
    simp only [← fun x => (ENNReal.tendsto_ofReal (c x)).liminf_eq]
    --> ⊢ ∫⁻ (x : α), liminf (fun a => ENNReal.ofReal (f a x)) atTop ∂μ ≤ ENNReal.ofReal R
    rw [← (ENNReal.tendsto_ofReal t).liminf_eq]
    --> ⊢ ∫⁻ (x : α), liminf (fun a => ENNReal.ofReal (f a x)) atTop ∂μ ≤ liminf (fun a => ENNReal.ofReal (r a)) atTop
    refine (lintegral_liminf_le' fun n => (i n).aemeasurable.ennreal_ofReal).trans (liminf_le_liminf (.of_forall fun n => ?_))
    --> n : ℕ  ⊢ ∫⁻ (a : α), ENNReal.ofReal (f n a) ∂μ ≤ ENNReal.ofReal (r n)
    rw [← ofReal_integral_eq_lintegral_ofReal (i n) (ae_of_all _ (p n))]
    --> ⊢ ENNReal.ofReal (∫ (x : α), f n x ∂μ) ≤ ENNReal.ofReal (r n)
    exact ENNReal.ofReal_le_ofReal (l n)
  refine ⟨⟨m, (hasFiniteIntegral_iff_ofReal g0).2 (k.trans_lt ENNReal.ofReal_lt_top)⟩, ?_⟩
  --> ⊢ ∫ (x : α), g x ∂μ ≤ R
  rw [integral_eq_lintegral_of_nonneg_ae g0 m]; /-> ⊢ (∫⁻ (a : α), ENNReal.ofReal (g a) ∂μ).toReal ≤ R -/ exact ENNReal.toReal_le_of_le_ofReal R0 k

def Hd (z : ℝ) (G : ℝ → ℝ) (b h : ℝ) : Prop := 0 < z ∧ 0 ≤ b ∧ 0 < h ∧ (Bd fun s => G |s|) ∧ ∃ c > 0, ∃ a > 0, ∀ r > 0,
  z ≤ r * G (r ^ 2) + c * exp (-a * r ^ 2) - c ^ 2 / (2 * h) * (r * exp (-(2 * a - b) * r ^ 2)) - c * a * (r ^ 2 * exp (-a * r ^ 2))
lemma Hd.bd {z G b h} (k : Hd z G b h) {α : Type*} [TopologicalSpace α] {s : α → ℝ} (p : ∀ x, 0 ≤ s x) (c : Continuous s) :
    Bd fun x => G (s x) := by simpa only [abs_of_nonneg (p _)] using k.2.2.2.1.comp c

variable {E : Type*} [NormedAddCommGroup E] [NormedSpace ℝ E] [FiniteDimensional ℝ E] [MeasureSpace E] [BorelSpace E]
  [(volume : Measure E).IsAddHaarMeasure] {f : E → ℝ} {D : Fin 3 → E → ℝ} {v : Fin 3 → E} {y : E → V} {z b h : ℝ} {G : ℝ → ℝ}
lemma hardy0 (k : Hd z G b h) (nf : Ni f) (nD : ∀ d, Ni (D d)) (hd : ∀ d x, HasLineDerivAt ℝ f (D d x) x (v d))
    (cy : Continuous y) (hy : ∀ d x (t : ℝ), y (x + t • v d) = y x + t • Pi.single d 1) {δ : ℝ} (hδ : 0 < δ) :
    Integrable (fun x => z * (√(sq3 (y x)) / (sq3 (y x) + δ) * f x ^ 2)) ∧ ∫ x, z * (√(sq3 (y x)) / (sq3 (y x) + δ) * f x ^ 2) ≤
      ∫ x, (G (sq3 (y x) + δ) * f x ^ 2 + h * (exp (-b * (sq3 (y x) + δ)) * ((∑ d, D d x ^ 2) / 2))) := by
  obtain ⟨z0, b0, h0, -, c, c0, a, a0, R⟩ := id k
  --> z0 : 0 < z;  b0 : 0 ≤ b;  h0 : 0 < h;  c : ℝ;  c0 : c > 0;  a : ℝ;  a0 : a > 0
  --> R : ∀ r > 0, z ≤ r * G (r ^ 2) + c * rexp (-a * r ^ 2) - c ^ 2 / (2 * h) * (r * rexp (-(2 * a - b) * r ^ 2)) - c * a * (r ^ 2 * rexp (-a * r ^ 2))
  let s x := sq3 (y x) + δ
  have s0 x : 0 < s x := by have := sq3_nn (y x); /-> this : 0 ≤ sq3 (y x) -/ positivity
  have cs : Continuous s := by fun_prop
  let u x := (√(s x))⁻¹
  let e x := exp (-a * s x)
  have r0 x := sqrt_pos.2 (s0 x)
  --> r0 : ∀ (x : E), 0 < √(s x)
  have u0 x : 0 < u x := inv_pos.2 (r0 x)
  have bu : Bd u := ⟨cs.sqrt.inv₀ fun x => (r0 x).ne', (√δ)⁻¹, fun x => by
    --> x : E  ⊢ |u x| ≤ (√δ)⁻¹
    rw [abs_of_pos (u0 x)]; /-> ⊢ u x ≤ (√δ)⁻¹ -/ exact inv_anti₀ (sqrt_pos.2 hδ) (sqrt_le_sqrt (le_add_of_nonneg_left (sq3_nn _)))⟩
  have be : Bd e := bd_exp a0.le (fun x => (s0 x).le) cs
  have le1 x (w : ℝ) (hw : w ^ 2 ≤ sq3 (y x)) : |w * u x| ≤ 1 := by
    rw [abs_mul, abs_of_pos (u0 x)]; /-> ⊢ |w| * u x ≤ 1 -/ exact mul_inv_le_one_of_le₀ (abs_le_sqrt (by simp only [s]; linarith)) (r0 x).le
  have bn d : Bd fun x => y x d * u x := ⟨((continuous_apply d).comp cy).mul bu.1, 1, fun x => le1 x _ (sq3_le _ d)⟩
  have bq : Bd fun x => √(sq3 (y x)) * u x := ⟨(by fun_prop : Continuous fun x => √(sq3 (y x))).mul bu.1, 1, fun x => le1 x _ (sq_sqrt (sq3_nn _)).le⟩
  have bs d : Bd fun x => a * y x d ^ 2 * e x := ⟨by fun_prop, 1, fun x => by
    --> d : Fin 3;  x : E  ⊢ |a * y x d ^ 2 * e x| ≤ 1
    rw [abs_of_nonneg (by positivity)]; simp only [e, neg_mul, exp_neg]
    --> ⊢ a * y x d ^ 2 * (rexp (a * s x))⁻¹ ≤ 1
    exact mul_inv_le_one_of_le₀ (by have := add_one_le_exp (a * s x); have := sq3_le (y x) d; simp only [s] at *; nlinarith) (exp_pos _).le⟩
  let F d x := c / 2 * (y x d * u x * e x)
  let F' d x := c / 2 * (u x * (e x - y x d * u x * (y x d * u x) * e x - 2 * (a * y x d ^ 2 * e x)))
  have bF d : Bd (F d) := (Bd.const _).mul ((bn d).mul be)
  have bF' d : Bd (F' d) := (Bd.const _).mul (bu.mul ((be.sub (((bn d).mul (bn d)).mul be)).sub ((Bd.const 2).mul (bs d))))
  have dF d x : HasLineDerivAt ℝ (F d) (F' d x) x (v d) := by
    have h1 : HasDerivAt (fun t : ℝ => y (x + t • v d) d) 1 0 := by simpa [hy] using (hasDerivAt_id' (0:ℝ)).const_add (y x d)
    have h2 : HasDerivAt (fun t : ℝ => s (x + t • v d)) (2 * y x d) 0 := by
      have e : (fun t : ℝ => s (x + t • v d)) = fun t => y (x + t • v d) d ^ 2 + (s x - y x d ^ 2) := by
        ext t; simp only [s, hy, sq3, Fin.sum_univ_three]; /-> t : ℝ  ⊢ (y x + t • Pi.single d 1) 0 ^ 2 + (y x + t • Pi.single d 1) 1 ^ 2 + (y x + t • Pi.single d 1) 2 ^ 2 + δ = (y x + t • Pi.single d 1) d ^ 2 + (y x 0 ^ 2 + y x 1 ^ 2 + y x 2 ^ 2 + δ - y x d ^ 2) -/ fin_cases d <;> simp <;> ring
      rw [e]; /-> ⊢ HasDerivAt (fun t => y (x + t • v d) d ^ 2 + (s x - y x d ^ 2)) (2 * y x d) 0 -/ exact ((h1.fun_pow 2).add_const _).congr_deriv (by simp)
    refine (((h1.fun_mul ((h2.sqrt (s0 _).ne').fun_inv (r0 _).ne')).fun_mul (h2.const_mul (-a)).exp).const_mul (c / 2)).congr_deriv ?_
    --> ⊢ c / 2 * ((1 * (√(s (x + 0 • v d)))⁻¹ + y (x + 0 • v d) d * (-(2 * y x d / (2 * √(s (x + 0 • v d)))) / √(s (x + 0 • v d)) ^ 2)) * rexp (-a * s (x + 0 • v d)) + y (x + 0 • v d) d * (√(s (x + 0 • v d)))⁻¹ * (rexp (-a * s (x + 0 • v d)) * (-a * (2 * y x d)))) = F' d x
    simp only [F', u, e, zero_smul, add_zero]; /-> ⊢ c / 2 * ((1 * (√(s x))⁻¹ + y x d * (-(2 * y x d / (2 * √(s x))) / √(s x) ^ 2)) * rexp (-a * s x) + y x d * (√(s x))⁻¹ * (rexp (-a * s x) * (-a * (2 * y x d)))) = c / 2 * ((√(s x))⁻¹ * (rexp (-a * s x) - y x d * (√(s x))⁻¹ * (y x d * (√(s x))⁻¹) * rexp (-a * s x) - 2 * (a * y x d ^ 2 * rexp (-a * s x)))) -/ ring
  have I d := ibp0 (fun x => ld_mul (dF d x) (ld_mul (hd d x) (hd d x))) ((bF d).ni (nf.1.ni nf)).2
    (((bF' d).ni (nf.1.ni nf)).add ((bF d).ni (((nD d).1.ni nf).add (nf.1.ni (nD d))))).2
  --> I : ∀ (d : Fin 3), HasI volume (fun x => F' d x * (f x * f x) + F d x * (D d x * f x + f x * D d x)) 0
  have uu x : √(sq3 (y x)) * u x * u x = √(sq3 (y x)) / (sq3 (y x) + δ) := by
    rw [mul_assoc, ← mul_inv, mul_self_sqrt (s0 x).le]; /-> ⊢ √(sq3 (y x)) * (s x)⁻¹ = √(sq3 (y x)) / (sq3 (y x) + δ) -/ rfl
  simp only [← uu]
  --> ⊢ Integrable (fun x => z * (√(sq3 (y x)) * u x * u x * f x ^ 2)) volume ∧ ∫ (x : E), z * (√(sq3 (y x)) * u x * u x * f x ^ 2) ≤ …
  have L := (((bq.mul bu).ni nf.sq).mul z).2
  --> L : Integrable (fun x => z * (√(sq3 (y x)) * u x * u x * f x ^ 2)) volume
  have Q := ((k.bd (fun x => (s0 x).le) cs).int nf.sq.2).fun_add (((bd_exp b0 (fun x => (s0 x).le) cs).int ((Ni.sum univ fun d => (nD d).sq).2.div_const 2)).const_mul h)
  --> Q : Integrable (fun i => G (s i) * f i ^ 2 + h * (rexp (-b * s i) * ((∑ i_1, D i_1 i ^ 2) / 2))) volume
  refine ⟨L, (L.hi.le (Q.hi.add (HasI.sum univ fun d _ => I d)) fun x => ?_).trans_eq (by simp [s])⟩
  --> x : E
  --> ⊢ … ≤ G (s x) * f x ^ 2 + h * (rexp (-b * s x) * ((∑ i, D i x ^ 2) / 2)) + ∑ i, (F' i x * (f x * f x) + F i x * (D i x * f x + f x * D i x))
  have R := mul_le_mul_of_nonneg_right (R _ (r0 x)) (u0 x).le
  --> R : z * u x ≤ (√(s x) * G (√(s x) ^ 2) + c * rexp (-a * √(s x) ^ 2) - c ^ 2 / (2 * h) * (√(s x) * rexp (-(2 * a - b) * √(s x) ^ 2)) - c * a * (√(s x) ^ 2 * rexp (-a * √(s x) ^ 2))) * u x
  have ru : √(s x) * u x = 1 := mul_inv_cancel₀ (r0 x).ne'
  have su : s x * u x ^ 2 = 1 := by rw [← sq_sqrt (s0 x).le, ← mul_pow, ru, one_pow]
  have ee : exp (-(2 * a - b) * s x) = e x ^ 2 / exp (-b * s x) := by rw [← exp_nat_mul, ← exp_sub]; congr 1; push_cast; /-> ⊢ -(2 * a - b) * s x = 2 * (-a * s x) - -b * s x -/ ring
  rw [sq_sqrt (s0 x).le, ee] at R
  --> R : z * u x ≤ (√(s x) * G (s x) + c * rexp (-a * s x) - c ^ 2 / (2 * h) * (√(s x) * (e x ^ 2 / rexp (-b * s x))) - c * a * (s x * rexp (-a * s x))) * u x
  have w0 := exp_pos (-b * s x)
  --> w0 : 0 < rexp (-b * s x)
  generalize exp (-b * s x) = w at *
  --> w : ℝ
  --> R : z * u x ≤ (… - c ^ 2 / (2 * h) * (√(s x) * (e x ^ 2 / w)) - c * a * (s x * rexp (-a * s x))) * u x
  --> ee : rexp (-(2 * a - b) * s x) = e x ^ 2 / w;  w0 : 0 < w
  --> ⊢ … ≤ G (s x) * f x ^ 2 + h * (w * ((∑ i, D i x ^ 2) / 2)) + …
  have e0 : 0 < e x := exp_pos _
  have u0 := u0 x
  --> u0 : 0 < u x
  have p1 d : -(2 * F d x ^ 2 / (h * w) * f x ^ 2) ≤ h * w * D d x ^ 2 / 2 + 2 * F d x * D d x * f x := by
    have : 0 ≤ (h * w * D d x + 2 * F d x * f x) ^ 2 / (2 * h * w) := by positivity
    rw [← sub_nonneg]; /-> ⊢ 0 ≤ h * w * D d x ^ 2 / 2 + 2 * F d x * D d x * f x - -(2 * F d x ^ 2 / (h * w) * f x ^ 2) -/ exact this.trans_eq (by field_simp; /-> ⊢ (h * w * D d x + 2 * F d x * f x) ^ 2 = h * w * D d x * (h * w * D d x + 2 ^ 2 * F d x * f x) - -(2 ^ 2 * F d x ^ 2 * f x ^ 2) -/ ring)
  have q1 : sq3 (y x) ≤ s x := by simp only [s]; /-> ⊢ sq3 (y x) ≤ sq3 (y x) + δ -/ linarith
  have q2 : sq3 (y x) * u x ^ 2 ≤ 1 := by rw [← su]; /-> ⊢ sq3 (y x) * u x ^ 2 ≤ s x * u x ^ 2 -/ gcongr
  have q3 := (le_abs_self _).trans (le1 x _ (sq_sqrt (sq3_nn (y x))).le)
  --> q3 : √(sq3 (y x)) * u x ≤ 1
  have p2 : z * (√(sq3 (y x)) * u x * u x) ≤ G (s x) + ∑ d, (F' d x - 2 * F d x ^ 2 / (h * w)) := by
    have a1 := mul_le_mul_of_nonneg_left q1 (by positivity : 0 ≤ c * a * u x * e x)
    --> a1 : c * a * u x * e x * sq3 (y x) ≤ c * a * u x * e x * s x
    have a2 := mul_le_mul_of_nonneg_left q2 (by positivity : 0 ≤ c / 2 * u x * e x + c ^ 2 / (2 * h) * e x ^ 2 / w)
    --> a2 : (c / 2 * u x * e x + c ^ 2 / (2 * h) * e x ^ 2 / w) * (sq3 (y x) * u x ^ 2) ≤ (c / 2 * u x * e x + c ^ 2 / (2 * h) * e x ^ 2 / w) * 1
    have a3 := mul_le_mul_of_nonneg_left q3 (by positivity : 0 ≤ z * u x)
    --> a3 : z * u x * (√(sq3 (y x)) * u x) ≤ z * u x * 1
    change _ ≤ (_ + c * e x - _ - c * a * (s x * e x)) * _ at R
    --> R : z * u x ≤ (√(s x) * G (s x) + c * e x - … - c * a * (s x * e x)) * u x
    generalize √(sq3 (y x)) = q at *
    --> q : ℝ;  q3 : q * u x ≤ 1;  a3 : z * u x * (q * u x) ≤ z * u x * 1
    --> ⊢ z * (q * u x * u x) ≤ G (s x) + ∑ d, (F' d x - 2 * F d x ^ 2 / (h * w))
    simp only [sq3, Fin.sum_univ_three, F, F'] at a1 a2 ⊢
    --> a1 : c * a * u x * e x * (y x 0 ^ 2 + y x 1 ^ 2 + y x 2 ^ 2) ≤ c * a * u x * e x * s x
    --> a2 : … * ((y x 0 ^ 2 + y x 1 ^ 2 + y x 2 ^ 2) * u x ^ 2) ≤ …  ⊢ (long)
    linear_combination R + a1 + a2 + a3 + (G (s x) - c ^ 2 / (2 * h) * e x ^ 2 / w) * ru
  have := mul_le_mul_of_nonneg_right p2 (sq_nonneg (f x))
  --> this : z * (√(sq3 (y x)) * u x * u x) * f x ^ 2 ≤ (G (s x) + ∑ d, (F' d x - 2 * F d x ^ 2 / (h * w))) * f x ^ 2
  simp only [Fin.sum_univ_three] at this ⊢
  --> this : … ≤ (G (s x) + (F' 0 x - 2 * F 0 x ^ 2 / (h * w) + (F' 1 x - 2 * F 1 x ^ 2 / (h * w)) + (F' 2 x - 2 * F 2 x ^ 2 / (h * w)))) * f x ^ 2
  --> ⊢ … ≤ G (s x) * f x ^ 2 + h * (w * ((D 0 x ^ 2 + D 1 x ^ 2 + D 2 x ^ 2) / 2)) + (F' 0 x * (f x * f x) + F 0 x * (D 0 x * f x + f x * D 0 x) + (F' 1 x * (f x * f x) + F 1 x * (D 1 x * f x + f x * D 1 x)) + (F' 2 x * (f x * f x) + F 2 x * (D 2 x * f x + f x * D 2 x)))
  linear_combination this + p1 0 + p1 1 + p1 2

lemma Hd.ineq (k : Hd z G b h) (nf : Ni f) (nD : ∀ d, Ni (D d)) (hd : ∀ d x, HasLineDerivAt ℝ f (D d x) x (v d))
    (cy : Continuous y) (hy : ∀ d x (t : ℝ), y (x + t • v d) = y x + t • Pi.single d 1) :
    Integrable (fun x => 1 / √(sq3 (y x)) * f x ^ 2) ∧ z * ∫ x, 1 / √(sq3 (y x)) * f x ^ 2 ≤
      ∫ x, (G (sq3 (y x)) * f x ^ 2 + h * (exp (-b * sq3 (y x)) * ((∑ d, D d x ^ 2) / 2))) := by
  have K (n : ℕ) := hardy0 k nf nD hd cy hy (δ := 1 / (n + 1)) (by positivity)
  --> K : ∀ (n : ℕ), Integrable (fun x => z * (√(sq3 (y x)) / (sq3 (y x) + 1 / (↑n + 1)) * f x ^ 2)) volume ∧ ∫ (x : E), z * (√(sq3 (y x)) / (sq3 (y x) + 1 / (↑n + 1)) * f x ^ 2) ≤ ∫ (x : E), G (sq3 (y x) + 1 / (↑n + 1)) * f x ^ 2 + h * (rexp (-b * (sq3 (y x) + 1 / (↑n + 1))) * ((∑ d, D d x ^ 2) / 2))
  obtain ⟨z0, b0, h0, ⟨cG, C, hC⟩, -⟩ := id k
  --> z0 : 0 < z;  b0 : 0 ≤ b;  h0 : 0 < h;  cG : Continuous fun s => G |s|;  C : ℝ
  --> hC : ∀ (x : ℝ), |G |x|| ≤ C
  have p (n : ℕ) x : 0 ≤ sq3 (y x) + 1 / (n + 1) := by have := sq3_nn (y x); positivity
  have T x : Tendsto (fun n : ℕ => sq3 (y x) + 1 / (n + 1)) atTop (𝓝 (sq3 (y x))) := by
    simpa using (tendsto_one_div_add_atTop_nhds_zero_nat (𝕜 := ℝ)).const_add (sq3 (y x))
  have iD := (Ni.sum univ fun d => (nD d).sq).2.div_const 2
  --> iD : Integrable (fun x => (∑ i, D i x ^ 2) / 2) volume
  have := fatou (g := fun x => z * (1 / √(sq3 (y x)) * f x ^ 2)) (R := ∫ x, (G (sq3 (y x)) * f x ^ 2 + h * (exp (-b * sq3 (y x)) * ((∑ d, D d x ^ 2) / 2))))
    (fun n => (K n).1) (fun n x => by have := p n x; positivity) (fun n => (K n).2) ?_ ?_
  --> this : Integrable (fun x => z * (1 / √(sq3 (y x)) * f x ^ 2)) volume ∧ ∫ (x : E), z * (1 / √(sq3 (y x)) * f x ^ 2) ≤ ∫ (x : E), G (sq3 (y x)) * f x ^ 2 + h * (rexp (-b * sq3 (y x)) * ((∑ d, D d x ^ 2) / 2))
  · exact ⟨(integrable_const_mul_iff z0.ne'.isUnit _).1 this.1, by simpa only [integral_const_mul] using this.2⟩
  --> ⊢ Tendsto (fun n => ∫ (x : E), G (sq3 (y x) + 1 / (↑n + 1)) * f x ^ 2 + h * (rexp (-b * (sq3 (y x) + 1 / (↑n + 1))) * ((∑ d, D d x ^ 2) / 2))) atTop (𝓝 (∫ (x : E), …))
  · refine tendsto_integral_of_dominated_convergence (fun x => C * f x ^ 2 + h * (1 * ((∑ d, D d x ^ 2) / 2)))
      (fun n => (((k.bd (p n) (by fun_prop)).int nf.sq.2).add (((bd_exp b0 (p n) (by fun_prop)).int iD).const_mul h)).1)
      ((nf.sq.2.const_mul C).add ((iD.const_mul 1).const_mul h)) (fun n => ae_of_all _ fun x => ?_) (ae_of_all _ fun x => ?_)
    --> n : ℕ;  x : E  ⊢ ‖…‖ ≤ C * f x ^ 2 + h * (1 * ((∑ d, D d x ^ 2) / 2))
    · refine (abs_add_le _ _).trans (add_le_add ?_ ?_)
      --> ⊢ |G (sq3 (y x) + 1 / (↑n + 1)) * f x ^ 2| ≤ C * f x ^ 2
      · rw [abs_mul, abs_sq]; gcongr; /-> ⊢ |G (sq3 (y x) + 1 / (↑n + 1))| ≤ C -/ simpa only [abs_of_nonneg (p n x)] using hC (sq3 (y x) + 1 / (n + 1))
      --> ⊢ |h * (rexp (-b * (sq3 (y x) + 1 / (↑n + 1))) * ((∑ d, D d x ^ 2) / 2))| ≤ h * (1 * ((∑ d, D d x ^ 2) / 2))
      · rw [abs_of_nonneg (by positivity)]; gcongr; /-> ⊢ rexp (-b * (sq3 (y x) + 1 / (↑n + 1))) ≤ 1 -/ exact exp_le1 b0 (p n x)
    --> x : E  ⊢ Tendsto (fun n => …) atTop (𝓝 (G (sq3 (y x)) * f x ^ 2 + …))
    · have := (cG.tendsto _).comp (T x)
      --> this : Tendsto ((fun s => G |s|) ∘ fun n => sq3 (y x) + 1 / (↑n + 1)) atTop (𝓝 (G |sq3 (y x)|))
      simp only [comp_def, abs_of_nonneg (p _ x), abs_of_nonneg (sq3_nn _)] at this
      --> this : Tendsto (fun x_1 => G (sq3 (y x) + 1 / (↑x_1 + 1))) atTop (𝓝 (G (sq3 (y x))))
      exact (this.mul_const _).add ((((T x).const_mul _).rexp.mul_const _).const_mul h)
  --> ⊢ ∀ (x : E), Tendsto (fun x_1 => z * (√(sq3 (y x)) / (sq3 (y x) + 1 / (↑x_1 + 1)) * f x ^ 2)) atTop (𝓝 (z * (1 / √(sq3 (y x)) * f x ^ 2)))
  · intro x
    --> x : E
    by_cases e : sq3 (y x) = 0
    --> e : sq3 (y x) = 0
    · simp [e]
    --> e : ¬sq3 (y x) = 0
    rw [← sqrt_div_self']
    --> ⊢ Tendsto … atTop (𝓝 (z * (√(sq3 (y x)) / sq3 (y x) * f x ^ 2)))
    exact ((tendsto_const_nhds.div (T x) e).mul_const _).const_mul z
end
end
section
open MeasureTheory Real Finset Function
open Numerics (erf psd)
open scoped FourierTransform
noncomputable section
lemma four_ae {f : Space → ℂ} (a : Integrable f) (b : MemLp f 2) : (𝓕 (b.toLp f) : Lp ℂ 2 (volume : Measure Space)) =ᵐ[volume] 𝓕 f := …  -- left out, as it's proved elsewhere
def ch (k x : V) : ℂ := Complex.exp ((∑ d, -2 * π * k d * x d : ℝ) * Complex.I)
def ft (f : V → ℝ) (k : V) : ℂ := ∫ x, ch k x * f x
lemma ch_n (k x) : ‖ch k x‖ = 1 := Complex.norm_exp_ofReal_mul_I _
lemma ch_i (k) {f : V → ℝ} (h : Integrable f) : Integrable fun x => ch k x * f x :=
  h.ofReal.bdd_mul (Continuous.aestronglyMeasurable (by unfold ch; fun_prop)) (ae_of_all _ fun x => (ch_n k x).le)
def Nm (f : V → ℝ) : Prop := Integrable f ∧ Integrable fun x => f x * f x
lemma LS.nm (f : LS) : Nm f := ⟨f.n.2, (ip1 f f).1⟩
lemma planch {f g : V → ℝ} (a : Nm f) (b : Nm g) : HasI volume (fun k => inner ℝ (ft f k) (ft g k)) (∫ x, f x * g x) := by
  have m := PiLp.volume_preserving_toLp (Fin 3)
  --> m : MeasurePreserving (WithLp.toLp 2) volume volume
  have m' := PiLp.volume_preserving_ofLp (Fin 3)
  --> m' : MeasurePreserving WithLp.ofLp volume volume
  have em : MeasurableEmbedding (WithLp.toLp 2 : V → Space) := (MeasurableEquiv.toLp 2 V).measurableEmbedding
  have K {f : V → ℝ} (a : Nm f) : ∃ F : Lp ℂ 2 (volume : Measure Space), (∀ᵐ x : V, F (.toLp 2 x) = f x) ∧ ∀ᵐ k : V, (𝓕 F : Lp ℂ 2 (volume : Measure Space)) (.toLp 2 k) = ft f k := by
    have l : MemLp (fun x : Space => (f x.ofLp : ℂ)) 2 :=
      (((memLp_two_iff_integrable_sq a.1.1).2 (by simpa only [pow_two] using a.2)).ofReal (K := ℂ)).comp_measurePreserving m'
    refine ⟨l.toLp _, m.quasiMeasurePreserving.ae l.coeFn_toLp, ?_⟩
    --> ⊢ ∀ᵐ (k : V), ↑↑(𝓕 (MemLp.toLp (fun x => ↑(f x.ofLp)) l)) (WithLp.toLp 2 k) = ft f k
    filter_upwards [m.quasiMeasurePreserving.ae (four_ae (m'.integrable_comp_of_integrable a.1.ofReal) l)] with k hk
    --> k : V
    --> hk : ↑↑(𝓕 (MemLp.toLp ((fun x => ↑(f x)) ∘ WithLp.ofLp) l)) (WithLp.toLp 2 k) = 𝓕 ((fun x => ↑(f x)) ∘ WithLp.ofLp) (WithLp.toLp 2 k)
    refine hk.trans ?_
    --> ⊢ 𝓕 ((fun x => ↑(f x)) ∘ WithLp.ofLp) (WithLp.toLp 2 k) = ft f k
    rw [fourier_eq', ← m.integral_comp em, ft]; congr 1; ext x
    --> x : Fin 3 → ℝ
    --> ⊢ Complex.exp (↑(-2 * π * inner ℝ (WithLp.toLp 2 x) (WithLp.toLp 2 k)) * Complex.I) • ((fun x => ↑(f x)) ∘ WithLp.ofLp) (WithLp.toLp 2 x) = ch k x * ↑(f x)
    simp [ch, PiLp.inner_apply, mul_sum, mul_assoc]
  obtain ⟨F, f1, f2⟩ := K a
  --> F : ↥(Lp ℂ 2 volume);  f1 : ∀ᵐ (x : V), ↑↑F (WithLp.toLp 2 x) = ↑(f x)
  --> f2 : ∀ᵐ (k : V), ↑↑(𝓕 F) (WithLp.toLp 2 k) = ft f k
  obtain ⟨G, g1, g2⟩ := K b
  --> G : ↥(Lp ℂ 2 volume);  g1 : ∀ᵐ (x : V), ↑↑G (WithLp.toLp 2 x) = ↑(g x)
  --> g2 : ∀ᵐ (k : V), ↑↑(𝓕 G) (WithLp.toLp 2 k) = ft g k
  have I (F G : Lp ℂ 2 (volume : Measure Space)) : HasI volume (fun k : V => inner ℝ (F (.toLp 2 k)) (G (.toLp 2 k))) (inner ℂ F G).re :=
    ⟨m.integrable_comp_of_integrable (L2.integrable_inner (𝕜 := ℝ) F G),
      (m.integral_comp em fun k => inner ℝ (F k) (G k)).trans (integral_re (L2.integrable_inner (𝕜 := ℂ) F G))⟩
  have e : (fun k : V => inner ℝ ((𝓕 F : Lp ℂ 2 (volume : Measure Space)) (.toLp 2 k)) ((𝓕 G : Lp ℂ 2 (volume : Measure Space)) (.toLp 2 k))) =ᵐ[volume] fun k => inner ℝ (ft f k) (ft g k) := by
    filter_upwards [f2, g2] with k a b; /-> k : V;  a : ↑↑(𝓕 F) (WithLp.toLp 2 k) = ft f k;  b : ↑↑(𝓕 G) (WithLp.toLp 2 k) = ft g k  ⊢ inner ℝ (↑↑(𝓕 F) (WithLp.toLp 2 k)) (↑↑(𝓕 G) (WithLp.toLp 2 k)) = inner ℝ (ft f k) (ft g k) -/ rw [a, b]
  refine ⟨(I _ _).1.congr e, ?_⟩
  --> ⊢ ∫ (x : V), inner ℝ (ft f x) (ft g x) = ∫ (x : V), f x * g x
  rw [← integral_congr_ae e, (I _ _).2, Lp.inner_fourier_eq, ← (I _ _).2]
  --> ⊢ ∫ (x : V), inner ℝ (↑↑F (WithLp.toLp 2 x)) (↑↑G (WithLp.toLp 2 x)) = ∫ (x : V), f x * g x
  apply integral_congr_ae; filter_upwards [f1, g1] with k a b; /-> k : V;  a : ↑↑F (WithLp.toLp 2 k) = ↑(f k);  b : ↑↑G (WithLp.toLp 2 k) = ↑(g k)  ⊢ inner ℝ (↑↑F (WithLp.toLp 2 k)) (↑↑G (WithLp.toLp 2 k)) = f k * g k -/ simp [a, b, mul_comm]
lemma ft_dr (f : H) (d k) : ft (dr d f) k = (2 * π * k d : ℝ) * Complex.I * ft (vl f) k := by
  have c x : HasLineDerivAt ℝ (ch k) (-((2 * π * k d : ℝ) * Complex.I) * ch k x) x (Pi.single d 1) := by
    refine ((HasDerivAt.fun_sum (u := univ) fun e _ => (((hasDerivAt_id' (0:ℝ)).mul_const ((Pi.single d 1 : V) e)).const_add (x e)).const_mul (-2 * π * k e)).ofReal_comp.mul_const Complex.I).cexp.congr_deriv ?_
    --> ⊢ Complex.exp (↑(∑ i, -2 * π * k i * (x i + 0 * Pi.single d 1 i)) * Complex.I) * (↑(∑ i, -2 * π * k i * (1 * Pi.single d 1 i)) * Complex.I) = -(↑(2 * π * k d) * Complex.I) * ch k x
    simp [ch, Pi.single_apply]; /-> ⊢ Complex.exp (-((∑ x_1, 2 * ↑π * ↑(k x_1) * ↑(x x_1)) * Complex.I)) * (2 * ↑π * ↑(k d) * Complex.I) = 2 * ↑π * ↑(k d) * Complex.I * Complex.exp (-((∑ x_1, 2 * ↑π * ↑(k x_1) * ↑(x x_1)) * Complex.I)) -/ ring
  have := integral_bilinear_hasLineDerivAt_right_eq_neg_left_of_integrable (μ := volume) (B := ContinuousLinearMap.mul ℝ ℂ)
    (f := ch k) (f' := fun x => -((2 * π * k d : ℝ) * Complex.I) * ch k x)
    (g := fun x => (vl f x : ℂ)) (g' := fun x => (dr d f x : ℂ))
    (by simpa only [ContinuousLinearMap.mul_apply', mul_assoc] using (ch_i k (vl f).n.2).const_mul _) (ch_i k (dr d f).n.2) (ch_i k (vl f).n.2)
    (fun x _ => c x) fun x _ => HasDerivAt.ofReal_comp (f.d d x)
  --> this : ∫ (x : V), ((ContinuousLinearMap.mul ℝ ℂ) (ch k x)) ↑(↑((dr d) f) x) = -∫ (x : V), ((ContinuousLinearMap.mul ℝ ℂ) (-(↑(2 * π * k d) * Complex.I) * ch k x)) ↑(↑(vl f) x)
  refine this.trans ?_
  --> ⊢ -∫ (x : V), ((ContinuousLinearMap.mul ℝ ℂ) (-(↑(2 * π * k d) * Complex.I) * ch k x)) ↑(↑(vl f) x) = …
  rw [ft, ← integral_const_mul, ← integral_neg]; congr 1; ext x; simp only [ContinuousLinearMap.mul_apply']; /-> x : V  ⊢ -(-(↑(2 * π * k d) * Complex.I) * ch k x * ↑(↑(vl f) x)) = ↑(2 * π * k d) * Complex.I * (ch k x * ↑(↑(vl f) x)) -/ ring
lemma gauss_ch {s : ℝ} (h : 0 < s) (x : V) : ∫ k : V, (exp (-s * (4 * π ^ 2 * sq3 k)) : ℝ) * ch k x =
    ((√(1 / (4 * s) / π) ^ 3 * exp (-(1 / (4 * s)) * sq3 x) : ℝ) : ℂ) := by
  have p := pi_pos
  --> p : 0 < π
  have K (y : ℝ) : ∫ k : ℝ, Complex.exp (-(s * 4 * π ^ 2 : ℝ) * k ^ 2 + (-2 * π * y * Complex.I) * k + 0) = ((√(1 / (4 * s) / π) * exp (-(1 / (4 * s)) * y ^ 2) : ℝ) : ℂ) := by
    have s0 : (s : ℂ) ≠ 0 := mod_cast h.ne'
    have p0 : (π : ℂ) ≠ 0 := mod_cast p.ne'
    rw [integral_cexp_quadratic (by rw [Complex.neg_re, Complex.ofReal_re, neg_lt_zero]; positivity), sqrt_eq_rpow, Complex.ofReal_mul (_ ^ _), Complex.ofReal_cpow (by positivity)]
    --> ⊢ (↑π / - -↑(s * 4 * π ^ 2)) ^ (1 / 2) * Complex.exp (0 - (-2 * ↑π * ↑y * Complex.I) ^ 2 / (4 * -↑(s * 4 * π ^ 2))) = ↑(1 / (4 * s) / π) ^ ↑(1 / 2) * ↑(rexp (-(1 / (4 * s)) * y ^ 2))
    push_cast; congr 2
    --> ⊢ ↑π / - -(↑s * 4 * ↑π ^ 2) = 1 / (4 * ↑s) / ↑π
    · field_simp
    --> ⊢ 0 - (-2 * ↑π * ↑y * Complex.I) ^ 2 / (4 * -(↑s * 4 * ↑π ^ 2)) = -(1 / (4 * ↑s)) * ↑y ^ 2
    · simp only [mul_pow, Complex.I_sq]; field_simp; /-> ⊢ 0 * 4 ^ 2 * ↑s - 2 ^ 2 * ↑y ^ 2 = -(↑y ^ 2 * 4) -/ ring
  have := integral_fintype_prod_volume_eq_prod (fun d (k : ℝ) => Complex.exp (-(s * 4 * π ^ 2 : ℝ) * k ^ 2 + (-2 * π * x d * Complex.I) * k + 0))
  --> this : ∫ (x_1 : Fin 3 → ℝ), ∏ i, Complex.exp (-↑(s * 4 * π ^ 2) * ↑(x_1 i) ^ 2 + -2 * ↑π * ↑(x i) * Complex.I * ↑(x_1 i) + 0) = ∏ i, ∫ (x_1 : ℝ), Complex.exp (-↑(s * 4 * π ^ 2) * ↑x_1 ^ 2 + -2 * ↑π * ↑(x i) * Complex.I * ↑x_1 + 0)
  simp only [K] at this
  --> this : … = ∏ x_1, ↑(√(1 / (4 * s) / π) * rexp (-(1 / (4 * s)) * x x_1 ^ 2))
  refine .trans ?_ (this.trans ?_)
  --> ⊢ … = ∫ (x_1 : Fin 3 → ℝ), ∏ i, Complex.exp (-↑(s * 4 * π ^ 2) * ↑(x_1 i) ^ 2 + -2 * ↑π * ↑(x i) * Complex.I * ↑(x_1 i) + 0)
  · congr 1; ext k; simp only [ch, sq3, Fin.sum_univ_three, Fin.prod_univ_three]; push_cast; simp only [← Complex.exp_add]; congr 1; /-> k : V  ⊢ -↑s * (4 * ↑π ^ 2 * (↑(k 0) ^ 2 + ↑(k 1) ^ 2 + ↑(k 2) ^ 2)) + (-2 * ↑π * ↑(k 0) * ↑(x 0) + -2 * ↑π * ↑(k 1) * ↑(x 1) + -2 * ↑π * ↑(k 2) * ↑(x 2)) * Complex.I = -(↑s * 4 * ↑π ^ 2) * ↑(k 0) ^ 2 + -2 * ↑π * ↑(x 0) * Complex.I * ↑(k 0) + 0 + (-(↑s * 4 * ↑π ^ 2) * ↑(k 1) ^ 2 + -2 * ↑π * ↑(x 1) * Complex.I * ↑(k 1) + 0) + (-(↑s * 4 * ↑π ^ 2) * ↑(k 2) ^ 2 + -2 * ↑π * ↑(x 2) * Complex.I * ↑(k 2) + 0) -/ ring
  --> ⊢ ∏ x_1, ↑(√(1 / (4 * s) / π) * rexp (-(1 / (4 * s)) * x x_1 ^ 2)) = …
  · rw [exp3]; simp only [Fin.prod_univ_three]; push_cast; /-> ⊢ ↑√(1 / (4 * s) / π) * Complex.exp (-(1 / (4 * ↑s)) * ↑(x 0) ^ 2) * (↑√(1 / (4 * s) / π) * Complex.exp (-(1 / (4 * ↑s)) * ↑(x 1) ^ 2)) * (↑√(1 / (4 * s) / π) * Complex.exp (-(1 / (4 * ↑s)) * ↑(x 2) ^ 2)) = ↑√(1 / (4 * s) / π) ^ 3 * (Complex.exp (-(1 / (4 * ↑s)) * ↑(x 0) ^ 2) * Complex.exp (-(1 / (4 * ↑s)) * ↑(x 1) ^ 2) * Complex.exp (-(1 / (4 * ↑s)) * ↑(x 2) ^ 2)) -/ ring
lemma four_g {f g : V → ℝ} (a : Integrable f) (b : Integrable g) {s : ℝ} (h : 0 < s) :
    HasI volume (fun k => exp (-s * (4 * π ^ 2 * sq3 k)) * inner ℝ (ft f k) (ft g k)) (√(1 / (4 * s) / π) ^ 3 * tb3 (1 / (4 * s)) f g) := by
  have i0 : Integrable fun k : V => exp (-s * (4 * π ^ 2 * sq3 k)) := by
    simp only [← mul_assoc (-s) (4 * π ^ 2), neg_mul s (4 * π ^ 2), exp3]
    --> ⊢ Integrable (fun k => ∏ d, rexp (-(s * (4 * π ^ 2)) * k d ^ 2)) volume
    exact Integrable.fintype_prod (f := fun _ x => exp (-(s * (4 * π ^ 2)) * x ^ 2)) fun _ => integrable_exp_neg_mul_sq (by positivity)
  let F (k : V) (z : V × V) : ℂ := ch k (z.1 - z.2) * (exp (-s * (4 * π ^ 2 * sq3 k)) * (f z.1 * g z.2) : ℝ)
  have i : Integrable (uncurry F) (volume.prod volume) :=
    (i0.mul_prod (a.mul_prod b)).ofReal.bdd_mul (Continuous.aestronglyMeasurable (by unfold ch; fun_prop)) (ae_of_all _ fun x => (ch_n _ _).le)
  have e1 k : RCLike.re (∫ z, F k z) = exp (-s * (4 * π ^ 2 * sq3 k)) * inner ℝ (ft f k) (ft g k) := by
    rw [real_inner_comm, Complex.inner, ← Complex.re_ofReal_mul, ft, ft, ← integral_conj, ← integral_prod_mul, ← integral_const_mul]
    --> ⊢ RCLike.re (∫ (z : V × V), F k z) = (∫ (a : V × V), ↑(rexp (-s * (4 * π ^ 2 * sq3 k))) * (ch k a.1 * ↑(f a.1) * (starRingEnd ℂ) (ch k a.2 * ↑(g a.2))) ∂volume.prod volume).re
    refine congrArg Complex.re (integral_congr_ae (ae_of_all _ fun z => ?_))
    --> z : V × V  ⊢ F k z = (fun a => …) z
    have : ch k (z.1 - z.2) = ch k z.1 * (starRingEnd ℂ) (ch k z.2) := by
      simp only [ch, ← Complex.exp_conj, map_mul, Complex.conj_ofReal, Complex.conj_I, ← Complex.exp_add, Pi.sub_apply, mul_sub, sum_sub_distrib, Complex.ofReal_sub]; congr 1; /-> ⊢ (↑(∑ x, -2 * π * k x * z.1 x) - ↑(∑ x, -2 * π * k x * z.2 x)) * Complex.I = ↑(∑ d, -2 * π * k d * z.1 d) * Complex.I + ↑(∑ d, -2 * π * k d * z.2 d) * -Complex.I -/ ring
    simp only [F, this, map_mul, Complex.conj_ofReal, Complex.ofReal_mul]; /-> ⊢ ch k z.1 * (starRingEnd ℂ) (ch k z.2) * (↑(rexp (-s * (4 * π ^ 2 * sq3 k))) * (↑(f z.1) * ↑(g z.2))) = ↑(rexp (-s * (4 * π ^ 2 * sq3 k))) * (ch k z.1 * ↑(f z.1) * ((starRingEnd ℂ) (ch k z.2) * ↑(g z.2))) -/ ring
  have e2 z : ∫ k, F k z = (√(1 / (4 * s) / π) ^ 3 * (exp (-(1 / (4 * s)) * sq3 (z.1 - z.2)) * (f z.1 * g z.2)) : ℝ) := by
    rw [← mul_assoc, Complex.ofReal_mul, ← gauss_ch h, ← integral_mul_const]; congr 1; ext k; simp only [F, Complex.ofReal_mul]; /-> k : V  ⊢ ch k (z.1 - z.2) * (↑(rexp (-s * (4 * π ^ 2 * sq3 k))) * (↑(f z.1) * ↑(g z.2))) = ↑(rexp (-s * (4 * π ^ 2 * sq3 k))) * ch k (z.1 - z.2) * (↑(f z.1) * ↑(g z.2)) -/ ring
  simp only [← e1]
  --> ⊢ HasI volume (fun k => RCLike.re (∫ (z : V × V), F k z)) (√(1 / (4 * s) / π) ^ 3 * tb3 (1 / (4 * s)) f g)
  refine ⟨i.integral_prod_left.re, (integral_re i.integral_prod_left).trans ?_⟩
  --> ⊢ RCLike.re (∫ (x : V) (y : V × V), uncurry F (x, y)) = √(1 / (4 * s) / π) ^ 3 * tb3 (1 / (4 * s)) f g
  simp only [uncurry_apply_pair]
  --> ⊢ RCLike.re (∫ (x : V) (y : V × V), F x y) = √(1 / (4 * s) / π) ^ 3 * tb3 (1 / (4 * s)) f g
  rw [integral_integral_swap i]; simp only [e2]
  --> ⊢ RCLike.re (∫ (y : V × V), ↑(√(1 / (4 * s) / π) ^ 3 * (rexp (-(1 / (4 * s)) * sq3 (y.1 - y.2)) * (f y.1 * g y.2)))) = …
  rw [integral_complex_ofReal]; /-> ⊢ RCLike.re ↑(∫ (x : V × V), √(1 / (4 * s) / π) ^ 3 * (rexp (-(1 / (4 * s)) * sq3 (x.1 - x.2)) * (f x.1 * g x.2))) = … -/ exact ((tb3I (by positivity) a b).mul _).2
def Yf (c0 : ℝ) (n : ℕ) (c s : ℕ → ℝ) (f g : V → ℝ) : ℝ := c0 * (∫ x, f x * g x) + ∑ k ∈ range n, c k * (√(1 / (4 * s k) / π) ^ 3 * tb3 (1 / (4 * s k)) f g)
lemma dual0 {κ c0 : ℝ} {n : ℕ} {c s : ℕ → ℝ} (k0 : 0 < κ) (s0 : ∀ k < n, 0 < s k)
    (h : ∀ q ≥ 0, 1 ≤ (c0 + ∑ k ∈ range n, c k * exp (-s k * q)) * (κ + q / 2)) {ι : Type*} (t : Finset ι) (f : ι → V → ℝ)
    (nf : ∀ i ∈ t, Nm (f i)) (y : ι → ℝ) (ψ : H) :
    2 * ∑ i ∈ t, y i * ∫ x, f i x * vl ψ x ≤ kin 1 ψ ψ + κ * pot 1 ψ ψ + ∑ i ∈ t, ∑ j ∈ t, y i * y j * Yf c0 n c s (f i) (f j) := by
  have P (g : LS) := (planch g.nm g.nm).cg (fun _ => rfl) (ip1 g g).2
  --> P : ∀ (g : LS), HasI volume (fun x => inner ℝ (ft (↑g) x) (ft (↑g) x)) (((ip 1) g) g)
  rw [kin_eq, pot_eq]
  --> ⊢ … ≤ 1 / 2 * ∑ d, ((ip 1) ((dr d) ψ)) ((dr d) ψ) + κ * ((ip 1) (vl ψ)) (vl ψ) + …
  refine ((HasI.sum t fun i hi => (planch (nf i hi) (vl ψ).nm).mul (y i)).mul 2).le
    ((((HasI.sum univ fun d _ => P (dr d ψ)).mul _).add ((P _).mul κ)).add (HasI.sum t fun i hi => HasI.sum t fun j hj =>
      (((planch (nf i hi) (nf j hj)).mul c0).add (HasI.sum (range n) fun k hk => (four_g (nf i hi).1 (nf j hj).1 (s0 k (mem_range.1 hk))).mul (c k))).mul (y i * y j))) fun k => ?_
  --> k : V
  --> ⊢ 2 * ∑ i ∈ t, y i * inner ℝ (ft (f i) k) (ft (↑(vl ψ)) k) ≤ 1 / 2 * ∑ i, inner ℝ (ft (↑((dr i) ψ)) k) (ft (↑((dr i) ψ)) k) + κ * inner ℝ (ft (↑(vl ψ)) k) (ft (↑(vl ψ)) k) + ∑ i ∈ t, ∑ i_1 ∈ t, y i * y i_1 * (c0 * inner ℝ (ft (f i) k) (ft (f i_1) k) + ∑ i_2 ∈ range n, c i_2 * (rexp (-s i_2 * (4 * π ^ 2 * sq3 k)) * inner ℝ (ft (f i) k) (ft (f i_1) k)))
  have q0 : 0 ≤ 4 * π ^ 2 * sq3 k := by have := sq3_nn k; /-> this : 0 ≤ sq3 k -/ positivity
  have e1 : ∑ d, inner ℝ (ft (dr d ψ) k) (ft (dr d ψ) k) = 4 * π ^ 2 * sq3 k * inner ℝ (ft (vl ψ) k) (ft (vl ψ) k) := by
    simp only [real_inner_self_eq_norm_sq, ft_dr, Complex.norm_mul, Complex.norm_I, Complex.norm_real, norm_eq_abs, mul_pow, sq_abs, sq3, Fin.sum_univ_three]; /-> ⊢ 2 ^ 2 * π ^ 2 * k 0 ^ 2 * 1 ^ 2 * ‖ft (↑(vl ψ)) k‖ ^ 2 + 2 ^ 2 * π ^ 2 * k 1 ^ 2 * 1 ^ 2 * ‖ft (↑(vl ψ)) k‖ ^ 2 + 2 ^ 2 * π ^ 2 * k 2 ^ 2 * 1 ^ 2 * ‖ft (↑(vl ψ)) k‖ ^ 2 = 4 * π ^ 2 * (k 0 ^ 2 + k 1 ^ 2 + k 2 ^ 2) * ‖ft (↑(vl ψ)) k‖ ^ 2 -/ ring
  have h := h _ q0
  --> h : 1 ≤ (c0 + ∑ k_1 ∈ range n, c k_1 * rexp (-s k_1 * (4 * π ^ 2 * sq3 k))) * (κ + 4 * π ^ 2 * sq3 k / 2)
  rw [e1]
  --> ⊢ … ≤ 1 / 2 * (4 * π ^ 2 * sq3 k * …) + κ * inner ℝ (ft (↑(vl ψ)) k) (ft (↑(vl ψ)) k) + …
  generalize 4 * π ^ 2 * sq3 k = q at *
  --> q : ℝ;  q0 : 0 ≤ q
  --> e1 : ∑ d, inner ℝ (ft (↑((dr d) ψ)) k) (ft (↑((dr d) ψ)) k) = q * inner ℝ (ft (↑(vl ψ)) k) (ft (↑(vl ψ)) k)
  --> h : 1 ≤ (c0 + ∑ k ∈ range n, c k * rexp (-s k * q)) * (κ + q / 2)
  --> ⊢ … ≤ 1 / 2 * (q * …) + … + ∑ i ∈ t, ∑ i_1 ∈ t, y i * y i_1 * (… + ∑ i_2 ∈ range n, c i_2 * (rexp (-s i_2 * q) * inner ℝ (ft (f i) k) (ft (f i_1) k)))
  generalize ft (vl ψ) k = B
  --> B : ℂ  ⊢ 2 * ∑ i ∈ t, y i * inner ℝ (ft (f i) k) B ≤ 1 / 2 * (q * inner ℝ B B) + κ * inner ℝ B B + …
  have e2 : ∑ i ∈ t, y i * inner ℝ (ft (f i) k) B = inner ℝ (∑ i ∈ t, y i • ft (f i) k) B := by simp only [sum_inner, real_inner_smul_left]
  simp only [← mul_assoc (c _), ← sum_mul, ← add_mul c0]
  --> ⊢ … ≤ … + ∑ x ∈ t, ∑ x_1 ∈ t, y x * y x_1 * ((c0 + ∑ i ∈ range n, c i * rexp (-s i * q)) * inner ℝ (ft (f x) k) (ft (f x_1) k))
  generalize c0 + ∑ k ∈ range n, c k * exp (-s k * q) = Y at *
  --> Y : ℝ;  h : 1 ≤ Y * (κ + q / 2)
  --> ⊢ … ≤ … + ∑ x ∈ t, ∑ x_1 ∈ t, y x * y x_1 * (Y * inner ℝ (ft (f x) k) (ft (f x_1) k))
  have e3 : ∑ i ∈ t, ∑ j ∈ t, y i * y j * (Y * inner ℝ (ft (f i) k) (ft (f j) k)) = Y * inner ℝ (∑ i ∈ t, y i • ft (f i) k) (∑ i ∈ t, y i • ft (f i) k) := by
    rw [sum_inner]; simp only [inner_sum, real_inner_smul_left, real_inner_smul_right, mul_sum]; /-> ⊢ … = ∑ x ∈ t, ∑ i ∈ t, Y * (y i * (y x * inner ℝ (ft (f x) k) (ft (f i) k))) -/ sr
  rw [e2, e3]
  --> ⊢ 2 * inner ℝ (∑ i ∈ t, y i • ft (f i) k) B ≤ … + Y * inner ℝ (∑ i ∈ t, y i • ft (f i) k) (∑ i ∈ t, y i • ft (f i) k)
  generalize ∑ i ∈ t, y i • ft (f i) k = A
  --> A : ℂ  ⊢ 2 * inner ℝ A B ≤ 1 / 2 * (q * inner ℝ B B) + κ * inner ℝ B B + Y * inner ℝ A A
  simp only [real_inner_self_eq_norm_sq]
  --> ⊢ 2 * inner ℝ A B ≤ 1 / 2 * (q * ‖B‖ ^ 2) + κ * ‖B‖ ^ 2 + Y * ‖A‖ ^ 2
  have : 2 * (‖A‖ * ‖B‖) ≤ (κ + q / 2) * ‖B‖ ^ 2 + Y * ‖A‖ ^ 2 :=
    le_of_mul_le_mul_left (by nlinarith [sq_nonneg ((κ + q / 2) * ‖B‖ - ‖A‖), mul_le_mul_of_nonneg_right h (sq_nonneg ‖A‖)]) (by positivity : 0 < κ + q / 2)
  linarith [real_inner_le_norm A B]
end
end
section
open MeasureTheory Real Finset Function
open Numerics (erf psd)
noncomputable section
class CM {Y : Type*} [TopologicalSpace Y] [MeasurableSpace Y] (μ : Measure Y) : Prop extends IsFiniteMeasure μ where
  cs : ∃ s, IsCompact s ∧ μ.restrict s = μ
section
variable {Y : Type*} [NormedAddCommGroup Y] [ProperSpace Y] [MeasurableSpace Y] [BorelSpace Y] {n : ℕ}
lemma CM.of (μ : Measure Y) [IsFiniteMeasureOnCompacts μ] {s t : Set Y} (h : IsCompact t) (k : s ⊆ t) : CM (μ.restrict s) :=
  { toIsFiniteMeasure := isFiniteMeasure_restrict.2 ((measure_mono k).trans_lt h.measure_lt_top).ne
    cs := ⟨t, h, by rw [Measure.restrict_restrict h.measurableSet, Set.inter_eq_right.2 k]⟩ }
instance CM.pi (μ : Fin n → Measure Y) [h : ∀ i, CM (μ i)] : CM (Measure.pi μ) where
  cs := by
    --> ⊢ ∃ s, IsCompact s ∧ (Measure.pi μ).restrict s = Measure.pi μ
    choose s a b using fun i => (h i).cs
    --> s : Fin n → Set Y;  a : ∀ (i : Fin n), IsCompact (s i);  b : ∀ (i : Fin n), (μ i).restrict (s i) = μ i
    exact ⟨_, isCompact_univ_pi a, by simp only [Measure.restrict_pi_pi, b]⟩
lemma ci (μ : Measure Y) [h : CM μ] (f : Y → ℝ) (c : Continuous f := by fun_prop) : HasI μ f (∫ x, f x ∂μ) := by
  obtain ⟨s, a, b⟩ := h.cs
  --> s : Set Y;  a : IsCompact s;  b : μ.restrict s = μ
  exact Integrable.hi (b ▸ c.continuousOn.integrableOn_compact (μ := μ) a)
def sl (ν : Measure Y) (i : Fin n) (F : (Fin n → Y) → ℝ) (x : Fin n → Y) : ℝ := ∫ y, F (update x i y) ∂ν
@[simp] lemma sl_up (ν : Measure Y) (i : Fin n) (F x y) : sl ν i F (update x i y) = sl ν i F x := by simp [sl]
@[fun_prop] lemma sl_c (ν : Measure Y) [h : CM ν] (i : Fin n) {F} (c : Continuous F) : Continuous (sl ν i F) := by
  obtain ⟨s, a, b⟩ := h.cs
  --> s : Set Y;  a : IsCompact s;  b : ν.restrict s = ν
  rw [← b]; /-> ⊢ Continuous (sl (ν.restrict s) i F) -/ exact continuous_parametric_integral_of_continuous (f := fun x y => F (update x i y)) (c.comp (continuous_update i)) a
lemma sl_comm (ν μ : Measure Y) [h : CM ν] [k : CM μ] {i j : Fin n} (e : i ≠ j) {F} (c : Continuous F) :
    sl ν i (sl μ j F) = sl μ j (sl ν i F) := by
  obtain ⟨s, a, b⟩ := h.cs
  --> s : Set Y;  a : IsCompact s;  b : ν.restrict s = ν
  obtain ⟨t, a', b'⟩ := k.cs
  --> t : Set Y;  a' : IsCompact t;  b' : μ.restrict t = μ
  have : CM (ν.prod μ) := { cs := ⟨_, a.prod a', by rw [← Measure.prod_restrict, b, b']⟩ }
  ext x; simp only [sl, update_comm e]
  --> x : Fin n → Y
  --> ⊢ ∫ (y : Y), ∫ (y_1 : Y), F (update (update x j y_1) i y) ∂μ ∂ν = ∫ (y : Y), ∫ (y_1 : Y), F (update (update x j y) i y_1) ∂ν ∂μ
  exact integral_integral_swap (ci _ _ (by unfold uncurry; fun_prop)).1
lemma sliceI (μ : Fin (n + 1) → Measure Y) [∀ i, SigmaFinite (μ i)] (i) {F ρ u v} (a : HasI (μ i) ρ u) (b : HasI (Measure.pi μ) F v) :
    HasI (Measure.pi μ) (fun x => ρ (x i) * sl (μ i) i F x) (u * v) := by
  have m := (measurePreserving_piFinSuccAbove μ i).symm
  --> m : MeasurePreserving (⇑(MeasurableEquiv.piFinSuccAbove (fun i => Y) i).symm) ((μ i).prod (Measure.pi fun j => μ (i.succAbove j))) (Measure.pi μ)
  have I := m.integrable_comp_of_integrable b.1
  --> I : Integrable (F ∘ ⇑(MeasurableEquiv.piFinSuccAbove (fun i => Y) i).symm) ((μ i).prod (Measure.pi fun j => μ (i.succAbove j)))
  have e (y r) : (MeasurableEquiv.piFinSuccAbove (fun _ => Y) i).symm (y, r) = i.insertNth y r := rfl
  --> e : ∀ (y : Y) (r : Fin n → Y), (MeasurableEquiv.piFinSuccAbove (fun x => Y) i).symm (y, r) = i.insertNth y r
  have k : (fun x => ρ (x i) * sl (μ i) i F x) ∘ (MeasurableEquiv.piFinSuccAbove (fun _ => Y) i).symm =
      fun z => ρ z.1 * ∫ y, F (i.insertNth y z.2) ∂μ i := by ext ⟨y, r⟩; /-> y : Y;  r : Fin n → Y  ⊢ ((fun x => ρ (x i) * sl (μ i) i F x) ∘ …) (y, r) = ρ (y, r).1 * ∫ (y_1 : Y), F (i.insertNth y_1 (y, r).2) ∂μ i -/ simp [sl, e, -MeasurableEquiv.piFinSuccAbove_symm_apply]
  --> k : (fun x => ρ (x i) * sl (μ i) i F x) ∘ ⇑(MeasurableEquiv.piFinSuccAbove (fun x => Y) i).symm = fun z => ρ z.1 * ∫ (y : Y), F (i.insertNth y z.2) ∂μ i
  constructor
  --> ⊢ Integrable (fun x => ρ (x i) * sl (μ i) i F x) (Measure.pi μ)
  · rw [← m.integrable_comp_emb (MeasurableEquiv.measurableEmbedding _), k]; /-> ⊢ Integrable (fun z => ρ z.1 * ∫ (y : Y), F (i.insertNth y z.2) ∂μ i) ((μ i).prod (Measure.pi fun j => μ (i.succAbove j))) -/ exact a.1.mul_prod I.integral_prod_right
  --> ⊢ ∫ (x : Fin (n + 1) → Y), ρ (x i) * sl (μ i) i F x ∂Measure.pi μ = u * v
  · rw [← a.2, ← b.2, ← m.integral_comp', ← m.integral_comp']
    --> ⊢ ∫ (x : Y × (Fin n → Y)), ρ ((MeasurableEquiv.piFinSuccAbove (fun i => Y) i).symm x i) * sl (μ i) i F ((MeasurableEquiv.piFinSuccAbove (fun i => Y) i).symm x) ∂(μ i).prod (Measure.pi fun j => μ (i.succAbove j)) = (∫ (x : Y), ρ x ∂μ i) * ∫ (x : Y × (Fin n → Y)), F ((MeasurableEquiv.piFinSuccAbove (fun i => Y) i).symm x) ∂(μ i).prod (Measure.pi fun j => μ (i.succAbove j))
    exact (congrArg _ k).trans ((integral_prod_mul ρ _).trans (congrArg _ (integral_prod_symm _ I).symm))
lemma sl_int (μ : Fin (n + 1) → Measure Y) [∀ i, CM (μ i)] (i) (F) (c : Continuous F := by fun_prop) :
    HasI (Measure.pi μ) (sl (μ i) i F) ((μ i).real Set.univ * ∫ x, F x ∂Measure.pi μ) := by
  simpa using sliceI μ i (ci _ fun _ => 1) (ci _ F c)
end

lemma poin1 {f g : ℝ → ℝ} (h : ∀ x, HasDerivAt f (g x) x) (c : Continuous g) {a b k m : ℝ} (ab : a < b) (k0 : 0 < k) (kl : k * (b - a) < π)
    (hm : ∫ x in Set.Ioc a b, f x = (b - a) * m) : ∫ x in Set.Ioc a b, ((f x - m) ^ 2 - k⁻¹ ^ 2 * g x ^ 2) ≤ 0 := by
  have cf : Continuous f := continuous_iff_continuousAt.2 fun x => (h x).continuousAt
  rw [← intervalIntegral.integral_of_le ab.le] at hm ⊢
  --> hm : ∫ (x : ℝ) in a..b, f x = (b - a) * m  ⊢ ∫ (x : ℝ) in a..b, (f x - m) ^ 2 - k⁻¹ ^ 2 * g x ^ 2 ≤ 0
  let F x := ∫ t in a..x, (f t - m)
  have dF x : HasDerivAt F (f x - m) x := (Continuous.integral_hasStrictDerivAt (f := fun t => f t - m) (by fun_prop) a x).hasDerivAt
  let T x := k * tan (k * (x - (a + b) / 2))
  have dT x (hx : x ∈ Set.Icc a b) : HasDerivAt T (k ^ 2 + T x ^ 2) x := by
    have : cos (k * (x - (a + b) / 2)) ≠ 0 := (cos_pos_of_mem_Ioo ⟨by nlinarith [hx.1], by nlinarith [hx.2]⟩).ne'
    refine (((hasDerivAt_tan this).comp x (((hasDerivAt_id' x).sub_const _).const_mul k)).const_mul k).congr_deriv ?_
    --> ⊢ k * (1 / cos (k * (x - (a + b) / 2)) ^ 2 * (k * 1)) = k ^ 2 + T x ^ 2
    rw [← inv_one_add_tan_sq this]; simp only [T, one_div, inv_inv]; /-> ⊢ k * ((1 + tan (k * (x - (a + b) / 2)) ^ 2) * (k * 1)) = k ^ 2 + (k * tan (k * (x - (a + b) / 2))) ^ 2 -/ ring
  have D x hx := ((((h x).sub_const m).fun_mul (dF x)).const_mul 2).fun_add ((dT x hx).fun_mul ((dF x).fun_mul (dF x)))
  --> D : ∀ x ∈ Set.Icc a b, HasDerivAt (fun i => 2 * ((f i - m) * F i) + T i * (F i * F i)) (2 * (g x * F x + (f x - m) * (f x - m)) + ((k ^ 2 + T x ^ 2) * (F x * F x) + T x * ((f x - m) * F x + F x * (f x - m)))) x
  refine (intervalIntegral.integral_le_sub_of_hasDeriv_right_of_le ab.le (fun x hx => (D x hx).continuousAt.continuousWithinAt)
    (fun x hx => (D x (Set.Ioo_subset_Icc_self hx)).hasDerivWithinAt) (Continuous.integrableOn_Icc (by fun_prop)) fun x _ => ?_).trans_eq ?_
  --> x : ℝ;  x✝ : x ∈ Set.Ioo a b
  --> ⊢ (f x - m) ^ 2 - k⁻¹ ^ 2 * g x ^ 2 ≤ 2 * (g x * F x + (f x - m) * (f x - m)) + ((k ^ 2 + T x ^ 2) * (F x * F x) + T x * ((f x - m) * F x + F x * (f x - m)))
  · linear_combination sq_nonneg (f x - m + T x * F x) + sq_nonneg (k * F x + k⁻¹ * g x) + 2 * F x * g x * mul_inv_cancel₀ k0.ne'
  --> ⊢ 2 * ((f b - m) * F b) + T b * (F b * F b) - (2 * ((f a - m) * F a) + T a * (F a * F a)) = 0
  · have : F b = 0 := by simp only [F]; rw [intervalIntegral.integral_sub (cf.intervalIntegrable _ _) (by simp), hm]; /-> ⊢ (b - a) * m - ∫ (x : ℝ) in a..b, m = 0 -/ simp
    rw [this]; /-> ⊢ 2 * ((f b - m) * 0) + T b * (0 * 0) - (2 * ((f a - m) * F a) + T a * (F a * F a)) = 0 -/ simp [F]

def boxS (a b : V) : Set V := Set.univ.pi fun d => Set.Ioc (a d) (b d)
lemma poin3 (f : H) {a b : V} (ab : ∀ d, a d < b d) {k : ℝ} (k0 : 0 < k) (kl : ∀ d, k * (b d - a d) < π) :
    ∫ x in boxS a b, vl f x ^ 2 ≤ (∫ x in boxS a b, vl f x) ^ 2 / (∏ d, (b d - a d)) + k⁻¹ ^ 2 * ∑ d, ∫ x in boxS a b, dr d f x ^ 2 := by
  let μ (d : Fin 3) : Measure ℝ := volume.restrict (Set.Ioc (a d) (b d))
  have cm d : CM (μ d) := CM.of _ isCompact_Icc Set.Ioc_subset_Icc_self
  rw [show volume.restrict (boxS a b) = Measure.pi μ from Measure.restrict_pi_pi _ _]
  --> ⊢ ∫ (x : V), ↑(vl f) x ^ 2 ∂Measure.pi μ ≤ (∫ (x : V), ↑(vl f) x ∂Measure.pi μ) ^ 2 / ∏ d, (b d - a d) + k⁻¹ ^ 2 * ∑ d, ∫ (x : V), ↑((dr d) f) x ^ 2 ∂Measure.pi μ
  have L d : (μ d).real Set.univ = b d - a d := by simp [μ, (ab d).le]
  have L0 d := sub_pos.2 (ab d)
  --> L0 : ∀ (d : Fin 3), 0 < b d - a d
  obtain ⟨P, hP⟩ : ∃ P : Fin 3 → C(V, ℝ) → C(V, ℝ), ∀ d (F : C(V, ℝ)) x, sl (μ d) d F x = (b d - a d) * P d F x :=
    ⟨fun d F => ⟨fun x => sl (μ d) d F x / (b d - a d), by fun_prop⟩, fun d F x => (mul_div_cancel₀ _ (L0 d).ne').symm⟩
  have up d F x y : P d F (update x d y) = P d F x := mul_left_cancel₀ (L0 d).ne' (by rw [← hP, ← hP, sl_up])
  have PI d (F : C(V, ℝ)) x : HasI (μ d) (fun y => F (update x d y)) ((b d - a d) * P d F x) := ⟨(ci _ _).1, hP d F x⟩
  let N (F : C(V, ℝ)) := ∫ x, F x ^ 2 ∂Measure.pi μ
  have NI (F : C(V, ℝ)) : HasI (Measure.pi μ) (fun x => F x ^ 2) (N F) := ci _ _
  have N0 F : 0 ≤ N F := (NI F).nn fun _ => sq_nonneg _
  have py d F : N (F - P d F) = N F - N (P d F) := by
    have : ∫ x, P d F x * F x ∂Measure.pi μ = N (P d F) := mul_left_cancel₀ (L0 d).ne' (by
      --> ⊢ (b d - a d) * ∫ (x : Fin 3 → ℝ), (P d F) x * F x ∂Measure.pi μ = (b d - a d) * N (P d F)
      rw [← L]; refine (sl_int μ d _).un ((NI _).mul _) fun x => ?_
      --> x : Fin (2 + 1) → ℝ  ⊢ sl (μ d) d (fun x => (P d F) x * F x) x = (μ d).real Set.univ * (P d F) x ^ 2
      simp only [sl, up]; rw [((PI d F x).mul _).2, L]; /-> ⊢ (P d F) x * ((b d - a d) * (P d F) x) = (b d - a d) * (P d F) x ^ 2 -/ ring)
    have := (NI (F - P d F)).un (((NI F).add (NI (P d F))).sub (HasI.mul ⟨(ci _ _).1, this⟩ 2)) fun x => by simp; /-> x : Fin 3 → ℝ  ⊢ (F x - (P d F) x) ^ 2 = F x ^ 2 + (P d F) x ^ 2 - 2 * ((P d F) x * F x) -/ ring
    --> this : N (F - P d F) = N F + N (P d F) - 2 * N (P d F)
    linarith
  have lin d F G : P d (F - G) = P d F - P d G := by
    ext x; /-> x : V  ⊢ (P d (F - G)) x = (P d F - P d G) x -/ refine mul_left_cancel₀ (L0 d).ne' (((PI d _ x).un ((PI d F x).sub (PI d G x)) fun _ => rfl).trans (by simp; /-> ⊢ (b d - a d) * (P d F) x - (b d - a d) * (P d G) x = (b d - a d) * ((P d F) x - (P d G) x) -/ ring))
  have com d e (h : d ≠ e) F : P d (P e F) = P e (P d F) := by
    ext x; have := congrFun (sl_comm (μ d) (μ e) h F.continuous) x
    --> x : V;  this : sl (μ d) d (sl (μ e) e ⇑F) x = sl (μ e) e (sl (μ d) d ⇑F) x
    --> ⊢ (P d (P e F)) x = (P e (P d F)) x
    rw [sl, sl] at this; simp only [hP, ((PI _ _ _).mul _).2] at this
    --> this : (b e - a e) * ((b d - a d) * (P d (P e F)) x) = (b d - a d) * ((b e - a e) * (P e (P d F)) x)
    exact mul_left_cancel₀ (mul_pos (L0 d) (L0 e)).ne' (by linear_combination this)
  have mo d e (h : d ≠ e) F : N (P e F) - N (P d (P e F)) ≤ N F - N (P d F) := by
    rw [← py, ← py, com d e h, ← lin, ← sub_nonneg, ← py]; /-> ⊢ 0 ≤ N (F - P d F - P e (F - P d F)) -/ exact N0 _
  let F : C(V, ℝ) := ⟨vl f, (vl f).n.1.1⟩
  have po d : N F - N (P d F) ≤ k⁻¹ ^ 2 * ∫ x, dr d f x ^ 2 ∂Measure.pi μ := by
    have c := (dr d f).n.1.1
    --> c : Continuous ↑((dr d) f)
    rw [← py, ← sub_nonpos, ← ((NI _).sub ((ci _ _).mul _)).2]
    --> ⊢ ∫ (x : Fin 3 → ℝ), (F - P d F) x ^ 2 - k⁻¹ ^ 2 * ↑((dr d) f) x ^ 2 ∂Measure.pi μ ≤ 0
    refine nonpos_of_mul_nonpos_right ?_ (L0 d)
    --> ⊢ (b d - a d) * ∫ (x : Fin 3 → ℝ), (F - P d F) x ^ 2 - k⁻¹ ^ 2 * ↑((dr d) f) x ^ 2 ∂Measure.pi μ ≤ 0
    rw [← L, ← (sl_int μ d _).2]; refine integral_nonpos fun x => ?_
    --> x : Fin (2 + 1) → ℝ  ⊢ sl (μ d) d (fun x => (F - P d F) x ^ 2 - k⁻¹ ^ 2 * ↑((dr d) f) x ^ 2) x ≤ 0 x
    simp only [sl, ContinuousMap.sub_apply, up]
    --> ⊢ ∫ (y : ℝ), (F (update x d y) - (P d F) x) ^ 2 - k⁻¹ ^ 2 * ↑((dr d) f) (update x d y) ^ 2 ∂μ d ≤ 0 x
    refine poin1 (fun y => ?_) (by fun_prop) (ab d) k0 (kl d) (hP d F x)
    --> y : ℝ  ⊢ HasDerivAt (fun y => F (update x d y)) (↑((dr d) f) (update x d y)) y
    have := HasDerivAt.comp_sub_const y y (by rw [sub_self]; /-> ⊢ HasDerivAt ?m.1403 ?m.1404 0 -/ exact f.d d (update x d y))
    --> this : HasDerivAt (fun x_1 => ↑(vl f) (update x d y + (x_1 - y) • Pi.single d 1)) (↑((dr d) f) (update x d y)) y
    refine this.congr_of_eventuallyEq (.of_forall fun t => congrArg (vl f).f ?_)
    --> t : ℝ  ⊢ update x d t = update x d y + (t - y) • Pi.single d 1
    ext e; /-> e : Fin (2 + 1)  ⊢ update x d t e = (update x d y + (t - y) • Pi.single d 1) e -/ by_cases h : e = d <;> simp [h]
  have av d (F : C(V, ℝ)) : ∫ x, P d F x ∂Measure.pi μ = ∫ x, F x ∂Measure.pi μ := mul_left_cancel₀ (L0 d).ne' (by
    --> po : ∀ (d : Fin 3), N F✝ - N (P d F✝) ≤ k⁻¹ ^ 2 * ∫ (x : Fin 3 → ℝ), ↑((dr d) f) x ^ 2 ∂Measure.pi μ
    --> d : Fin 3
    --> ⊢ (b d - a d) * ∫ (x : Fin 3 → ℝ), (P d F) x ∂Measure.pi μ = (b d - a d) * ∫ (x : Fin 3 → ℝ), F x ∂Measure.pi μ
    rw [← L, ← (sl_int μ d F).2]; /-> ⊢ (μ d).real Set.univ * … = ∫ (x : Fin (2 + 1) → ℝ), sl (μ d) d (⇑F) x ∂Measure.pi μ -/ simp only [hP, integral_const_mul, L])
  have cs x : P 0 (P 1 (P 2 F)) x = P 0 (P 1 (P 2 F)) 0 := by
    have : x = update (update (update (0 : V) 2 (x 2)) 1 (x 1)) 0 (x 0) := by ext d; /-> d : Fin 3  ⊢ x d = update (update (update 0 2 (x 2)) 1 (x 1)) 0 (x 0) d -/ fin_cases d <;> simp
    rw [this, up, com 0 1 (by decide), up, com 0 2 (by decide), com 1 2 (by decide), up]
  have vo : (Measure.pi μ).real Set.univ = ∏ d, (b d - a d) := by simp only [← L, Measure.real, Measure.pi_univ, ENNReal.toReal_prod]
  have : N (P 0 (P 1 (P 2 F))) = (∫ x, F x ∂Measure.pi μ) ^ 2 / ∏ d, (b d - a d) := by
    rw [← av 2, ← av 1, ← av 0]; generalize P 0 (P 1 (P 2 F)) 0 = c at cs; simp only [N, cs, integral_const, vo, smul_eq_mul]
    --> c : ℝ;  cs : ∀ (x : V), (P 0 (P 1 (P 2 F))) x = c
    --> ⊢ (∏ d, (b d - a d)) * c ^ 2 = ((∏ d, (b d - a d)) * c) ^ 2 / ∏ d, (b d - a d)
    have : 0 < ∏ d, (b d - a d) := prod_pos fun d _ => L0 d
    field_simp
  change N F ≤ (∫ x, F x ∂Measure.pi μ) ^ 2 / _ + _
  --> ⊢ N F ≤ (∫ (x : Fin 3 → ℝ), F x ∂Measure.pi μ) ^ 2 / ∏ d, (b d - a d) + …
  rw [Fin.sum_univ_three]
  --> ⊢ N F ≤ … + k⁻¹ ^ 2 * (∫ (x : V), ↑((dr 0) f) x ^ 2 ∂Measure.pi μ + ∫ (x : V), ↑((dr 1) f) x ^ 2 ∂Measure.pi μ + ∫ (x : V), ↑((dr 2) f) x ^ 2 ∂Measure.pi μ)
  linarith [po 0, po 1, po 2, mo 0 1 (by decide) (P 2 F), mo 0 2 (by decide) F, mo 1 2 (by decide) F]

abbrev X := Fin 19 → V
def PauliX (ψ : X → ℝ) : Prop := ∀ i j : Fin 19, i ≠ j → (i.val < 10 ↔ j.val < 10) → ∀ x, ψ (x ∘ Equiv.swap i j) = -ψ x
def rho (x : V) : ℝ := ∏ d, exp (-π * x d ^ 2)
lemma rhoI : HasI volume rho 1 := (HasI.prod fun _ : Fin 3 => (integrable_exp_neg_mul_sq pi_pos).hi).cg (fun _ => rfl) (by
  --> ⊢ ∏ i, ∫ (x : ℝ), rexp (-π * x ^ 2) = 1
  simp only [integral_gaussian]; /-> ⊢ ∏ x, √(π / π) = 1 -/ simp)
lemma rho_nn (x) : 0 ≤ rho x := by unfold rho; positivity
lemma sliceX (i : Fin 19) {F : X → ℝ} {v} (b : HasI volume F v) : HasI volume (fun x => rho (x i) * ∫ y, F (update x i y)) v :=
  (sliceI (fun _ => volume) i rhoI b).cg (fun _ => rfl) (one_mul v)
def pd (i : Fin 19) (d : Fin 3) (ψ : X → ℝ) (x : X) : ℝ := fderiv ℝ ψ x (Pi.single i (Pi.single d 1))
structure St (ψ : X → ℝ) : Prop where
  s : ContDiff ℝ (⊤ : ℕ∞) ψ
  c : HasCompactSupport ψ
  p : PauliX ψ
lemma pd_ld {ψ : X → ℝ} (s : ContDiff ℝ (⊤ : ℕ∞) ψ) (i d x) : HasLineDerivAt ℝ ψ (pd i d ψ x) x (Pi.single i (Pi.single d 1)) :=
  (s.differentiable (by simp) x).hasFDerivAt.hasLineDerivAt _
lemma pd_ni {ψ : X → ℝ} (s : ContDiff ℝ (⊤ : ℕ∞) ψ) (c : HasCompactSupport ψ) (i d) : Ni (pd i d ψ) :=
  Ni.cs ((s.continuous_fderiv (by simp)).clm_apply continuous_const) (c.fderiv_apply ℝ _)
lemma St.n {ψ} (h : St ψ) : Ni ψ := Ni.cs h.s.continuous h.c
end
end
section
open MeasureTheory Real Finset Function
open Numerics (erf psd)
noncomputable section
namespace MB
variable (ν : Measure V) [CM ν]
abbrev CX := C(X, ℝ)
abbrev pm : Measure X := Measure.pi fun _ => ν
def B : LinearMap.BilinForm ℝ CX := LinearMap.mk₂ ℝ (fun f g : CX => ∫ x, f x * g x ∂pm ν)
  (fun f g h => (ci _ _).un ((ci _ _).add (ci _ _)) fun x => by simp; /-> ⊢ (f x + g x) * h x = f x * h x + g x * h x -/ ring)
  (fun f g h => (ci _ _).un ((ci _ _).mul _) fun x => by simp; /-> ⊢ f * g x * h x = f * (g x * h x) -/ ring)
  (fun f g h => (ci _ _).un ((ci _ _).add (ci _ _)) fun x => by simp; /-> ⊢ f x * (g x + h x) = f x * g x + f x * h x -/ ring)
  (fun f g h => (ci _ _).un ((ci _ _).mul _) fun x => by simp; /-> ⊢ g x * (f * h x) = f * (g x * h x) -/ ring)
lemma BI (f g : CX) : HasI (pm ν) (fun x => f x * g x) (B ν f g) := ci _ _
lemma Bs (f g) : B ν f g = B ν g f := (BI ..).un (BI ..) fun _ => mul_comm _ _
lemma B0 (f) : 0 ≤ B ν f f := (BI ..).nn fun _ => mul_self_nonneg _
lemma Bsl (i) (f g : CX) : HasI (pm ν) (fun x => ∫ y, f (update x i y) * g (update x i y) ∂ν) (ν.real .univ * B ν f g) :=
  sl_int (fun _ => ν) i fun x => f x * g x
attribute [irreducible] B
def P (i j : Fin 19) (f : CX) : CX := ⟨fun x => f (x ∘ Equiv.swap i j), by fun_prop⟩
lemma Pa (i j f x) : P i j f x = f (x ∘ Equiv.swap i j) := rfl
lemma PP (i j f) : P i j (P i j f) = f := by ext x; /-> x : X  ⊢ (P i j (P i j f)) x = f x -/ simp [Pa, comp_def]
lemma BP (i j f g) : B ν (P i j f) (P i j g) = B ν f g := by
  rw [← (BI ..).2, ← (BI ..).2]
  --> ⊢ ∫ (x : X), (P i j f) x * (P i j g) x ∂pm ν = ∫ (x : X), f x * g x ∂pm ν
  exact ((measurePreserving_piCongrLeft (fun _ => ν) (Equiv.swap i j)).symm).integral_comp' fun x => f x * g x
lemma spin1 (J : Finset (Fin 19)) (i) (hi : i ∉ J) (f : CX) (h : ∀ j ∈ J, ∀ k ∈ J, j ≠ k → P j k f = -f) :
    0 ≤ B ν f f - ∑ j ∈ J, B ν f (P i j f) := by
  have e j (hj : j ∈ J) k (hk : k ∈ J) : B ν (P i j f) (P i k f) = (if j = k then B ν f f + B ν f (P i j f) else 0) - B ν f (P i j f) := by
    split_ifs with e
    --> e : j = k  ⊢ ((B ν) (P i j f)) (P i k f) = ((B ν) f) f + ((B ν) f) (P i j f) - ((B ν) f) (P i j f)
    · subst e; /-> hk : j ∈ J  ⊢ ((B ν) (P i j f)) (P i j f) = ((B ν) f) f + ((B ν) f) (P i j f) - ((B ν) f) (P i j f) -/ simp [BP]
    --> e : ¬j = k  ⊢ ((B ν) (P i j f)) (P i k f) = 0 - ((B ν) f) (P i j f)
    have a : i ≠ j := fun e => hi (e ▸ hj)
    have b : i ≠ k := fun e => hi (e ▸ hk)
    have : P i j (P i k f) = P j k (P i j f) := by
      ext x; simp only [Pa]; congr 1; funext l; simp only [comp]; congr 1; simp only [Equiv.swap_apply_def]; /-> x : X;  l : Fin 19  ⊢ (if (if l = i then k else if l = k then i else l) = i then j else if (if l = i then k else if l = k then i else l) = j then i else if l = i then k else if l = k then i else l) = if (if l = i then j else if l = j then i else l) = j then k else if (if l = i then j else if l = j then i else l) = k then j else if l = i then j else if l = j then i else l -/ grind
    rw [← BP ν i j, PP, this, ← BP ν j k, PP, h j hj k hk e]; /-> ⊢ ((B ν) (-f)) (P i j f) = 0 - ((B ν) f) (P i j f) -/ simp
  have k : B ν (∑ j ∈ J, P i j f) (∑ j ∈ J, P i j f) = ∑ j ∈ J, (B ν f f + (1 - #J) * B ν f (P i j f)) := by
    rw [LinearMap.BilinForm.sum_left]; scg j hj; rw [map_sum, sum_congr rfl (e j hj)]; simp [hj]; /-> j : Fin 19;  hj : j ∈ J  ⊢ ((B ν) f) f + ((B ν) f) (P i j f) - ↑(#J) * ((B ν) f) (P i j f) = ((B ν) f) f + (1 - ↑(#J)) * ((B ν) f) (P i j f) -/ ring
  have := B0 ν (f - ∑ j ∈ J, P i j f)
  --> this : 0 ≤ ((B ν) (f - ∑ j ∈ J, P i j f)) (f - ∑ j ∈ J, P i j f)
  simp only [map_sub, LinearMap.sub_apply, k, Bs ν (∑ j ∈ J, P i j f) f] at this
  --> this : 0 ≤ ((B ν) f) f - ((B ν) f) (∑ j ∈ J, P i j f) - (((B ν) f) (∑ j ∈ J, P i j f) - ∑ j ∈ J, (((B ν) f) f + (1 - ↑(#J)) * ((B ν) f) (P i j f)))
  simp only [map_sum, sum_add_distrib, ← mul_sum, sum_const, nsmul_eq_mul] at this
  --> this : 0 ≤ ((B ν) f) f - ∑ x ∈ J, ((B ν) f) (P i x f) - (∑ x ∈ J, ((B ν) f) (P i x f) - (↑(#J) * ((B ν) f) f + (1 - ↑(#J)) * ∑ x ∈ J, ((B ν) f) (P i x f)))
  exact nonneg_of_mul_nonneg_right (a := 1 + (#J : ℝ)) (by linarith) (by positivity)
def m (i : Fin 19) (a : C(V, ℝ)) (f : CX) : CX := ⟨sl ν i fun x => a (x i) * f x, by fun_prop⟩
lemma ma (i a f x) : m ν i a f x = ∫ y, a y * f (update x i y) ∂ν := by simp [m, sl]
lemma mu (i a f x y) : m ν i a f (update x i y) = m ν i a f x := by simp [ma]
def k (i : Fin 19) (a : C(V, ℝ)) (f : CX) : CX := ⟨fun x => a (x i) * f x, by fun_prop⟩
lemma ka (i a f x) : k i a f x = a (x i) * f x := rfl
lemma adj (i a b f g) : ν.real .univ * B ν (k i a (m ν i b f)) g = B ν (m ν i b f) (m ν i a g) :=
  (Bsl ν i _ _).un (BI ..) fun x => by
    --> ⊢ ∫ (y : V), (k i a (m ν i b f)) (update x i y) * g (update x i y) ∂ν = (m ν i b f) x * (m ν i a g) x
    simp only [ka, mu, update_self]; rw [ma ν i a, ← integral_const_mul]; congr 1; ext y; /-> y : V  ⊢ a y * (m ν i b f) x * g (update x i y) = (m ν i b f) x * (a y * g (update x i y)) -/ ring
lemma mk {i j} (h : i ≠ j) (a b f) : m ν i a (k j b f) = k j b (m ν i a f) := by
  ext x; simp only [ka, ma, update_of_ne h.symm, ← integral_const_mul]; congr 1; ext y; /-> x : X;  y : V  ⊢ a y * (b (x j) * f (update x i y)) = b (x j) * (a y * f (update x i y)) -/ ring
lemma mm {i j} (h : i ≠ j) (a b f) : m ν i a (m ν j b f) = m ν j b (m ν i a f) := by
  ext x; have := congrFun (sl_comm ν ν h (F := fun x => a (x i) * (b (x j) * f x)) (by fun_prop)) x
  --> x : X
  --> this : sl ν i (sl ν j fun x => a (x i) * (b (x j) * f x)) x = sl ν j (sl ν i fun x => a (x i) * (b (x j) * f x)) x
  --> ⊢ (m ν i a (m ν j b f)) x = (m ν j b (m ν i a f)) x
  simp only [sl, update_self, update_of_ne h, update_of_ne h.symm] at this
  --> this : ∫ (y : V), ∫ (y_1 : V), a y * (b y_1 * f (update (update x i y) j y_1)) ∂ν ∂ν = ∫ (y : V), ∫ (y_1 : V), a y_1 * (b y * f (update (update x j y) i y_1)) ∂ν ∂ν
  simp only [ma, ← integral_const_mul]; rw [this]; /-> ⊢ ∫ (y : V), ∫ (y_1 : V), a y_1 * (b y * f (update (update x j y) i y_1)) ∂ν ∂ν = ∫ (y : V), ∫ (a_1 : V), b y * (a a_1 * f (update (update x j y) i a_1)) ∂ν ∂ν -/ simp only [mul_left_comm]
lemma two {i j} (h : i ≠ j) (p q r s f g) :
    ν.real .univ ^ 2 * B ν (k i p (m ν i q f)) (k j r (m ν j s g)) = B ν (m ν i q (m ν j r f)) (m ν i p (m ν j s g)) := by
  rw [pow_two, mul_assoc, adj, mk ν h, mm ν h, Bs, adj, Bs, mm ν h]
lemma Pm (i j l a f) : P i j (m ν l a f) = m ν (Equiv.swap i j l) a (P i j f) := by
  ext x; /-> x : X  ⊢ (P i j (m ν l a f)) x = (m ν ((Equiv.swap i j) l) a (P i j f)) x -/ simp [Pa, ma, update_comp_equiv]
lemma Pk (i j l a f) : P i j (k l a f) = k (Equiv.swap i j l) a (P i j f) := rfl
lemma Psum {ι : Type} [Fintype ι] (i j) (c : ι → ℝ) (f : ι → CX) : P i j (∑ a, c a • f a) = ∑ a, c a • P i j (f a) := by ext x; /-> x : X  ⊢ (P i j (∑ a, c a • f a)) x = (∑ a, c a • P i j (f a)) x -/ simp [Pa]

variable {ι : Type} [Fintype ι] [DecidableEq ι]
def q2 (M : ι × ι → ι × ι → ℝ) (f : ι × ι → ℝ) : ℝ := ∑ α, ∑ β, f α * M α β * f β
structure Rep (γ : ι → ι → ℝ) (Γ : ι → ι → ι → ι → ℝ) : Prop where
  y : ∀ p q r s, Γ p q r s = Γ q p s r
  s : ∀ f (c : ℝ), 0 ≤ q2 (fun α β => if α.1 = β.1 then γ α.2 β.2 else 0) f + q2 (fun α β => Γ α.2 β.1 α.1 β.2) f + 2 * c * ∑ α, f α * γ α.1 α.2 + c ^ 2
  t : ∀ f, 0 ≤ 3 * q2 (fun α β => if α.1 = β.1 then γ α.2 β.2 else 0) f - q2 (fun α β => Γ α.2 β.1 α.1 β.2) f - 2 * q2 (fun α β => Γ α.2 β.1 β.2 α.1) f
  n : ∑ p, ∑ q, Γ p q p q ≤ 342
lemma q2_sum {κ : Type} (s : Finset κ) (M : κ → ι × ι → ι × ι → ℝ) (f) : q2 (fun α β => ∑ i ∈ s, M i α β) f = ∑ i ∈ s, q2 (M i) f := by
  simp only [q2, mul_sum, sum_mul]; rw [sum_comm (s := s)]; scg a ha; /-> a : ι × ι;  ha : a ∈ univ  ⊢ ∑ x, ∑ i ∈ s, f a * M i a x * f x = ∑ x ∈ s, ∑ β, f a * M x a β * f β -/ exact sum_comm
def g1 (a : ι → C(V, ℝ)) (ψ : CX) (i : Fin 19) (p q : ι) : ℝ := B ν (m ν i (a p) ψ) (m ν i (a q) ψ) / ν.real .univ
def g2 (a : ι → C(V, ℝ)) (ψ : CX) (i j : Fin 19) (p q r s : ι) : ℝ := B ν (m ν i (a p) (m ν j (a q) ψ)) (m ν i (a r) (m ν j (a s) ψ)) / ν.real .univ ^ 2
theorem rep (v0 : 0 < ν.real .univ) (a : ι → C(V, ℝ)) (gr : ∀ c : ι → ℝ, ∫ y, (∑ p, c p * a p y) ^ 2 ∂ν ≤ ∑ p, c p ^ 2)
    (ψ : CX) (pa : PauliX ψ) (no : B ν ψ ψ = 1) :
    Rep (fun p q => ∑ i, g1 ν a ψ i p q) fun p q r s => ∑ i, ∑ j ∈ univ.erase i, g2 ν a ψ i j p q r s := by
  obtain ⟨F, hF⟩ : ∃ F : (ι × ι → ℝ) → Fin 19 → CX, ∀ f i, F f i = ∑ α, f α • k i (a α.1) (m ν i (a α.2) ψ) := ⟨_, fun _ _ => rfl⟩
  have e0 f i : B ν (F f i) ψ = ∑ α, f α * g1 ν a ψ i α.1 α.2 := by
    rw [hF, LinearMap.BilinForm.sum_left]; scg x hx; rw [g1, Bs ν (m ..), ← adj]; /-> x : ι × ι;  hx : x ∈ univ  ⊢ ((B ν) (f x • k i (a x.1) (m ν i (a x.2) ψ))) ψ = f x * (ν.real Set.univ * ((B ν) (k i (a x.1) (m ν i (a x.2) ψ))) ψ / ν.real Set.univ) -/ simp [v0.ne']
  have e1 f i : B ν (F f i) (F f i) ≤ q2 (fun α β => if α.1 = β.1 then g1 ν a ψ i α.2 β.2 else 0) f := by
    have : ν.real .univ * B ν (F f i) (F f i) ≤ ∑ p, B ν (∑ q, f (p, q) • m ν i (a q) ψ) (∑ q, f (p, q) • m ν i (a q) ψ) := by
      refine (Bsl ν i _ _).le (HasI.sum _ fun p _ => BI ..) fun x => ?_
      --> x : X
      --> ⊢ ∫ (y : V), (F f i) (update x i y) * (F f i) (update x i y) ∂ν ≤ ∑ i_1, (∑ q, f (i_1, q) • m ν i (a q) ψ) x * (∑ q, f (i_1, q) • m ν i (a q) ψ) x
      simp only [← pow_two]; refine le_of_eq_of_le ?_ (gr _); congr 1; ext y; congr 1
      --> y : V  ⊢ (F f i) (update x i y) = ∑ p, (∑ q, f (p, q) • m ν i (a q) ψ) x * (a p) y
      simp only [hF, ContinuousMap.sum_apply, ContinuousMap.smul_apply, ka, mu, update_self, Fintype.sum_prod_type, smul_eq_mul, sum_mul]; /-> ⊢ ∑ x_1, ∑ x_2, f (x_1, x_2) * ((a x_1) y * (m ν i (a x_2) ψ) x) = ∑ x_1, ∑ i_1, f (x_1, i_1) * (m ν i (a i_1) ψ) x * (a x_1) y -/ sr
    refine ((le_div_iff₀' v0).2 this).trans_eq ?_
    --> ⊢ (∑ p, ((B ν) (∑ q, f (p, q) • m ν i (a q) ψ)) (∑ q, f (p, q) • m ν i (a q) ψ)) / ν.real Set.univ = …
    simp only [bil_sum, q2, Fintype.sum_prod_type, mul_ite, ite_mul, mul_zero, zero_mul, sum_ite_irrel, sum_const_zero, sum_ite_eq, mem_univ, if_true, sum_div, g1]; /-> ⊢ ∑ x, ∑ x_1, ∑ i_1, f (x, x_1) * ((B ν) (m ν i (a x_1) ψ)) (m ν i (a i_1) ψ) * f (x, i_1) / ν.real Set.univ = ∑ x, ∑ x_1, ∑ x_2, f (x, x_1) * (((B ν) (m ν i (a x_1) ψ)) (m ν i (a x_2) ψ) / ν.real Set.univ) * f (x, x_2) -/ sr
  have e2 f i j (h : j ∈ univ.erase i) : q2 (fun α β => g2 ν a ψ i j α.2 β.1 α.1 β.2) f = B ν (F f i) (F f j) := by
    simp only [hF, bil_sum, q2, g2, ← two ν (ne_of_mem_erase h).symm, mul_div_cancel_left₀ _ (pow_pos v0 2).ne']
  have e3 f i j (h : j ∈ univ.erase i) : q2 (fun α β => g2 ν a ψ i j α.2 β.1 β.2 α.1) f = B ν (F f i) (P i j (F f i)) := by
    have h := (ne_of_mem_erase h).symm
    --> h : i ≠ j
    have z p s : m ν i s (m ν j p ψ) = m ν i p (m ν j s (P i j ψ)) := by
      rw [mm ν h p]; ext x; simp only [ma, Pa]; congr! 7 with y z; funext l
      --> x : X;  y z : V;  l : Fin 19
      --> ⊢ update (update x i y) j z l = (update (update x j y) i z ∘ ⇑(Equiv.swap i j)) l
      simp only [comp, update_apply, Equiv.swap_apply_def]; /-> ⊢ (if l = j then z else if l = i then y else x l) = if (if l = i then j else if l = j then i else l) = i then z else if (if l = i then j else if l = j then i else l) = j then y else x (if l = i then j else if l = j then i else l) -/ grind
    simp only [hF, Psum, Pk, Pm, Equiv.swap_apply_left, bil_sum, q2, g2]; scg x hx; scg y hy
    --> x : ι × ι;  hx : x ∈ univ;  y : ι × ι;  hy : y ∈ univ
    --> ⊢ f x * (((B ν) (m ν i (a x.2) (m ν j (a y.1) ψ))) (m ν i (a y.2) (m ν j (a x.1) ψ)) / ν.real Set.univ ^ 2) * f y = f x * ((B ν) (k i (a x.1) (m ν i (a x.2) ψ))) (k j (a y.1) (m ν j (a y.2) (P i j ψ))) * f y
    rw [z (a x.1), ← two ν h, mul_div_cancel_left₀ _ (pow_pos v0 2).ne']
  have an f i j l (h : i ≠ j) (s : i.val < 10 ↔ j.val < 10) : P i j (F f l) = -F f (Equiv.swap i j l) := by
    have : P i j ψ = -ψ := by ext x; /-> x : X  ⊢ (P i j ψ) x = (-ψ) x -/ exact pa i j h s x
    simp only [hF, Psum, Pk, Pm, this]; ext x; /-> x : X  ⊢ (∑ x, f x • k ((Equiv.swap i j) l) (a x.1) (m ν ((Equiv.swap i j) l) (a x.2) (-ψ))) x = (-∑ α, f α • k ((Equiv.swap i j) l) (a α.1) (m ν ((Equiv.swap i j) l) (a α.2) ψ)) x -/ simp [ka, ma, integral_neg]
  have E1 f : ∑ i, B ν (F f i) (F f i) ≤ q2 (fun α β => if α.1 = β.1 then ∑ i, g1 ν a ψ i α.2 β.2 else 0) f := by
    refine (sum_le_sum fun i _ => e1 f i).trans_eq ?_; rw [← q2_sum]; /-> ⊢ q2 (fun α β => ∑ i, if α.1 = β.1 then g1 ν a ψ i α.2 β.2 else 0) f = … -/ simp only [sum_ite_irrel, sum_const_zero]
  have E2 f : q2 (fun α β => ∑ i, ∑ j ∈ univ.erase i, g2 ν a ψ i j α.2 β.1 α.1 β.2) f = ∑ i, ∑ j ∈ univ.erase i, B ν (F f i) (F f j) := by
    simp only [q2_sum]; scg i hi; /-> i : Fin 19;  hi : i ∈ univ  ⊢ ∑ i_1 ∈ univ.erase i, q2 (fun α β => g2 ν a ψ i i_1 α.2 β.1 α.1 β.2) f = … -/ exact sum_congr rfl (e2 f i)
  have E3 f : q2 (fun α β => ∑ i, ∑ j ∈ univ.erase i, g2 ν a ψ i j α.2 β.1 β.2 α.1) f = ∑ i, ∑ j ∈ univ.erase i, B ν (F f i) (P i j (F f i)) := by
    simp only [q2_sum]; scg i hi; /-> i : Fin 19;  hi : i ∈ univ  ⊢ ∑ i_1 ∈ univ.erase i, q2 (fun α β => g2 ν a ψ i i_1 α.2 β.1 β.2 α.1) f = … -/ exact sum_congr rfl (e3 f i)
  refine ⟨fun p q r s => ?_, fun f c => ?_, fun f => ?_, ?_⟩
  --> p q r s : ι
  --> ⊢ ∑ i, ∑ j ∈ univ.erase i, g2 ν a ψ i j p q r s = ∑ i, ∑ j ∈ univ.erase i, g2 ν a ψ i j q p s r
  · rw [sum_comm' (t' := univ) (s' := fun j => univ.erase j) (by simp [eq_comm])]; scg i hi; scg j hj
    --> i : Fin 19;  hi : i ∈ univ;  j : Fin 19;  hj : j ∈ univ.erase i
    --> ⊢ g2 ν a ψ j i p q r s = g2 ν a ψ i j q p s r
    simp only [g2, mm ν (ne_of_mem_erase hj)]
  --> f : ι × ι → ℝ;  c : ℝ
  --> ⊢ 0 ≤ q2 (fun α β => if α.1 = β.1 then ∑ i, g1 ν a ψ i α.2 β.2 else 0) f + q2 (fun α β => ∑ i, ∑ j ∈ univ.erase i, g2 ν a ψ i j α.2 β.1 α.1 β.2) f + 2 * c * ∑ α, f α * ∑ i, g1 ν a ψ i α.1 α.2 + c ^ 2
  · have h := B0 ν (∑ i, F f i + c • ψ)
    --> h : 0 ≤ ((B ν) (∑ i, F f i + c • ψ)) (∑ i, F f i + c • ψ)
    have h1 : B ν (∑ i, F f i) ψ = ∑ α, f α * ∑ i, g1 ν a ψ i α.1 α.2 := by simp only [LinearMap.BilinForm.sum_left, e0, mul_sum]; /-> ⊢ ∑ x, ∑ α, f α * g1 ν a ψ x α.1 α.2 = ∑ x, ∑ i, f x * g1 ν a ψ i x.1 x.2 -/ exact sum_comm
    have h2 : B ν (∑ i, F f i) (∑ i, F f i) = ∑ i, B ν (F f i) (F f i) + ∑ i, ∑ j ∈ univ.erase i, B ν (F f i) (F f j) := by
      rw [LinearMap.BilinForm.sum_left]; /-> ⊢ ∑ i, ((B ν) (F f i)) (∑ i, F f i) = … -/ simp
    simp only [map_add, LinearMap.add_apply, map_smul, LinearMap.smul_apply, no, Bs ν ψ (∑ i, F f i), h1, h2, smul_eq_mul] at h
    --> h : 0 ≤ ∑ i, ((B ν) (F f i)) (F f i) + ∑ i, ∑ j ∈ univ.erase i, ((B ν) (F f i)) (F f j) + c * ∑ α, f α * ∑ i, g1 ν a ψ i α.1 α.2 + c * (∑ α, f α * ∑ i, g1 ν a ψ i α.1 α.2 + c * 1)
    rw [E2]; /-> ⊢ 0 ≤ … + ∑ i, ∑ j ∈ univ.erase i, ((B ν) (F f i)) (F f j) + … + c ^ 2 -/ linarith [E1 f]
  --> f : ι × ι → ℝ
  --> ⊢ 0 ≤ 3 * q2 (fun α β => if α.1 = β.1 then ∑ i, g1 ν a ψ i α.2 β.2 else 0) f - q2 (fun α β => ∑ i, ∑ j ∈ univ.erase i, g2 ν a ψ i j α.2 β.1 α.1 β.2) f - 2 * q2 (fun α β => ∑ i, ∑ j ∈ univ.erase i, g2 ν a ψ i j α.2 β.1 β.2 α.1) f
  · let s (i : Fin 19) : ℝ := if i.val < 10 then 1 else -1
    have h := B0 ν (∑ i, s i • F f i)
    --> h : 0 ≤ ((B ν) (∑ i, s i • F f i)) (∑ i, s i • F f i)
    rw [bil_sum] at h
    --> h : 0 ≤ ∑ i, ∑ j, s i * ((B ν) (F f i)) (F f j) * s j
    have : ∀ i, ∑ j, s i * B ν (F f i) (F f j) * s j ≤ 3 * B ν (F f i) (F f i) - ∑ j ∈ univ.erase i, B ν (F f i) (F f j) - 2 * ∑ j ∈ univ.erase i, B ν (F f i) (P i j (F f i)) := by
      intro i
      --> i : Fin 19
      have h := spin1 ν ((univ.erase i).filter fun j => ¬(i.val < 10 ↔ j.val < 10)) i (by simp) (F f i) fun j hj l hl e => by
        --> j : Fin 19;  hj : j ∈ {j ∈ univ.erase i | ¬(↑i < 10 ↔ ↑j < 10)};  l : Fin 19
        --> hl : l ∈ {j ∈ univ.erase i | ¬(↑i < 10 ↔ ↑j < 10)};  e : j ≠ l  ⊢ P j l (F f i) = -F f i
        simp only [mem_filter, mem_erase] at hj hl
        --> hj : (j ≠ i ∧ j ∈ univ) ∧ ¬(↑i < 10 ↔ ↑j < 10);  hl : (l ≠ i ∧ l ∈ univ) ∧ ¬(↑i < 10 ↔ ↑l < 10)
        rw [an f j l i e (by tauto), Equiv.swap_apply_of_ne_of_ne hj.1.1.symm hl.1.1.symm]
      --> h : 0 ≤ ((B ν) (F f i)) (F f i) - ∑ j ∈ univ.erase i with ¬(↑i < 10 ↔ ↑j < 10), ((B ν) (F f i)) (P i j (F f i))
      have e : ∑ j ∈ univ.erase i, (s i * B ν (F f i) (F f j) * s j + B ν (F f i) (F f j) + 2 * B ν (F f i) (P i j (F f i))) =
          ∑ j ∈ univ.erase i, 2 * (if ¬(i.val < 10 ↔ j.val < 10) then B ν (F f i) (P i j (F f i)) else 0) := by
        scg j hj; have := an f i j i (ne_of_mem_erase hj).symm
        --> j : Fin 19;  hj : j ∈ univ.erase i
        --> this : (↑i < 10 ↔ ↑j < 10) → P i j (F f i) = -F f ((Equiv.swap i j) i)
        --> ⊢ … + 2 * ((B ν) (F f i)) (P i j (F f i)) = …
        by_cases a : i.val < 10 <;> by_cases b : j.val < 10 <;> simp [s, a, b, this] <;> ring
      rw [sum_filter] at h; simp only [sum_add_distrib, ← mul_sum] at e
      --> h : 0 ≤ ((B ν) (F f i)) (F f i) - ∑ a ∈ univ.erase i, if ¬(↑i < 10 ↔ ↑a < 10) then ((B ν) (F f i)) (P i a (F f i)) else 0
      --> e : ∑ x ∈ univ.erase i, s i * ((B ν) (F f i)) (F f x) * s x + ∑ x ∈ univ.erase i, ((B ν) (F f i)) (F f x) + 2 * ∑ i_1 ∈ univ.erase i, ((B ν) (F f i)) (P i i_1 (F f i)) = 2 * ∑ i_1 ∈ univ.erase i, if ¬(↑i < 10 ↔ ↑i_1 < 10) then ((B ν) (F f i)) (P i i_1 (F f i)) else 0
      have : s i * B ν (F f i) (F f i) * s i = B ν (F f i) (F f i) := by simp only [s]; /-> ⊢ ((if ↑i < 10 then 1 else -1) * ((B ν) (F f i)) (F f i) * if ↑i < 10 then 1 else -1) = ((B ν) (F f i)) (F f i) -/ split_ifs <;> ring
      rw [← add_sum_erase _ _ (mem_univ i)]; /-> ⊢ s i * ((B ν) (F f i)) (F f i) * s i + ∑ x ∈ univ.erase i, s i * ((B ν) (F f i)) (F f x) * s x ≤ … -/ linarith
    have := h.trans (sum_le_sum fun i _ => this i)
    --> this : 0 ≤ ∑ i, (… - …)
    simp only [sum_sub_distrib, ← mul_sum] at this
    --> this : 0 ≤ 3 * ∑ i, ((B ν) (F f i)) (F f i) - ∑ x, ∑ j ∈ univ.erase x, ((B ν) (F f x)) (F f j) - 2 * ∑ i, …
    rw [E2, E3]; /-> ⊢ 0 ≤ … - ∑ i, ∑ j ∈ univ.erase i, ((B ν) (F f i)) (F f j) - 2 * ∑ i, ∑ j ∈ univ.erase i, ((B ν) (F f i)) (P i j (F f i)) -/ linarith [E1 f]
  --> ⊢ ∑ p, ∑ q, ∑ i, ∑ j ∈ univ.erase i, g2 ν a ψ i j p q p q ≤ 342
  · let f (α : ι × ι) : ℝ := if α.1 = α.2 then 1 else 0
    have h1 i : B ν (F f i) (F f i) ≤ 1 := by
      have h := B0 ν (F f i - ψ)
      --> h : 0 ≤ ((B ν) (F f i - ψ)) (F f i - ψ)
      simp only [map_sub, LinearMap.sub_apply, no, Bs ν ψ (F f i)] at h
      --> h : 0 ≤ ((B ν) (F f i)) (F f i) - ((B ν) (F f i)) ψ - (((B ν) (F f i)) ψ - 1)
      have : B ν (F f i) (F f i) ≤ B ν (F f i) ψ := (e1 f i).trans_eq (by rw [e0]; /-> ⊢ q2 (fun α β => if α.1 = β.1 then g1 ν a ψ i α.2 β.2 else 0) f = ∑ α, f α * g1 ν a ψ i α.1 α.2 -/ simp [q2, f, Fintype.sum_prod_type])
      linarith
    have h2 i j (h : j ∈ univ.erase i) : B ν (F f i) (F f j) ≤ 1 := by
      have h := B0 ν (F f i - F f j)
      --> h : 0 ≤ ((B ν) (F f i - F f j)) (F f i - F f j)
      simp only [map_sub, LinearMap.sub_apply, Bs ν (F f j) (F f i)] at h; /-> h : 0 ≤ ((B ν) (F f i)) (F f i) - ((B ν) (F f i)) (F f j) - (((B ν) (F f i)) (F f j) - ((B ν) (F f j)) (F f j)) -/ linarith [h1 i, h1 j]
    refine le_of_eq_of_le (.trans ?_ (E2 f)) ((sum_le_sum fun i _ => sum_le_sum (h2 i)).trans_eq (by simp; /-> ⊢ 19 * 18 = 342 -/ norm_num))
    --> ⊢ … = q2 (fun α β => ∑ i, ∑ j ∈ univ.erase i, g2 ν a ψ i j α.2 β.1 α.1 β.2) f
    simp [q2, f, Fintype.sum_prod_type, -sum_erase_eq_sub]

lemma cs_up {F : X → ℝ} (c : HasCompactSupport F) (i x) : HasCompactSupport fun y => F (update x i y) :=
  c.comp_isClosedEmbedding (isClosedEmbedding_update x i)
theorem main (a : ι → LS) (gr : ∀ c : ι → ℝ, ip 1 (∑ p, c p • a p) (∑ p, c p • a p) ≤ ∑ p, c p ^ 2) {ψ} (h : St ψ) (no : ∫ x, ψ x ^ 2 = 1) :
    ∃ γ Γ, Rep γ Γ ∧ (∀ p q, HasI volume (fun x => ∑ i, rho (x i) * ((∫ y, a p y * ψ (update x i y)) * ∫ y, a q y * ψ (update x i y))) (γ p q)) ∧
      ∀ (O : ι × ι → ι × ι → ℝ) (U : V × V → ℝ), Continuous U → (∀ f : V × V → ℝ, Ni f → q2 O (fun α => ∫ z, a α.1 z.1 * a α.2 z.2 * f z) ≤ ∫ z, U z * f z ^ 2) →
        ∑ α, ∑ β, O α β * Γ α.1 α.2 β.1 β.2 ≤ ∑ i, ∑ j ∈ univ.erase i, ∫ x, U (x i, x j) * ψ x ^ 2 := by
  obtain ⟨R, R0, hR⟩ := h.c.exists_pos_le_norm
  --> R : ℝ;  R0 : 0 < R;  hR : ∀ (x : X), R ≤ ‖x‖ → ψ x = 0
  let ν : Measure V := volume.restrict (Metric.closedBall 0 R)
  have cm : CM ν := CM.of _ (isCompact_closedBall 0 R) le_rfl
  have v0 : 0 < ν.real .univ := ENNReal.toReal_pos (by rw [Measure.restrict_apply_univ]; exact (Metric.measure_closedBall_pos _ _ R0).ne') (measure_ne_top _ _)
  have z (x : X) i (k : x i ∉ Metric.closedBall 0 R) : ψ x = 0 := hR x (by simp at k; /-> x : X;  i : Fin 19;  k : R < ‖x i‖  ⊢ R ≤ ‖x‖ -/ linarith [norm_le_pi_norm x i])
  have t1 (F : V → ℝ) (k : ∀ y ∉ Metric.closedBall 0 R, F y = 0) : ∫ y, F y ∂ν = ∫ y, F y := setIntegral_eq_integral_of_forall_compl_eq_zero k
  have tX (F : X → ℝ) (k : ∀ x, ψ x = 0 → F x = 0) : ∫ x, F x ∂pm ν = ∫ x, F x := by
    rw [pm, ← Measure.restrict_pi_pi]
    --> ⊢ (∫ (x : X) in Set.univ.pi fun i => Metric.closedBall 0 R, F x ∂Measure.pi fun x => volume) = ∫ (x : X), F x
    refine setIntegral_eq_integral_of_forall_compl_eq_zero fun x hx => k x ?_
    --> x : X;  hx : x ∉ Set.univ.pi fun i => Metric.closedBall 0 R  ⊢ ψ x = 0
    rw [Set.mem_univ_pi, not_forall] at hx; /-> hx : ∃ x_1, x x_1 ∉ Metric.closedBall 0 R -/ exact hx.elim (z x)
  have cψ := h.s.continuous
  --> cψ : Continuous ψ
  let A p : C(V, ℝ) := ⟨a p, (a p).n.1.1⟩
  let Ψ : CX := ⟨ψ, cψ⟩
  have m1 i p x : m ν i (A p) Ψ x = ∫ y, a p y * ψ (update x i y) := by
    rw [ma]; /-> ⊢ ∫ (y : V), (A p) y * Ψ (update x i y) ∂ν = ∫ (y : V), ↑(a p) y * ψ (update x i y) -/ exact t1 _ fun y hy => mul_eq_zero_of_right _ (z _ i (by rwa [update_self]))
  refine ⟨_, _, rep ν v0 A (fun c => ?_) Ψ h.p ?_, fun p q => HasI.sum _ fun i _ => ?_, fun O U cU hO => ?_⟩
  --> c : ι → ℝ  ⊢ ∫ (y : V), (∑ p, c p * (A p) y) ^ 2 ∂ν ≤ ∑ p, c p ^ 2
  · have := ip1 (∑ p, c p • a p) (∑ p, c p • a p)
    --> this : HasI volume (fun x => ↑(∑ p, c p • a p) x * ↑(∑ p, c p • a p) x) (((ip 1) (∑ p, c p • a p)) (∑ p, c p • a p))
    simp only [LS.sum_a, LS.smul_a, ← pow_two] at this
    --> this : HasI volume (fun x => (∑ i, c i * ↑(a i) x) ^ 2) (((ip 1) (∑ p, c p • a p)) (∑ p, c p • a p))
    exact (setIntegral_le_integral this.1 (ae_of_all _ fun _ => sq_nonneg _)).trans (this.2.trans_le (gr c))
  --> ⊢ ((B ν) Ψ) Ψ = 1
  · rw [← (BI ..).2, ← no, ← tX _ fun x k => by simp [k]]; simp only [pow_two]; /-> ⊢ ∫ (x : X), Ψ x * Ψ x ∂pm ν = ∫ (x : X), ψ x * ψ x ∂pm ν -/ rfl
  --> p q : ι;  i : Fin 19;  x✝ : i ∈ univ  ⊢ HasI volume (fun x => …) (g1 ν A Ψ i p q)
  · have I : HasI volume (fun x => k i (A q) (m ν i (A p) Ψ) x * ψ x) (g1 ν A Ψ i p q) := ⟨(Ni.cs (by fun_prop) h.c.mul_left).2, by
      --> ⊢ ∫ (x : X), (k i (A q) (m ν i (A p) Ψ)) x * ψ x = g1 ν A Ψ i p q
      rw [g1, ← adj, mul_div_cancel_left₀ _ v0.ne', ← (BI ..).2, ← tX _ fun x k => by simp [k]]; /-> ⊢ ∫ (x : X), (k i (A q) (m ν i (A p) Ψ)) x * ψ x ∂pm ν = ∫ (x : X), (k i (A q) (m ν i (A p) Ψ)) x * Ψ x ∂pm ν -/ rfl⟩
    refine (sliceX i I).cg (fun x => ?_) rfl
    --> x : Fin 19 → V
    --> ⊢ rho (x i) * ∫ (y : V), (k i (A q) (m ν i (A p) Ψ)) (update x i y) * ψ (update x i y) = …
    simp only [ka, mu, update_self]; rw [m1, ← integral_const_mul (∫ y, a p y * ψ (update x i y))]; congr 2; ext y; simp only [A, ContinuousMap.coe_mk]; /-> y : V  ⊢ (↑(a q) y * ∫ (y : V), ↑(a p) y * ψ (update x i y)) * ψ (update x i y) = … * (↑(a q) y * ψ (update x i y)) -/ ring
  --> O : ι × ι → ι × ι → ℝ;  U : V × V → ℝ;  cU : Continuous U
  --> hO : ∀ (f : V × V → ℝ), Ni f → (q2 O fun α => ∫ (z : V × V), ↑(a α.1) z.1 * ↑(a α.2) z.2 * f z) ≤ ∫ (z : V × V), U z * f z ^ 2
  --> ⊢ ∑ α, ∑ β, O α β * ∑ i, ∑ j ∈ univ.erase i, g2 ν A Ψ i j α.1 α.2 β.1 β.2 ≤ …
  · have e := fun (M : ι × ι → ι × ι → ℝ) => show ∑ α, ∑ β, M α β = q2 M 1 by simp [q2]
    --> e : ∀ (M : ι × ι → ι × ι → ℝ), ∑ α, ∑ β, M α β = q2 M 1
    rw [e]; simp only [mul_sum, q2_sum]; refine sum_le_sum fun i _ => sum_le_sum fun j hj => ?_
    --> i : Fin 19;  x✝ : i ∈ univ;  j : Fin 19;  hj : j ∈ univ.erase i
    --> ⊢ q2 (fun α β => O α β * g2 ν A Ψ i j α.1 α.2 β.1 β.2) 1 ≤ ∫ (x : X), U (x i, x j) * ψ x ^ 2
    have ij := (ne_of_mem_erase hj).symm
    --> ij : i ≠ j
    rw [← e, ← tX _ fun x k => by simp [k]]; simp only [g2, ← mul_div_assoc, ← sum_div]
    --> ⊢ (∑ i_1, ∑ i_2, O i_1 i_2 * ((B ν) (m ν i (A i_1.1) (m ν j (A i_1.2) Ψ))) (m ν i (A i_2.1) (m ν j (A i_2.2) Ψ))) / ν.real Set.univ ^ 2 ≤ ∫ (x : X), U (x i, x j) * ψ x ^ 2 ∂pm ν
    rw [div_le_iff₀' (by positivity), pow_two, mul_assoc, ← (sl_int (fun _ => ν) j _).2]
    --> ⊢ ∑ i_1, … ≤ ν.real Set.univ * ∫ (x : Fin (18 + 1) → V), sl ν j (fun x => U (x i, x j) * ψ x ^ 2) x ∂Measure.pi fun x => ν
    refine (HasI.sum _ fun α _ => HasI.sum _ fun β _ => (BI ..).mul _).le (sl_int (fun _ => ν) i _) fun x => ?_
    --> x : X  ⊢ ∑ i_1, ∑ i_2, O i_1 i_2 * (… x * … x) ≤ sl ν i (sl ν j fun x => U (x i, x j) * ψ x ^ 2) x
    have n : Ni fun w : V × V => ψ (update (update x i w.1) j w.2) := Ni.cs (by fun_prop) (.intro ((isCompact_closedBall 0 R).prod (isCompact_closedBall 0 R)) fun w hw =>
      (not_and_or.1 hw).elim (fun k => z _ i (by rwa [update_of_ne ij, update_self])) fun k => z _ j (by rwa [update_self]))
    have m2 p q : m ν i (A p) (m ν j (A q) Ψ) x = ∫ w : V × V, a p w.1 * a q w.2 * ψ (update (update x i w.1) j w.2) := by
      simp only [mul_comm _ (ψ _)]; rw [ma]; refine .trans ?_ (integral_prod _ (n.1.int ((a p).n.2.mul_prod (a q).n.2))).symm
      --> ⊢ ∫ (y : V), (A p) y * (m ν j (A q) Ψ) (update x i y) ∂ν = ∫ (x_1 : V) (y : V), ψ (update (update x i (x_1, y).1) j (x_1, y).2) * (↑(a p) (x_1, y).1 * ↑(a q) (x_1, y).2)
      simp only [m1]; rw [t1 _ fun y hy => by simp [fun w => z (update (update x i y) j w) i (by rwa [update_of_ne ij, update_self])]]
      --> ⊢ ∫ (y : V), (A p) y * ∫ (y_1 : V), ↑(a q) y_1 * ψ (update (update x i y) j y_1) = ∫ (x_1 : V) (y : V), ψ (update (update x i x_1) j y) * (↑(a p) x_1 * ↑(a q) y)
      simp only [← integral_const_mul, A, ContinuousMap.coe_mk]; congr! 4; /-> x✝¹ x✝ : V  ⊢ ↑(a p) x✝¹ * (↑(a q) x✝ * ψ (update (update x i x✝¹) j x✝)) = ψ (update (update x i x✝¹) j x✝) * (↑(a p) x✝¹ * ↑(a q) x✝) -/ ring
    refine le_of_eq_of_le (by simp only [m2, q2]; sr) ((hO _ n).trans_eq ?_)
    --> ⊢ ∫ (z : V × V), U z * ψ (update (update x i z.1) j z.2) ^ 2 = sl ν i (sl ν j fun x => U (x i, x j) * ψ x ^ 2) x
    have cs : HasCompactSupport fun w : V × V => ψ (update (update x i w.1) j w.2) := .intro ((isCompact_closedBall 0 R).prod (isCompact_closedBall 0 R)) fun w hw =>
      (not_and_or.1 hw).elim (fun k => z _ i (by rwa [update_of_ne ij, update_self])) fun k => z _ j (by rwa [update_self])
    refine (integral_prod _ (Ni.cs (by fun_prop) (cs.comp_left (g := (· ^ 2)) (by simp)).mul_left).2).trans ?_
    --> ⊢ ∫ (x_1 : V) (y : V), (U * (fun x => x ^ 2) ∘ fun w => ψ (update (update x i w.1) j w.2)) (x_1, y) = …
    simp only [sl, update_self, update_of_ne ij]
    --> ⊢ … = ∫ (y : V), ∫ (y_1 : V), U (y, y_1) * ψ (update (update x i y) j y_1) ^ 2 ∂ν ∂ν
    rw [t1 _ fun y hy => by simp [fun w => z (update (update x i y) j w) i (by rwa [update_of_ne ij, update_self])]]
    --> ⊢ … = ∫ (y : V), …
    congr 1; ext y; rw [t1 _ fun w hw => by simp [z (update (update x i y) j w) j (by rwa [update_self])]]; /-> y : V  ⊢ ∫ (y_1 : V), … (y, y_1) = ∫ (y_1 : V), … -/ rfl
end MB
end
end
section
open MeasureTheory Real Finset Function Filter Topology Equiv
open Numerics (erf psd)
noncomputable section
namespace SD
lemma perm2 {ι : Type} [DecidableEq ι] {σ τ : Perm ι} {i j : ι} (h : ∀ k, k ≠ i → k ≠ j → σ k = τ k) : τ = σ ∨ τ = σ * Equiv.swap i j := …  -- left out, as it's proved elsewhere
irreducible_def G : Finset (Perm (Fin 19)) := (Set.toFinite {σ : Perm (Fin 19) | ∀ i, (σ i).val / 10 = i.val / 10}).toFinset
lemma mG {σ} : σ ∈ G ↔ ∀ i, (σ i).val / 10 = i.val / 10 := by rw [G_def]; /-> ⊢ σ ∈ definition._proof_1✝.toFinset ↔ ∀ (i : Fin 19), ↑(σ i) / 10 = ↑i / 10 -/ exact Set.Finite.mem_toFinset _
def s (σ : Perm (Fin 19)) : ℝ := (Perm.sign σ : ℤ)
lemma ss (σ) : s σ * s σ = 1 := by unfold s; rcases Int.units_eq_one_or (Perm.sign σ) with h | h <;> simp [h]
def D (u : Fin 19 → Fin 19 → LS) (x : X) : ℝ := ∑ σ ∈ G, s σ * ∏ k, u k (σ k) (x k)
lemma D_ni (u) : Ni (D u) := Ni.sum _ fun σ => (Ni.prod fun k => (u k (σ k)).n).mul _
lemma Dsq (u x) (w : ℝ) : w * D u x ^ 2 = ∑ σ ∈ G, ∑ τ ∈ G, s σ * s τ * (w * ∏ k, (u k (σ k) (x k) * u k (τ k) (x k))) := by
  rw [D, pow_two, sum_mul_sum]; simp only [mul_sum, prod_mul_distrib]; /-> ⊢ ∑ x_1 ∈ G, ∑ i ∈ G, w * ((s x_1 * ∏ k, ↑(u k (x_1 k)) (x k)) * (s i * ∏ k, ↑(u k (i k)) (x k))) = ∑ x_1 ∈ G, ∑ x_2 ∈ G, s x_1 * s x_2 * (w * ((∏ x_3, ↑(u x_3 (x_1 x_3)) (x x_3)) * ∏ x_3, ↑(u x_3 (x_2 x_3)) (x x_3))) -/ sr
lemma prod2 {i j : Fin 19} (h : i ≠ j) (f : Fin 19 → ℝ) : ∏ k, f k = f j * (f i * ∏ k ∈ (univ.erase j).erase i, f k) := by
  rw [mul_prod_erase _ _ (by simp [h]), mul_prod_erase _ _ (mem_univ j)]
lemma pair {i j : Fin 19} (h : i ≠ j) {t : ℝ} (t0 : 0 ≤ t) (f : Fin 19 → V → ℝ) (n : ∀ k, Ni (f k)) :
    HasI volume (fun x : X => exp (-t * sq3 (x i - x j)) * ∏ k, f k (x k)) (tb3 t (f i) (f j) * ∏ k ∈ (univ.erase j).erase i, ∫ y, f k y) := by
  have I := (bd_exp (s := fun x : X => sq3 (x i - x j)) t0 (fun _ => sq3_nn _) (by fun_prop)).int (Ni.prod n).2
  --> I : Integrable (fun x => rexp (-t * sq3 (x i - x j)) * ∏ i, f i (x i)) volume
  refine ⟨I, ?_⟩
  --> ⊢ ∫ (x : X), … = tb3 t (f i) (f j) * …
  let g := update (update f i fun x => ∫ y, exp (-t * sq3 (x - y)) * (f i x * f j y)) j rho
  have e k (hk : k ∈ (univ.erase j).erase i) : g k = f k := by simp at hk; /-> hk : ¬k = i ∧ ¬k = j -/ simp [g, hk]
  rw [← (sliceX j I.hi).2]
  --> ⊢ ∫ (x : Fin 19 → V), rho (x j) * ∫ (y : V), rexp (-t * sq3 (update x j y i - update x j y j)) * ∏ i, f i (update x j y i) = …
  refine .trans ?_ ((integral_fintype_prod_volume_eq_prod g).trans ?_)
  --> ⊢ … = ∫ (x : Fin 19 → V), ∏ i, g i (x i)
  · congr 1; ext x
    --> x : Fin 19 → V  ⊢ … = ∏ i, g i (x i)
    have a y : ∏ k ∈ (univ.erase j).erase i, f k (update x j y k) = ∏ k ∈ (univ.erase j).erase i, g k (x k) :=
      prod_congr rfl fun k hk => by rw [e k hk]; simp at hk; /-> y : V;  k : Fin 19;  hk : ¬k = i ∧ ¬k = j  ⊢ f k (update x j y k) = f k (x k) -/ simp [hk]
    simp only [prod2 h, a]; generalize ∏ k ∈ (univ.erase j).erase i, g k (x k) = c
    --> c : ℝ
    --> ⊢ rho (x j) * ∫ (y : V), … * (f j (update x j y j) * (f i (update x j y i) * c)) = g j (x j) * (g i (x i) * c)
    simp only [g, update_self, update_of_ne h]; rw [← integral_mul_const]; congr 2; ext y; /-> y : V  ⊢ rexp (-t * sq3 (x i - y)) * (f j y * (f i (x i) * c)) = rexp (-t * sq3 (x i - y)) * (f i (x i) * f j y) * c -/ ring
  --> ⊢ ∏ i, ∫ (x : V), g i x = tb3 t (f i) (f j) * ∏ k ∈ (univ.erase j).erase i, ∫ (y : V), f k y
  · rw [prod2 h, prod_congr rfl fun k hk => by rw [e k hk]]; simp only [g, update_self, update_of_ne h, rhoI.2, one_mul]; /-> ⊢ (∫ (x : V) (y : V), rexp (-t * sq3 (x - y)) * (f i x * f j y)) * ∏ k ∈ (univ.erase j).erase i, ∫ (x : V), f k x = … -/ rfl
variable {φ : Fin 19 → H} (o : ∀ a b : Fin 19, a.val / 10 = b.val / 10 → pot 1 (φ a) (φ b) = if a = b then 1 else 0)
include o in
lemma orth {σ τ} (a : σ ∈ G) (b : τ ∈ G) (k) : ∫ y, vl (φ (σ k)) y * vl (φ (τ k)) y = if σ k = τ k then 1 else 0 :=
  (ip1 _ _).2.trans (o _ _ (by rw [mG.1 a, mG.1 b]))
include o in
lemma one (i) (u : Fin 19 → Fin 19 → LS) (hu : ∀ k ≠ i, ∀ a, u k a = vl (φ a)) (w : Wt) :
    HasI volume (fun x => w (x i) * D u x ^ 2) (∑ σ ∈ G, ip w (u i (σ i)) (u i (σ i))) := by
  simp only [Dsq]; refine HasI.sum _ fun σ a => (HasI.sum G (v := fun τ => if σ = τ then ip w (u i (σ i)) (u i (σ i)) else 0) fun τ b => ?_).cg (fun _ => rfl) (by simp [a])
  --> σ : Perm (Fin 19);  a : σ ∈ G;  τ : Perm (Fin 19);  b : τ ∈ G
  --> ⊢ HasI volume (fun x => s σ * s τ * (w (x i) * ∏ k, ↑(u k (σ k)) (x k) * ↑(u k (τ k)) (x k))) (if σ = τ then ((ip w) (u i (σ i))) (u i (σ i)) else 0)
  refine ((HasI.prod fun k => ipI (if k = i then w else 1) (u k (σ k)) (u k (τ k))).mul (s σ * s τ)).cg (fun x => ?_) ?_
  --> x : Fin 19 → V
  --> ⊢ s σ * s τ * ∏ i_1, (if i_1 = i then w else 1) (x i_1) * (↑(u i_1 (σ i_1)) (x i_1) * ↑(u i_1 (τ i_1)) (x i_1)) = …
  · rw [prod_mul_distrib, prod_eq_single i (by simp +contextual) (by simp), if_pos rfl]
  --> ⊢ s σ * s τ * ∏ i_1, ((ip (if i_1 = i then w else 1)) (u i_1 (σ i_1))) (u i_1 (τ i_1)) = if σ = τ then ((ip w) (u i (σ i))) (u i (σ i)) else 0
  rw [← mul_prod_erase _ _ (mem_univ i), prod_congr rfl (g := fun k => if σ k = τ k then 1 else 0) fun k hk => by
    --> k : Fin 19;  hk : k ∈ univ.erase i
    --> ⊢ ((ip (if k = i then w else 1)) (u k (σ k))) (u k (τ k)) = if σ k = τ k then 1 else 0
    have hk := ne_of_mem_erase hk; rw [if_neg hk, hu k hk, hu k hk, ← (ip1 _ _).2, orth o a b], prod_boole, if_pos rfl]
  --> ⊢ s σ * s τ * (((ip w) (u i (σ i))) (u i (τ i)) * if ∀ i_1 ∈ univ.erase i, σ i_1 = τ i_1 then 1 else 0) = …
  by_cases e : σ = τ
  --> e : σ = τ
  · simp [e, ss]
  --> e : ¬σ = τ
  rw [if_neg e, if_neg fun h => e ((perm2 (i := i) (j := i) fun k a _ => h k (by simpa)).elim Eq.symm fun h => by rw [h, swap_self]; rfl)]; /-> ⊢ s σ * s τ * (((ip w) (u i (σ i))) (u i (τ i)) * 0) = 0 -/ simp
include o in
lemma two {i j} (h : i ≠ j) {t : ℝ} (t0 : 0 ≤ t) :
    HasI volume (fun x => exp (-t * sq3 (x i - x j)) * D (fun _ a => vl (φ a)) x ^ 2) (∑ σ ∈ G,
      (tb3 t (fun x => vl (φ (σ i)) x * vl (φ (σ i)) x) (fun x => vl (φ (σ j)) x * vl (φ (σ j)) x) -
      if (σ i).val / 10 = (σ j).val / 10 then tb3 t (fun x => vl (φ (σ i)) x * vl (φ (σ j)) x) (fun x => vl (φ (σ i)) x * vl (φ (σ j)) x) else 0)) := by
  simp only [Dsq]
  --> ⊢ HasI volume (fun x => ∑ σ ∈ G, ∑ τ ∈ G, s σ * s τ * (rexp (-t * sq3 (x i - x j)) * ∏ k, ↑(vl (φ (σ k))) (x k) * ↑(vl (φ (τ k))) (x k))) …
  refine HasI.sum _ fun σ a => (HasI.sum G fun τ _ => (pair h t0 (fun k x => vl (φ (σ k)) x * vl (φ (τ k)) x) fun k => (LS.n _).1.ni (LS.n _)).mul (s σ * s τ)).cg (fun _ => rfl) ?_
  --> σ : Perm (Fin 19);  a : σ ∈ G
  --> ⊢ ∑ i_1 ∈ G, s σ * s i_1 * ((tb3 t (fun x => ↑(vl (φ (σ i))) x * ↑(vl (φ (i_1 i))) x) fun x => ↑(vl (φ (σ j))) x * ↑(vl (φ (i_1 j))) x) * ∏ k ∈ (univ.erase j).erase i, ∫ (y : V), ↑(vl (φ (σ k))) y * ↑(vl (φ (i_1 k))) y) = … - …
  have m : σ * Equiv.swap i j ∈ G ↔ (σ i).val / 10 = (σ j).val / 10 := by
    simp only [mG, Perm.mul_apply, mG.1 a]
    --> ⊢ (∀ (i_1 : Fin 19), ↑((Equiv.swap i j) i_1) / 10 = ↑i_1 / 10) ↔ ↑i / 10 = ↑j / 10
    exact ⟨fun k => by simpa using k j, fun e k => by rw [swap_apply_def]; /-> e : ↑i / 10 = ↑j / 10;  k : Fin 19  ⊢ ↑(if k = i then j else if k = j then i else k) / 10 = ↑k / 10 -/ split_ifs <;> simp_all⟩
  have ne : σ * Equiv.swap i j ≠ σ := by simp [h]
  rw [sum_congr rfl (g := fun τ => (if τ = σ then tb3 t (fun x => vl (φ (σ i)) x * vl (φ (σ i)) x) (fun x => vl (φ (σ j)) x * vl (φ (σ j)) x) else 0) -
    if τ = σ * Equiv.swap i j then tb3 t (fun x => vl (φ (σ i)) x * vl (φ (σ j)) x) (fun x => vl (φ (σ i)) x * vl (φ (σ j)) x) else 0) fun τ b => ?_]
  --> ⊢ ∑ τ ∈ G, ((if τ = σ then tb3 t … … else 0) - if τ = σ * Equiv.swap i j then … else 0) = (tb3 t (fun x => ↑(vl (φ (σ i))) x * ↑(vl (φ (σ i))) x) fun x => ↑(vl (φ (σ j))) x * ↑(vl (φ (σ j))) x) - if ↑(σ i) / 10 = ↑(σ j) / 10 then tb3 t (fun x => ↑(vl (φ (σ i))) x * ↑(vl (φ (σ j))) x) fun x => ↑(vl (φ (σ i))) x * ↑(vl (φ (σ j))) x else 0
  · simp only [sum_sub_distrib, sum_ite_eq', a, m, if_true]
  --> τ : Perm (Fin 19);  b : τ ∈ G
  --> ⊢ s σ * s τ * ((tb3 t (fun x => ↑(vl (φ (σ i))) x * ↑(vl (φ (τ i))) x) fun x => ↑(vl (φ (σ j))) x * ↑(vl (φ (τ j))) x) * ∏ k ∈ (univ.erase j).erase i, ∫ (y : V), ↑(vl (φ (σ k))) y * ↑(vl (φ (τ k))) y) = (if τ = σ then tb3 t … … else 0) - if τ = σ * Equiv.swap i j then … else 0
  simp only [orth o a b, prod_boole]
  --> ⊢ s σ * s τ * (… * if ∀ i_1 ∈ (univ.erase j).erase i, σ i_1 = τ i_1 then 1 else 0) = …
  by_cases e : τ = σ
  --> e : τ = σ
  · simp [e, ss, ne.symm]
  --> e : ¬τ = σ
  by_cases k : τ = σ * Equiv.swap i j
  --> k : τ = σ * Equiv.swap i j
  · subst k
    --> b : σ * Equiv.swap i j ∈ G;  e : ¬σ * Equiv.swap i j = σ
    --> ⊢ s σ * s (σ * Equiv.swap i j) * ((tb3 t (fun x => ↑(vl (φ (σ i))) x * ↑(vl (φ ((σ * Equiv.swap i j) i))) x) fun x => ↑(vl (φ (σ j))) x * ↑(vl (φ ((σ * Equiv.swap i j) j))) x) * if ∀ i_1 ∈ (univ.erase j).erase i, σ i_1 = (σ * Equiv.swap i j) i_1 then 1 else 0) = (if σ * Equiv.swap i j = σ then … else 0) - if σ * Equiv.swap i j = σ * Equiv.swap i j then … else 0
    have : s σ * s (σ * Equiv.swap i j) = -1 := by rw [← ss σ]; /-> ⊢ s σ * s (σ * Equiv.swap i j) = -(s σ * s σ) -/ simp [s, h]
    rw [this, if_pos fun k hk => by simp at hk; simp [swap_apply_of_ne_of_ne hk.1 hk.2], if_neg e]; /-> ⊢ -1 * (… * 1) = 0 - … -/ simp [mul_comm]
  --> k : ¬τ = σ * Equiv.swap i j
  · rw [if_neg e, if_neg k, if_neg fun h => (perm2 fun k a b => h k (by simp [a, b])).elim e k]; /-> ⊢ s σ * s τ * (… * 0) = 0 - 0 -/ simp
lemma Dp (u : Fin 19 → LS) : PauliX (D fun _ => u) := by
  intro i j h e x
  --> i j : Fin 19;  h : i ≠ j;  e : ↑i < 10 ↔ ↑j < 10;  x : Fin 19 → V
  --> ⊢ D (fun x => u) (x ∘ ⇑(Equiv.swap i j)) = -D (fun x => u) x
  have m σ (a : σ ∈ G) : σ * Equiv.swap i j ∈ G := by
    simp only [mG, Perm.mul_apply, mG.1 a]; intro k; rw [swap_apply_def]; /-> k : Fin 19  ⊢ ↑(if k = i then j else if k = j then i else k) / 10 = ↑k / 10 -/ split_ifs <;> omega
  simp only [D, ← sum_neg_distrib]
  --> ⊢ ∑ x_1 ∈ G, s x_1 * ∏ x_2, ↑(u (x_1 x_2)) ((x ∘ ⇑(Equiv.swap i j)) x_2) = ∑ x_1 ∈ G, -(s x_1 * ∏ x_2, ↑(u (x_1 x_2)) (x x_2))
  refine sum_nbij' (· * Equiv.swap i j) (· * Equiv.swap i j) m m (by simp) (by simp) fun σ _ => ?_
  --> σ : Perm (Fin 19);  x✝ : σ ∈ G
  --> ⊢ s σ * ∏ x_1, ↑(u (σ x_1)) ((x ∘ ⇑(Equiv.swap i j)) x_1) = -(s (σ * Equiv.swap i j) * ∏ x_1, ↑(u ((σ * Equiv.swap i j) x_1)) (x x_1))
  rw [← Equiv.prod_comp (Equiv.swap i j)]; /-> ⊢ s σ * ∏ i_1, ↑(u (σ ((Equiv.swap i j) i_1))) ((x ∘ ⇑(Equiv.swap i j)) ((Equiv.swap i j) i_1)) = … -/ simp [s, h]
lemma Dd (φ : Fin 19 → H) (i d x) : HasLineDerivAt ℝ (D fun _ a => vl (φ a)) (D (fun k a => if k = i then dr d (φ a) else vl (φ a)) x) x (Pi.single i (Pi.single d 1)) := by
  refine HasDerivAt.fun_sum fun σ _ => .const_mul _ ?_
  --> σ : Perm (Fin 19);  x✝ : σ ∈ G
  --> ⊢ HasDerivAt (fun t => ∏ k, ↑((fun x a => vl (φ a)) k (σ k)) ((x + t • Pi.single i (Pi.single d 1)) k)) (∏ k, ↑(… k (σ k)) (x k)) 0
  simp only [← mul_prod_erase _ _ (mem_univ i), if_true]
  --> ⊢ HasDerivAt (fun t => ↑(vl (φ (σ i))) (… i) * ∏ x_1 ∈ univ.erase i, ↑(vl (φ (σ x_1))) ((x + t • Pi.single i (Pi.single d 1)) x_1)) (↑((dr d) (φ (σ i))) (x i) * ∏ x_1 ∈ univ.erase i, ↑(if x_1 = i then (dr d) (φ (σ x_1)) else vl (φ (σ x_1))) (x x_1)) 0
  refine (HasDerivAt.mul_const ((φ (σ i)).d d (x i)) _).congr_of_eventuallyEq (.of_forall fun t => ?_)
  --> t : ℝ  ⊢ … t = (fun y => ↑(vl (φ (σ i))) (x i + y • Pi.single d 1) * …) t
  refine congrArg₂ _ (by simp) (prod_congr rfl fun k hk => by simp [ne_of_mem_erase hk])

lemma cutoff {w : X → ℝ} (bw : Bd w) (c : ℝ) (h : ∀ ψ, St ψ → 0 ≤ ∫ x, (c * ∑ i, ∑ d, pd i d ψ x ^ 2 + w x * ψ x ^ 2))
    {ψ : X → ℝ} (sm : ContDiff ℝ (⊤ : ℕ∞) ψ) (p : PauliX ψ) (n : Ni ψ) (nd : ∀ i d, Ni (pd i d ψ)) :
    0 ≤ ∫ x, (c * ∑ i, ∑ d, pd i d ψ x ^ 2 + w x * ψ x ^ 2) := by
  obtain ⟨χ, χs, χc, χ0, χp⟩ : ∃ χ : X → ℝ, ContDiff ℝ (⊤ : ℕ∞) χ ∧ HasCompactSupport χ ∧ χ 0 = 1 ∧ ∀ (σ : Perm (Fin 19)) x, χ (x ∘ σ) = χ x := by
    let b : ContDiffBump (0 : V) := ⟨1, 2, one_pos, one_lt_two⟩
    refine ⟨fun x => ∏ i, b (x i), contDiff_prod fun i _ => b.contDiff.comp (contDiff_apply ℝ V i), ?_, ?_, fun σ x => Equiv.prod_comp σ fun i => b (x i)⟩
    --> ⊢ HasCompactSupport fun x => ∏ i, ↑b (x i)
    · refine .intro (isCompact_univ_pi fun _ => b.hasCompactSupport) fun x hx => ?_
      --> x : X;  hx : x ∉ Set.univ.pi fun x => tsupport ↑b  ⊢ ∏ i, ↑b (x i) = 0
      rw [Set.mem_univ_pi, not_forall] at hx; obtain ⟨i, hi⟩ := hx
      --> i : Fin 19;  hi : x i ∉ tsupport ↑b
      exact prod_eq_zero (mem_univ i) (image_eq_zero_of_notMem_tsupport hi)
    --> ⊢ (fun x => ∏ i, ↑b (x i)) 0 = 1
    · exact prod_eq_one fun i _ => b.one_of_mem_closedBall (by simp [b])
  have S (t : ℝ) (t0 : t ≠ 0) : St fun x => χ (t • x) * ψ x := ⟨by fun_prop, (χc.comp_smul t0).mul_right, fun i j a b x => by
    --> t : ℝ;  t0 : t ≠ 0;  i j : Fin 19;  a : i ≠ j;  b : ↑i < 10 ↔ ↑j < 10;  x : Fin 19 → V
    --> ⊢ χ (t • x ∘ ⇑(Equiv.swap i j)) * ψ (x ∘ ⇑(Equiv.swap i j)) = -(χ (t • x) * ψ x)
    have : χ (t • x ∘ Equiv.swap i j) = χ (t • x) := χp _ (t • x)
    simp only [p i j a b, this, mul_neg]⟩
  have P (t : ℝ) (t0 : t ≠ 0) i d x : pd i d (fun x => χ (t • x) * ψ x) x = t * pd i d χ (t • x) * ψ x + χ (t • x) * pd i d ψ x := by
    rw [(pd_ld (S t t0).s i d x).unique (ld_mul (pd_ld (ψ := fun x => χ (t • x)) (by fun_prop) i d x) (pd_ld sm i d x))]
    --> ⊢ pd i d (fun x => χ (t • x)) x * ψ x + χ (t • x) * pd i d ψ x = …
    simp [pd, fderiv_comp_smul]
  have C {f g : X → ℝ} (a : Bd f) (b : Ni g) : ∃ v : ℝ → ℝ, Continuous v ∧ ∀ t : ℝ, HasI volume (fun x => f (t • x) * g x) (v t) := by
    have I (t : ℝ) := (a.comp (continuous_const_smul t)).int b.2
    --> I : ∀ (t : ℝ), Integrable (fun x => f (t • x) * g x) volume
    obtain ⟨cf, C, hC⟩ := a
    --> cf : Continuous f;  C : ℝ;  hC : ∀ (x : X), |f x| ≤ C
    refine ⟨_, continuous_of_dominated (fun t => (I t).1) (fun t => ae_of_all _ fun x => ?_) (b.2.norm.const_mul C) (ae_of_all _ fun x => by fun_prop), fun t => (I t).hi⟩
    --> t : ℝ;  x : X  ⊢ ‖f (t • x) * g x‖ ≤ C * ‖g x‖
    rw [norm_mul]; gcongr; /-> ⊢ ‖f (t • x)‖ ≤ C -/ exact hC _
  have b := (Ni.cs χs.continuous χc).1
  --> b : Bd χ
  have b' i d := (pd_ni χs χc i d).1
  --> b' : ∀ (i : Fin 19) (d : Fin 3), Bd (pd i d χ)
  choose v1 c1 h1 using fun i d => C ((b' i d).mul (b' i d)) n.sq
  --> v1 : Fin 19 → Fin 3 → ℝ → ℝ;  c1 : ∀ (i : Fin 19) (d : Fin 3), Continuous (v1 i d)
  --> h1 : ∀ (i : Fin 19) (d : Fin 3) (t : ℝ), HasI volume (fun x => pd i d χ (t • x) * pd i d χ (t • x) * ψ x ^ 2) (v1 i d t)
  choose v2 c2 h2 using fun i d => C ((b' i d).mul b) (n.1.ni (nd i d))
  --> v2 : Fin 19 → Fin 3 → ℝ → ℝ;  c2 : ∀ (i : Fin 19) (d : Fin 3), Continuous (v2 i d)
  --> h2 : ∀ (i : Fin 19) (d : Fin 3) (t : ℝ), HasI volume (fun x => pd i d χ (t • x) * χ (t • x) * (ψ x * pd i d ψ x)) (v2 i d t)
  choose v3 c3 h3 using fun i d => C (b.mul b) (nd i d).sq
  --> v3 : Fin 19 → Fin 3 → ℝ → ℝ;  c3 : ∀ (i : Fin 19) (d : Fin 3), Continuous (v3 i d)
  --> h3 : ∀ (i : Fin 19) (d : Fin 3) (t : ℝ), HasI volume (fun x => χ (t • x) * χ (t • x) * pd i d ψ x ^ 2) (v3 i d t)
  obtain ⟨v4, c4, h4⟩ := C (b.mul b) (bw.ni n.sq)
  --> v4 : ℝ → ℝ;  c4 : Continuous v4
  --> h4 : ∀ (t : ℝ), HasI volume (fun x => χ (t • x) * χ (t • x) * (w x * ψ x ^ 2)) (v4 t)
  obtain ⟨v, cv, hv⟩ : ∃ v : ℝ → ℝ, Continuous v ∧ ∀ t : ℝ, HasI volume (fun x => c * ∑ i, ∑ d, (t * pd i d χ (t • x) * ψ x + χ (t • x) * pd i d ψ x) ^ 2 + w x * (χ (t • x) * ψ x) ^ 2) (v t) := by
    refine ⟨_, ?_, fun t => (((HasI.sum univ fun i _ => HasI.sum univ fun d _ => (((h1 i d t).mul (t ^ 2)).add ((h2 i d t).mul (2 * t))).add (h3 i d t)).mul c).add (h4 t)).cg (fun x => ?_) rfl⟩
    --> ⊢ Continuous fun t => c * ∑ i, ∑ i_1, (t ^ 2 * v1 i i_1 t + 2 * t * v2 i i_1 t + v3 i i_1 t) + v4 t
    · fun_prop
    --> t : ℝ;  x : X
    --> ⊢ c * ∑ i, ∑ i_1, (t ^ 2 * (pd i i_1 χ (t • x) * pd i i_1 χ (t • x) * ψ x ^ 2) + 2 * t * (pd i i_1 χ (t • x) * χ (t • x) * (ψ x * pd i i_1 ψ x)) + χ (t • x) * χ (t • x) * pd i i_1 ψ x ^ 2) + χ (t • x) * χ (t • x) * (w x * ψ x ^ 2) = …
    · exact congrArg₂ _ (congrArg _ (by sr)) (by ring)
  have : 0 ≤ v 0 := ge_of_tendsto (x := 𝓝[≠] 0) (cv.continuousWithinAt) (eventually_nhdsWithin_of_forall fun t t0 => by
    --> t : ℝ;  t0 : t ∈ {0}ᶜ  ⊢ 0 ≤ v t
    rw [← (hv t).2]; /-> ⊢ 0 ≤ ∫ (x : X), c * ∑ i, ∑ d, (t * pd i d χ (t • x) * ψ x + χ (t • x) * pd i d ψ x) ^ 2 + w x * (χ (t • x) * ψ x) ^ 2 -/ simpa only [P t t0] using h _ (S t t0))
  simpa [← (hv 0).2, χ0] using this
end SD
end
end
class HF : Prop where
  out : Facts
theorem f_core [h : HF] : (((Numerics.«gl» (0 : ℕ)) = (0 : ℕ)) ∧ (((Numerics.«gl» (1 : ℕ)) = (1 : ℕ)) ∧ (((Numerics.«gc» (1 : ℕ) (0 : ℕ)) = (1 : ℝ)) ∧ (((Numerics.«gtd» (1 : ℕ) (0 : ℕ)) = (0 : ℝ)) ∧ (((0 : ℝ) < (Numerics.«kap»)) ∧ ((0 : ℝ) < (Numerics.«HH»))))))) := h.out.1
theorem f_par [h : HF] : (((Numerics.«parok» (0 : ℕ)) = (1 : ℕ)) ∧ (((Numerics.«parok» (1 : ℕ)) = (1 : ℕ)) ∧ (((Numerics.«blkok» (0 : ℕ) (Numerics.«n1»)) = (1 : ℕ)) ∧ (((Numerics.«blkok» (1 : ℕ) (Numerics.«fn» (1 : ℕ))) = (1 : ℕ)) ∧ ((Numerics.«n1») ≤ (Numerics.«fn» (0 : ℕ))))))) := h.out.2.1
theorem f_tri [h : HF] : (∀ «a» : ℕ, «a» < (512 : ℕ) → (∀ «b» : ℕ, «b» < (512 : ℕ) → (((Numerics.«tra» (Numerics.«tri» «a» «b»)) = (max «a» «b»)) ∧ ((Numerics.«trb» (Numerics.«tri» «a» «b»)) = (min «a» «b»))))) := h.out.2.2.1
theorem f_so [h : HF] : ((Numerics.«so» (0 : ℕ)) = (0 : ℕ)) := h.out.2.2.2.1

-- Left out here: 13 repetitive declarations (f_nuc, f_U, f_tree, …, f_S).
theorem f_KB [h : HF] : ((Numerics.«foks» (0 : ℕ) (1 : ℕ) (Numerics.«FB») (1 : ℕ) (1 : ℕ) (0 : ℕ) (0 : ℕ) (0 : ℕ)) = (1 : ℕ)) := h.out.2.2.2.2.2.2.2.2.2.2.2.2.2.2.2.2.2.1

-- Left out here: 15 repetitive declarations (f_baseF, f_base, f_actD, …, f_ons).
theorem f_LB [h : HF] : ((-(166.0041 : ℝ)) ≤ (Numerics.«ELB»)) := h.out.2.2.2.2.2.2.2.2.2.2.2.2.2.2.2.2.2.2.2.2.2.2.2.2.2.2.2.2.2.2.2.2.2.1
theorem f_ub [h : HF] : (((Numerics.«rcou» (1 : ℝ) (0 : ℝ) (Numerics.«iGL») (0 : ℕ) (0 : ℝ) (Numerics.«NR» (11 : ℕ))) = (1 : ℕ)) ∧ (((Numerics.«hardy» (1 : ℝ) (0 : ℝ) (0 : ℕ) (Numerics.«iGU») (0 : ℕ) (Numerics.«hu» (0 : ℕ)) (Numerics.«hu» (1 : ℕ)) (0 : ℝ) (Numerics.«hu» (2 : ℕ)) (Numerics.«NR» (11 : ℕ))) = (1 : ℕ)) ∧ (((Numerics.«foks» (2 : ℕ) (1 : ℕ) (Numerics.«FU» (4 : ℕ)) (1 : ℕ) (0 : ℕ) (0 : ℕ) (0 : ℕ) (0 : ℕ)) = (1 : ℕ)) ∧ ((∀ «a» : ℕ, «a» < (4 : ℕ) → ((Numerics.«foks» (2 : ℕ) (Numerics.«iGL») (Numerics.«FU» «a») (0 : ℕ) (0 : ℕ) (Numerics.«UC» «a» (0 : ℕ)) (Numerics.«UC» «a» (1 : ℕ)) (Numerics.«UC» «a» (2 : ℕ))) = (1 : ℕ))) ∧ ((1.3 : ℝ) < (Numerics.«SC» (Numerics.«uc» (0 : ℕ)))))))) := h.out.2.2.2.2.2.2.2.2.2.2.2.2.2.2.2.2.2.2.2.2.2.2.2.2.2.2.2.2.2.2.2.2.2.2.1
theorem f_gn [h : HF] : (∀ «e» : ℕ, «e» < (2 : ℕ) → (∀ «a» : ℕ, «a» < (10 : ℕ) → ((0 : ℝ) < (Numerics.«GN» «e» «a»)))) := h.out.2.2.2.2.2.2.2.2.2.2.2.2.2.2.2.2.2.2.2.2.2.2.2.2.2.2.2.2.2.2.2.2.2.2.2.1
theorem f_UB [h : HF] : ((Numerics.«EUB») < (-(157.41447 : ℝ))) := h.out.2.2.2.2.2.2.2.2.2.2.2.2.2.2.2.2.2.2.2.2.2.2.2.2.2.2.2.2.2.2.2.2.2.2.2.2.1
section
open MeasureTheory Real Finset Function Numerics
noncomputable section
lemma gt_nn (i k) : 0 ≤ gt i k := abs_nonneg _
lemma ivt (g : ℕ → ℝ) (r : ℝ) (h : g 0 ≤ r) (m : ℕ) : g m ≤ r ∨ ∃ j < m, g j ≤ r ∧ r ≤ g (j + 1) := by
  induction m with
  | zero => exact .inl h
  | succ m ih =>
    rcases ih with k | ⟨j, a, b⟩
    · exact (le_total _ r).imp id fun l => ⟨m, by omega, k, l⟩
    · exact .inr ⟨j, by omega, b⟩
lemma seg {a b r : ℝ} (h : a ≤ r) (k : r ≤ b) : ∃ l, 0 ≤ l ∧ 0 ≤ 1 - l ∧ r = (1 - l) * a + l * b := by
  obtain ⟨u, l, p, q, e, rfl⟩ := (Convex.mem_Icc (h.trans k)).1 ⟨h, k⟩
  exact ⟨l, q, by linarith, by rw [← e]; ring⟩
lemma lo1_in (c : ℝ) {n : ℕ} (hn : n ≤ 2) {t a b l : ℝ} (t0 : 0 ≤ t) (a0 : 0 ≤ a) (ab : a ≤ b) (l0 : 0 ≤ l) (l1 : 0 ≤ 1 - l) :
    (1 - l) * lo1 c n t a b a 1 + l * lo1 c n t a b b 1 ≤ c * (((1 - l) * a + l * b) ^ n * exp (-t * ((1 - l) * a + l * b) ^ 2)) := by
  simp only [lo1, one_ne_zero, if_false]
  --> ⊢ (1 - l) * (c * (a ^ n * rexp (-t * a ^ 2)) - (b - a) ^ 2 / 8 * (|c| * ((↑(n * (n - 1)) * b ^ (n - 2) + t * b ^ n * (↑(4 * n + 2) + 4 * t * b ^ 2)) * rexp (-t * a ^ 2)))) + l * (c * (b ^ n * rexp (-t * b ^ 2)) - (b - a) ^ 2 / 8 * (|c| * ((↑(n * (n - 1)) * b ^ (n - 2) + t * b ^ n * (↑(4 * n + 2) + 4 * t * b ^ 2)) * rexp (-t * a ^ 2)))) ≤ …
  generalize hM : |c| * _ = M
  --> M : ℝ
  --> hM : |c| * ((↑(n * (n - 1)) * b ^ (n - 2) + t * b ^ n * (↑(4 * n + 2) + 4 * t * b ^ 2)) * rexp (-t * a ^ 2)) = M
  --> ⊢ (1 - l) * (c * (a ^ n * rexp (-t * a ^ 2)) - (b - a) ^ 2 / 8 * M) + l * (c * (b ^ n * rexp (-t * b ^ 2)) - (b - a) ^ 2 / 8 * M) ≤ …
  have de (x : ℝ) : HasDerivAt (fun x => exp (-t * x ^ 2)) (-2 * t * x * exp (-t * x ^ 2)) x := ((hasDerivAt_pow 2 x).const_mul (-t)).exp.congr_deriv (by simp; /-> x : ℝ  ⊢ rexp (-(t * x ^ 2)) * (t * (2 * x)) = 2 * t * x * rexp (-(t * x ^ 2)) -/ ring)
  have d1 x : HasDerivAt (fun x => c * (x ^ n * exp (-t * x ^ 2)) - M / 2 * x ^ 2) (c * ((n * x ^ (n - 1) - 2 * t * x ^ (n + 1)) * exp (-t * x ^ 2)) - M * x) x :=
    ((((hasDerivAt_pow n x).fun_mul (de x)).const_mul c).fun_sub ((hasDerivAt_pow 2 x).const_mul _)).congr_deriv (by simp; /-> x : ℝ  ⊢ c * (↑n * x ^ (n - 1) * rexp (-(t * x ^ 2)) + -(x ^ n * (2 * t * x * rexp (-(t * x ^ 2))))) - M / 2 * (2 * x) = c * ((↑n * x ^ (n - 1) - 2 * t * x ^ (n + 1)) * rexp (-(t * x ^ 2))) - M * x -/ ring)
  have d2 x : HasDerivAt (fun x => c * ((n * x ^ (n - 1) - 2 * t * x ^ (n + 1)) * exp (-t * x ^ 2)) - M * x)
      (c * (((n * (n - 1) : ℕ) * x ^ (n - 2) + t * x ^ n * (-(4 * n + 2 : ℕ) + 4 * t * x ^ 2)) * exp (-t * x ^ 2)) - M) x :=
    ((((((hasDerivAt_pow _ x).const_mul _).fun_sub ((hasDerivAt_pow _ x).const_mul _)).fun_mul (de x)).const_mul c).fun_sub ((hasDerivAt_id' x).const_mul _)).congr_deriv (by
      --> x : ℝ
      --> ⊢ c * ((↑n * (↑(n - 1) * x ^ (n - 1 - 1)) - 2 * t * (↑(n + 1) * x ^ (n + 1 - 1))) * rexp (-t * x ^ 2) + (↑n * x ^ (n - 1) - 2 * t * x ^ (n + 1)) * (-2 * t * x * rexp (-t * x ^ 2))) - M * 1 = c * ((↑(n * (n - 1)) * x ^ (n - 2) + t * x ^ n * (-↑(4 * n + 2) + 4 * t * x ^ 2)) * rexp (-t * x ^ 2)) - M
      generalize exp _ = e; /-> e : ℝ  ⊢ c * (… * e + … * (-2 * t * x * e)) - M * 1 = c * (… * e) - M -/ interval_cases n <;> norm_num <;> first | ring1 | (left; ring1))
  have := (concaveOn_of_hasDerivWithinAt2_nonpos (convex_Icc a b) (fun x _ => (d1 x).continuousAt.continuousWithinAt)
    (fun x _ => (d1 x).hasDerivWithinAt) (fun x _ => (d2 x).hasDerivWithinAt) fun x hx => ?_).2 ⟨le_rfl, ab⟩ ⟨ab, le_rfl⟩ l1 l0 (by ring)
  --> this : (1 - l) • (fun x => c * (x ^ n * rexp (-t * x ^ 2)) - M / 2 * x ^ 2) a + l • (fun x => c * (x ^ n * rexp (-t * x ^ 2)) - M / 2 * x ^ 2) b ≤ (fun x => c * (x ^ n * rexp (-t * x ^ 2)) - M / 2 * x ^ 2) ((1 - l) • a + l • b)
  · simp only [smul_eq_mul] at this
    --> this : (1 - l) * (c * (a ^ n * rexp (-t * a ^ 2)) - M / 2 * a ^ 2) + l * (c * (b ^ n * rexp (-t * b ^ 2)) - M / 2 * b ^ 2) ≤ c * (((1 - l) * a + l * b) ^ n * rexp (-t * ((1 - l) * a + l * b) ^ 2)) - M / 2 * ((1 - l) * a + l * b) ^ 2
    have b0 := a0.trans ab
    --> b0 : 0 ≤ b
    have m : 0 ≤ M * ((b - a) ^ 2 * (2 * l - 1) ^ 2) := by rw [← hM]; /-> ⊢ 0 ≤ |c| * ((↑(n * (n - 1)) * b ^ (n - 2) + t * b ^ n * (↑(4 * n + 2) + 4 * t * b ^ 2)) * rexp (-t * a ^ 2)) * ((b - a) ^ 2 * (2 * l - 1) ^ 2) -/ positivity
    linear_combination this + m / 8
  --> x : ℝ;  hx : x ∈ interior (Set.Icc a b)
  --> ⊢ c * ((↑(n * (n - 1)) * x ^ (n - 2) + t * x ^ n * (-↑(4 * n + 2) + 4 * t * x ^ 2)) * rexp (-t * x ^ 2)) - M ≤ 0
  obtain ⟨ax, xb⟩ := interior_subset hx
  --> ax : a ≤ x;  xb : x ≤ b
  have x0 := a0.trans ax
  --> x0 : 0 ≤ x
  have b0 := a0.trans ab
  --> b0 : 0 ≤ b
  rw [sub_nonpos, ← hM]; refine (le_abs_self _).trans ?_
  --> ⊢ |…| ≤ |c| * ((↑(n * (n - 1)) * b ^ (n - 2) + t * b ^ n * (↑(4 * n + 2) + 4 * t * b ^ 2)) * rexp (-t * a ^ 2))
  rw [abs_mul, abs_mul, abs_exp]; gcongr _ * (?_ * exp ?_)
  --> ⊢ |↑(n * (n - 1)) * x ^ (n - 2) + …| ≤ ↑(n * (n - 1)) * b ^ (n - 2) + …
  · refine (abs_add_le _ _).trans ?_
    --> ⊢ |↑(n * (n - 1)) * x ^ (n - 2)| + |…| ≤ …
    rw [abs_of_nonneg (by positivity), abs_mul, abs_of_nonneg (by positivity)]; gcongr
    --> ⊢ |-↑(4 * n + 2) + 4 * t * x ^ 2| ≤ ↑(4 * n + 2) + 4 * t * b ^ 2
    refine (abs_add_le _ _).trans ?_
    --> ⊢ |(-↑(4 * n + 2))| + |4 * t * x ^ 2| ≤ ↑(4 * n + 2) + 4 * t * b ^ 2
    rw [abs_neg, Nat.abs_cast, abs_of_nonneg (by positivity)]; /-> ⊢ ↑(4 * n + 2) + 4 * t * x ^ 2 ≤ ↑(4 * n + 2) + 4 * t * b ^ 2 -/ gcongr
  --> ⊢ -t * x ^ 2 ≤ -t * a ^ 2
  · nlinarith [pow_le_pow_left₀ a0 ax 2]
lemma lo1_out {c t a r : ℝ} {n : ℕ} (h : tok c n t a = 1) (a0 : 0 < a) (ar : a ≤ r) : lo1 c n t a a a 0 ≤ c * (r ^ n * exp (-t * r ^ 2)) := by
  obtain ⟨t0, h⟩ := ite10.1 h
  --> t0 : 0 ≤ t;  h : t = 0 ∧ 0 ≤ c ∨ ↑n ≤ 2 * t * a ^ 2
  have r0 := a0.trans_le ar
  --> r0 : 0 < r
  simp only [lo1, if_true]; split_ifs with e
  --> e : t = 0  ⊢ c * a ^ n ≤ c * (r ^ n * rexp (-t * r ^ 2))
  · rcases h with h | h
    --> h : t = 0 ∧ 0 ≤ c
    · have := h.2; simp [e]; /-> this : 0 ≤ c  ⊢ c * a ^ n ≤ c * r ^ n -/ gcongr
    --> h : ↑n ≤ 2 * t * a ^ 2
    · simp [e] at h; /-> h : n = 0 -/ simp [e, h]
  --> e : ¬t = 0  ⊢ min c 0 * (a ^ n * rexp (-t * a ^ 2)) ≤ c * (r ^ n * rexp (-t * r ^ 2))
  have h := h.resolve_left (e ·.1)
  --> h : ↑n ≤ 2 * t * a ^ 2
  refine (mul_le_mul_of_nonpos_left ?_ (min_le_right _ _)).trans (mul_le_mul_of_nonneg_right (min_le_left _ _) (by positivity))
  --> ⊢ r ^ n * rexp (-t * r ^ 2) ≤ a ^ n * rexp (-t * a ^ 2)
  obtain ⟨u, u0, rfl⟩ : ∃ u ≥ 0, r = a * (u + 1) := ⟨(r - a) / a, div_nonneg (by linarith) a0.le, by field_simp; /-> ⊢ r = r - a + a -/ ring⟩
  --> ⊢ (a * (u + 1)) ^ n * rexp (-t * (a * (u + 1)) ^ 2) ≤ a ^ n * rexp (-t * a ^ 2)
  calc _ ≤ (a * exp u) ^ n * exp (-t * (a * (u + 1)) ^ 2) := by gcongr; /-> ⊢ u + 1 ≤ rexp u -/ exact add_one_le_exp u
    _ ≤ _ := by rw [mul_pow, mul_assoc, ← exp_nat_mul, ← exp_add]; gcongr; /-> ⊢ ↑n * u + -t * (a * (u + 1)) ^ 2 ≤ -t * a ^ 2 -/ nlinarith [mul_nonneg t0 (sq_nonneg (a * u))]
lemma los_eq (c r : ℝ) (n i) : c * (r ^ n * gs i (r ^ 2)) = ∑ k ∈ range (gl i), c * gc i k * (r ^ n * exp (-gt i k * r ^ 2)) := by
  simp only [gs, mul_sum]; /-> ⊢ ∑ i_1 ∈ range (gl i), c * (r ^ n * (gc i i_1 * rexp (-gt i i_1 * r ^ 2))) = … -/ sr
lemma rad_ok {z c1 c2 c3 d0 t0 d1 t1 d2 t2 g0 g2 r0 : ℝ} {n i1 i2 i3 i4 m : ℕ} (h : rad z n c1 i1 c2 i2 c3 i3 d0 t0 d1 t1 d2 t2 g0 g2 i4 r0 m = 1)
    (hn : n ≤ 2) (r : ℝ) (h0 : 0 ≤ r) (h1 : r0 ≤ r) : ∃ f > 0, 1 ≤ f * (g0 + g2 * r ^ 2 + gs i4 (r ^ 2)) ∧
    f = z + c1 * (r ^ n * gs i1 (r ^ 2)) + c2 * (r ^ n * gs i2 (r ^ 2)) + c3 * (r ^ n * gs i3 (r ^ 2)) +
      d0 * (r ^ 0 * exp (-t0 * r ^ 2)) + d1 * (r ^ 1 * exp (-t1 * r ^ 2)) + d2 * (r ^ 2 * exp (-t2 * r ^ 2)) := by
  simp only [rad, pok, ite10] at h
  obtain ⟨y0, k1, k2, k3, k4, k5, k6, k7, k8, w, h⟩ := h
  --> y0 : 0 < rg m m;  k1 : toks c1 n i1 (rg m m) = 1;  k2 : toks c2 n i2 (rg m m) = 1
  --> k3 : toks c3 n i3 (rg m m) = 1;  k4 : tok d0 0 t0 (rg m m) = 1;  k5 : tok d1 1 t1 (rg m m) = 1
  --> k6 : tok d2 2 t2 (rg m m) = 1;  k7 : tok g2 2 0 (rg m m) = 1;  k8 : toks 1 0 i4 (rg m m) = 1
  have K {x y f g : ℝ} (w : 0 < x ∧ 1 ≤ x * y) (a : x ≤ f) (b : y ≤ g) : ∃ e > 0, 1 ≤ e * g ∧ e = f :=
    ⟨f, by linarith, w.2.trans (mul_le_mul a b (by nlinarith) (by linarith)), rfl⟩
  rcases ivt (rg m) r (by simpa [rg]) m with k | ⟨j, jm, ar, rb⟩
  --> k : rg m m ≤ r
  · have S {c n i} (h : toks c n i (rg m m) = 1) : los c n i (rg m m) (rg m m) (rg m m) 0 ≤ c * (r ^ n * gs i (r ^ 2)) := by
      rw [los_eq]; /-> ⊢ los c n i (rg m m) (rg m m) (rg m m) 0 ≤ ∑ k ∈ range (gl i), c * gc i k * (r ^ n * rexp (-gt i k * r ^ 2)) -/ exact sum_le_sum fun j hj => lo1_out (ite10.1 h j (mem_range.1 hj)) y0 k
    refine K w (by linarith only [S k1, S k2, S k3, lo1_out k4 y0 k, lo1_out k5 y0 k, lo1_out k6 y0 k]) ?_
    --> ⊢ g0 + lo1 g2 2 0 (rg m m) (rg m m) (rg m m) 0 + los 1 0 i4 (rg m m) (rg m m) (rg m m) 0 ≤ g0 + g2 * r ^ 2 + gs i4 (r ^ 2)
    have := lo1_out k7 y0 k; simp at this; /-> this : lo1 g2 2 0 (rg m m) (rg m m) (rg m m) 0 ≤ g2 * r ^ 2 -/ linarith only [this, S k8]
  --> j : ℕ;  jm : j < m;  ar : rg m j ≤ r;  rb : r ≤ rg m (j + 1)
  have a0 : 0 ≤ rg m j := by unfold rg; /-> ⊢ 0 ≤ if j = 0 then 0 else rexp (3 * (↑(2 * j) / ↑m - 1.05) + 16 * (↑(2 * j) / ↑m - 1.05) ^ 3) -/ positivity
  obtain ⟨p, q⟩ := (h j jm).resolve_left (by linarith)
  clear h w; generalize rg m j = a at *; generalize rg m (j + 1) = b at *
  --> a : ℝ;  ar : a ≤ r;  a0 : 0 ≤ a;  b : ℝ;  rb : r ≤ b
  --> p : 0 < z + los c1 n i1 a b a 1 + los c2 n i2 a b a 1 + los c3 n i3 a b a 1 + lo1 d0 0 t0 a b a 1 + lo1 d1 1 t1 a b a 1 + lo1 d2 2 t2 a b a 1 ∧ 1 ≤ (z + los c1 n i1 a b a 1 + los c2 n i2 a b a 1 + los c3 n i3 a b a 1 + lo1 d0 0 t0 a b a 1 + lo1 d1 1 t1 a b a 1 + lo1 d2 2 t2 a b a 1) * (g0 + lo1 g2 2 0 a b a 1 + los 1 0 i4 a b a 1)
  --> q : 0 < z + los c1 n i1 a b b 1 + los c2 n i2 a b b 1 + los c3 n i3 a b b 1 + lo1 d0 0 t0 a b b 1 + lo1 d1 1 t1 a b b 1 + lo1 d2 2 t2 a b b 1 ∧ 1 ≤ (z + los c1 n i1 a b b 1 + los c2 n i2 a b b 1 + los c3 n i3 a b b 1 + lo1 d0 0 t0 a b b 1 + lo1 d1 1 t1 a b b 1 + lo1 d2 2 t2 a b b 1) * (g0 + lo1 g2 2 0 a b b 1 + los 1 0 i4 a b b 1)
  obtain ⟨l, l0, l1, e⟩ := seg ar rb
  --> l : ℝ;  l0 : 0 ≤ l;  l1 : 0 ≤ 1 - l;  e : r = (1 - l) * a + l * b
  have L c {n} (hn : n ≤ 2) {t} (t0 : 0 ≤ t) := lo1_in c hn t0 a0 (ar.trans rb) l0 l1
  --> L : ∀ (c : ℝ) {n : ℕ}, n ≤ 2 → ∀ {t : ℝ}, 0 ≤ t → (1 - l) * lo1 c n t a b a 1 + l * lo1 c n t a b b 1 ≤ c * (((1 - l) * a + l * b) ^ n * rexp (-t * ((1 - l) * a + l * b) ^ 2))
  rw [← e] at L
  --> L : ∀ (c : ℝ) {n : ℕ}, n ≤ 2 → ∀ {t : ℝ}, 0 ≤ t → … ≤ c * (r ^ n * rexp (-t * r ^ 2))
  have S c {n} (hn : n ≤ 2) i : (1 - l) * los c n i a b a 1 + l * los c n i a b b 1 ≤ c * (r ^ n * gs i (r ^ 2)) := by
    rw [los_eq, los, los, mul_sum, mul_sum, ← sum_add_distrib]; /-> ⊢ ∑ x ∈ range (gl i), ((1 - l) * lo1 (c * gc i x) n (gt i x) a b a 1 + l * lo1 (c * gc i x) n (gt i x) a b b 1) ≤ ∑ k ∈ range (gl i), c * gc i k * (r ^ n * rexp (-gt i k * r ^ 2)) -/ exact sum_le_sum fun j _ => L _ hn (gt_nn _ _)
  have C {x y u v : ℝ} (p : 0 < x ∧ 1 ≤ x * y) (q : 0 < u ∧ 1 ≤ u * v) : 0 < (1 - l) * x + l * u ∧ 1 ≤ ((1 - l) * x + l * u) * ((1 - l) * y + l * v) := by
    have y0 : 0 < y := pos_of_mul_pos_right (one_pos.trans_le p.2) p.1.le
    have v0 : 0 < v := pos_of_mul_pos_right (one_pos.trans_le q.2) q.1.le
    have : 2 ≤ x * v + u * y := le_of_sq_le_sq (by linear_combination sq_nonneg (x * v - u * y) + 4 * one_le_mul_of_one_le_of_one_le p.2 q.2) (by have := p.1; have := q.1; /-> this✝ : 0 < x;  this : 0 < u  ⊢ 0 ≤ x * v + u * y -/ positivity)
    exact ⟨convex_Ioi (0:ℝ) p.1 q.1 l1 l0 (by ring), by linear_combination mul_le_mul_of_nonneg_left this (mul_nonneg l0 l1) + (1 - l) ^ 2 * p.2 + l ^ 2 * q.2⟩
  refine K (C p q) (by linear_combination S c1 hn i1 + S c2 hn i2 + S c3 hn i3 + L d0 zero_le_two (ite10.1 k4).1 + L d1 one_le_two (ite10.1 k5).1 + L d2 le_rfl (ite10.1 k6).1) ?_
  --> ⊢ (1 - l) * (g0 + lo1 g2 2 0 a b a 1 + los 1 0 i4 a b a 1) + l * (g0 + lo1 g2 2 0 a b b 1 + los 1 0 i4 a b b 1) ≤ g0 + g2 * r ^ 2 + gs i4 (r ^ 2)
  have := L g2 le_rfl le_rfl; simp at this; /-> this : (1 - l) * lo1 g2 2 0 a b a 1 + l * lo1 g2 2 0 a b b 1 ≤ g2 * r ^ 2 -/ linear_combination this + S 1 zero_le_two i4
lemma gs_bd (i) {α : Type*} [TopologicalSpace α] {s : α → ℝ} (p : ∀ x, 0 ≤ s x) (c : Continuous s) : Bd fun x => gs i (s x) :=
  Bd.sum _ fun k => (Bd.const _).mul (bd_exp (gt_nn i k) p c)
@[fun_prop] lemma gs_c (i) : Continuous (gs i) := by unfold gs; /-> ⊢ Continuous fun s => ∑ k ∈ range (gl i), gc i k * rexp (-gt i k * s) -/ fun_prop
def GP (i : ℕ) := ∀ k < gl i, 0 ≤ gc i k
lemma GP.anti {i} (h : GP i) {a b : ℝ} (k : a ≤ b) : gs i b ≤ gs i a :=
  sum_le_sum fun j hj => mul_le_mul_of_nonneg_left (exp_le_exp.2 (by nlinarith [gt_nn i j])) (h j (mem_range.1 hj))
lemma GP.nn {i} (h : GP i) (a) : 0 ≤ gs i a := sum_nonneg fun j hj => mul_nonneg (h j (mem_range.1 hj)) (exp_pos _).le
lemma md_le {l u x : ℝ} (a : l ≤ x) (b : x ≤ u) (c) : md l u c ≤ (x - c) ^ 2 := by
  rw [md, ← sq_abs (x - c)]; gcongr
  --> ⊢ max (max (l - c) (c - u)) 0 ≤ |x - c|
  exact max_le (max_le (by linarith [le_abs_self (x - c)]) (by linarith [neg_le_abs (x - c)])) (abs_nonneg _)
lemma le_xd {l u x : ℝ} (a : l ≤ x) (b : x ≤ u) (c) : (x - c) ^ 2 ≤ xd l u c :=
  le_max_iff.2 ((le_total x c).imp (fun _ => by nlinarith) fun _ => by nlinarith)
variable [HF]
@[simp] lemma gs0 (s) : gs 0 s = 0 := by simp [gs, f_core.1]
@[simp] lemma gs1 (s) : gs 1 s = 1 := by simp [gs, f_core.2.1, f_core.2.2.1, f_core.2.2.2.1, gt]
lemma kap0 : 0 < kap := f_core.2.2.2.2.1
lemma HH0 : 0 < HH := f_core.2.2.2.2.2
lemma hardy_ok {z w i1 i2 i3 c a b h m} (k : hardy z w i1 i2 i3 c a b h m = 1) : Hd z (fun s => w * gs i1 s + gs i2 s - gs i3 s) b h := by
  obtain ⟨z0, c0, a0, b0, -, h0, k⟩ := ite10.1 k
  --> z0 : 0 < z;  c0 : 0 < c;  a0 : 0 < a;  b0 : 0 ≤ b;  h0 : 0 < h
  --> k : rad (1 - z) 1 w i1 1 i2 (-1) i3 c a (-(c ^ 2 / (2 * h))) (2 * a - b) (-(c * a)) a 1 0 0 0 m = 1
  have B i := gs_bd i abs_nonneg continuous_abs
  --> B : ∀ (i : ℕ), Bd fun x => gs i |x|
  refine ⟨z0, b0, h0, (((Bd.const w).mul (B _)).add (B _)).sub (B _), c, c0, a, a0, fun r r0 => ?_⟩
  --> r : ℝ;  r0 : r > 0
  --> ⊢ z ≤ r * … (r ^ 2) + c * rexp (-a * r ^ 2) - c ^ 2 / (2 * h) * (r * rexp (-(2 * a - b) * r ^ 2)) - c * a * (r ^ 2 * rexp (-a * r ^ 2))
  obtain ⟨_, -, k, rfl⟩ := rad_ok k one_le_two r r0.le r0.le
  --> k : 1 ≤ (1 - z + w * (r ^ 1 * gs i1 (r ^ 2)) + 1 * (r ^ 1 * gs i2 (r ^ 2)) + -1 * (r ^ 1 * gs i3 (r ^ 2)) + c * (r ^ 0 * rexp (-a * r ^ 2)) + -(c ^ 2 / (2 * h)) * (r ^ 1 * rexp (-(2 * a - b) * r ^ 2)) + -(c * a) * (r ^ 2 * rexp (-a * r ^ 2))) * (1 + 0 * r ^ 2 + gs 0 (r ^ 2))
  rw [gs0] at k; /-> k : 1 ≤ … * (1 + 0 * r ^ 2 + 0) -/ linear_combination k
def Rinv (c : ℝ) (i j : ℕ) := ∀ s ≥ 0, 0 < c + gs i s ∧ 1 ≤ (c + gs i s) * gs j s
lemma rinv_ok {c i j m} (k : rinv c i j m = 1) : Rinv c i j := fun s s0 => by
  --> ⊢ 0 < c + gs i s ∧ 1 ≤ (c + gs i s) * gs j s
  obtain ⟨_, p, k, rfl⟩ := rad_ok k zero_le_two √s (sqrt_nonneg _) (sqrt_nonneg _)
  --> p : c + 1 * (√s ^ 0 * gs i (√s ^ 2)) + 0 * (√s ^ 0 * gs 0 (√s ^ 2)) + 0 * (√s ^ 0 * gs 0 (√s ^ 2)) + 0 * (√s ^ 0 * rexp (-0 * √s ^ 2)) + 0 * (√s ^ 1 * rexp (-0 * √s ^ 2)) + 0 * (√s ^ 2 * rexp (-0 * √s ^ 2)) > 0
  --> k : 1 ≤ (c + 1 * (√s ^ 0 * gs i (√s ^ 2)) + 0 * (√s ^ 0 * gs 0 (√s ^ 2)) + 0 * (√s ^ 0 * gs 0 (√s ^ 2)) + 0 * (√s ^ 0 * rexp (-0 * √s ^ 2)) + 0 * (√s ^ 1 * rexp (-0 * √s ^ 2)) + 0 * (√s ^ 2 * rexp (-0 * √s ^ 2))) * (0 + 0 * √s ^ 2 + gs j (√s ^ 2))
  rw [sq_sqrt s0] at k p; /-> p : c + 1 * (√s ^ 0 * gs i s) + 0 * (√s ^ 0 * gs 0 s) + 0 * (√s ^ 0 * gs 0 s) + 0 * (√s ^ 0 * rexp (-0 * s)) + 0 * (√s ^ 1 * rexp (-0 * s)) + 0 * (s * rexp (-0 * s)) > 0;  k : 1 ≤ (c + 1 * (√s ^ 0 * gs i s) + 0 * (√s ^ 0 * gs 0 s) + 0 * (√s ^ 0 * gs 0 s) + 0 * (√s ^ 0 * rexp (-0 * s)) + 0 * (√s ^ 1 * rexp (-0 * s)) + 0 * (s * rexp (-0 * s))) * (0 + 0 * s + gs j s) -/ constructor <;> linarith
lemma Rinv.amg {c i j} (h : Rinv c i j) {s} (s0 : 0 ≤ s) (a b : ℝ) : 2 * (a * b) ≤ gs j s * (a * a) + (c + gs i s) * (b * b) := by
  obtain ⟨p, q⟩ := h s s0
  --> p : 0 < c + gs i s;  q : 1 ≤ (c + gs i s) * gs j s
  exact le_of_mul_le_mul_left (by linear_combination sq_nonneg (a - (c + gs i s) * b) + a ^ 2 * q) p
lemma rle_ok {c i j r m} (k : rle c i j r m = 1) {s} (s0 : 0 ≤ s) (h : r ≤ √s) : gs i s ≤ c + gs j s := by
  obtain ⟨_, -, k, rfl⟩ := rad_ok k zero_le_two √s (sqrt_nonneg _) h
  --> k : 1 ≤ (1 + c + -1 * (√s ^ 0 * gs i (√s ^ 2)) + 1 * (√s ^ 0 * gs j (√s ^ 2)) + 0 * (√s ^ 0 * gs 0 (√s ^ 2)) + 0 * (√s ^ 0 * rexp (-0 * √s ^ 2)) + 0 * (√s ^ 1 * rexp (-0 * √s ^ 2)) + 0 * (√s ^ 2 * rexp (-0 * √s ^ 2))) * (1 + 0 * √s ^ 2 + gs 0 (√s ^ 2))
  rw [sq_sqrt s0, gs0] at k; /-> k : 1 ≤ (1 + c + -1 * (√s ^ 0 * gs i s) + 1 * (√s ^ 0 * gs j s) + 0 * (√s ^ 0 * 0) + 0 * (√s ^ 0 * rexp (-0 * s)) + 0 * (√s ^ 1 * rexp (-0 * s)) + 0 * (s * rexp (-0 * s))) * (1 + 0 * s + 0) -/ linarith
lemma rcou_ok {z c i j r m} (k : rcou z c i j r m = 1) {s} (s0 : 0 < s) (h : r ≤ √s) : gs i s + gs j s - c ≤ z / √s := by
  obtain ⟨_, -, k, rfl⟩ := rad_ok k one_le_two √s (sqrt_nonneg _) h
  --> k : 1 ≤ (1 + z + -1 * (√s ^ 1 * gs i (√s ^ 2)) + -1 * (√s ^ 1 * gs j (√s ^ 2)) + 0 * (√s ^ 1 * gs 0 (√s ^ 2)) + 0 * (√s ^ 0 * rexp (-0 * √s ^ 2)) + c * (√s ^ 1 * rexp (-0 * √s ^ 2)) + 0 * (√s ^ 2 * rexp (-0 * √s ^ 2))) * (1 + 0 * √s ^ 2 + gs 0 (√s ^ 2))
  rw [sq_sqrt s0.le] at k; simp at k; rw [le_div_iff₀ (sqrt_pos.2 s0)]; /-> k : 1 ≤ 1 + z + -(√s * gs i s) + -(√s * gs j s) + c * √s  ⊢ (gs i s + gs j s - c) * √s ≤ z -/ linarith

def wB (s : V) (a : Fin 3 → Fin 3) : ℝ := ∏ d, bw (a d) (s d) (s d)
lemma bw_nn (a) {s : ℝ} (h : 0 ≤ s) (k : s ≤ 1) : 0 ≤ bw a s s := by unfold bw; /-> ⊢ 0 ≤ if a = 0 then (1 - s) * (1 - s) / 2 else if a = 1 then (1 + s + s) / 2 - s * s else s * s / 2 -/ split_ifs <;> nlinarith
lemma bw_sum (s) : ∑ a : Fin 3, bw a s s = 1 := by simp [Fin.sum_univ_three, bw]; /-> ⊢ (1 - s) * (1 - s) / 2 + ((1 + s + s) / 2 - s * s) + s * s / 2 = 1 -/ ring
lemma wB_nn {s : V} (h : ∀ d, 0 ≤ s d ∧ s d ≤ 1) (a) : 0 ≤ wB s a := prod_nonneg fun d _ => bw_nn _ (h d).1 (h d).2
lemma wB_prod (s : V) (f : Fin 3 → Fin 3 → ℝ) : ∑ a, wB s a * ∏ d, f d (a d) = ∏ d, ∑ a : Fin 3, bw a (s d) (s d) * f d a := by
  rw [Fintype.prod_sum]; /-> ⊢ ∑ a, wB s a * ∏ d, f d (a d) = ∑ x, ∏ i, bw (↑(x i)) (s i) (s i) * f i (x i) -/ simp only [wB, prod_mul_distrib]
lemma wB_sum (s) : ∑ a, wB s a = 1 := by simpa [bw_sum] using wB_prod s 1
lemma grid {n : ℕ} (n0 : 0 < n) {s : ℝ} (a : 0 ≤ s) (b : s ≤ 1) : ∃ j < n, j / n ≤ s ∧ s ≤ (j + 1 : ℕ) / n := by
  rcases ivt (fun j => j / n) s (by simpa) (n - 1) with h | ⟨j, p, q⟩
  --> h : ↑(n - 1) / ↑n ≤ s
  · exact ⟨n - 1, by omega, h, by rwa [Nat.sub_add_cancel n0, div_self (by positivity)]⟩
  --> j : ℕ;  p : j < n - 1;  q : ↑j / ↑n ≤ s ∧ s ≤ ↑(j + 1) / ↑n
  · exact ⟨j, by omega, q⟩
lemma qmin {a b x A : ℝ} (f : ℝ → ℝ) (h : a ≤ x) (k : x ≤ b) (A0 : 0 ≤ A)
    (e : ∀ l, f ((1 - l) * a + l * b) = (1 - l) * f a + l * f b + A * l * (1 - l) * (b - a) ^ 2) : min (f a) (f b) ≤ f x := by
  obtain ⟨l, l0, l1, rfl⟩ := seg h k
  --> l : ℝ;  l0 : 0 ≤ l;  l1 : 0 ≤ 1 - l;  h : a ≤ (1 - l) * a + l * b;  k : (1 - l) * a + l * b ≤ b
  --> ⊢ min (f a) (f b) ≤ f ((1 - l) * a + l * b)
  have : 0 ≤ A * l * (1 - l) * (b - a) ^ 2 := by positivity
  rw [e]; /-> ⊢ min (f a) (f b) ≤ (1 - l) * f a + l * f b + A * l * (1 - l) * (b - a) ^ 2 -/ linear_combination this + mul_le_mul_of_nonneg_left (min_le_left (f a) (f b)) l1 + l * min_le_right (f a) (f b)
lemma spl1_ok {t t0 t2 e c h Y : ℝ} {m n} (k : spl1 t t0 t2 e c h Y m n = 1) (p : 0 ≤ t) (tt : t0 ≤ t) (t2t : t ≤ t2) (e0 : 0 ≤ e) (c0 : 0 ≤ c) (h0 : 0 ≤ h)
    (y s : ℝ) (s0 : 0 ≤ s) (s1 : s ≤ 1) : exp (-t * y ^ 2) ≤ e * exp (-t0 * y ^ 2) + c * ∑ a ∈ range 3, bw a s s * exp (-t2 * (y + h * (s + 1 / 2 - a)) ^ 2) := by
  wlog y0 : 0 ≤ y generalizing y s
  --> this : ∀ (y s : ℝ), 0 ≤ s → s ≤ 1 → 0 ≤ y → rexp (-t * y ^ 2) ≤ e * rexp (-t0 * y ^ 2) + c * ∑ a ∈ range 3, bw a s s * rexp (-t2 * (y + h * (s + 1 / 2 - ↑a)) ^ 2)
  --> y0 : ¬0 ≤ y
  · have := this (-y) (1 - s) (by linarith) (by linarith) (by linarith)
    --> this : rexp (-t * (-y) ^ 2) ≤ e * rexp (-t0 * (-y) ^ 2) + c * ∑ a ∈ range 3, bw a (1 - s) (1 - s) * rexp (-t2 * (-y + h * (1 - s + 1 / 2 - ↑a)) ^ 2)
    rw [neg_sq] at this; refine this.trans_eq ?_
    --> this : rexp (-t * y ^ 2) ≤ e * rexp (-t0 * y ^ 2) + …
    --> ⊢ e * rexp (-t0 * y ^ 2) + c * ∑ a ∈ range 3, bw a (1 - s) (1 - s) * rexp (-t2 * (-y + h * (1 - s + 1 / 2 - ↑a)) ^ 2) = …
    congr 2; simp [sum3, bw]; ring_nf
  --> y0 : 0 ≤ y
  simp only [spl1, ite10] at k
  --> k : t2 = 0 ∧ 1 ≤ c ∨ 0 < m ∧ 0 < n ∧ 0 < Y ∧ 1 ≤ e * rexp ((t - t0) * Y ^ 2) ∧ ∀ i < m, ∀ j < n, 1 ≤ e * rexp ((t - t0) * md (Y * (↑i / ↑m)) (Y * (↑(i + 1) / ↑m)) 0) + c * ∑ x ∈ range 3, min (bw x (↑j / ↑n) (↑j / ↑n)) (bw x (↑(j + 1) / ↑n) (↑(j + 1) / ↑n)) * rexp (spm t t2 (Y * (↑i / ↑m)) (Y * (↑(i + 1) / ↑m)) (h * (↑j / ↑n + 1 / 2 - ↑x)) (h * (↑(j + 1) / ↑n + 1 / 2 - ↑x)))
  rcases k with ⟨rfl, c1⟩ | ⟨m0, n0, Y0, k, K⟩
  --> c1 : 1 ≤ c;  t2t : t ≤ 0
  --> ⊢ rexp (-t * y ^ 2) ≤ e * rexp (-t0 * y ^ 2) + c * ∑ a ∈ range 3, bw a s s * rexp (-0 * (y + h * (s + 1 / 2 - ↑a)) ^ 2)
  · simp only [neg_zero, zero_mul, exp_zero, mul_one, sum_range, bw_sum]
    --> ⊢ rexp (-t * y ^ 2) ≤ e * rexp (-t0 * y ^ 2) + c
    exact le_add_of_nonneg_of_le (by positivity) ((exp_le1 p (sq_nonneg _)).trans c1)
  --> m0 : 0 < m;  n0 : 0 < n;  Y0 : 0 < Y;  k : 1 ≤ e * rexp ((t - t0) * Y ^ 2)
  --> K : ∀ i < m, ∀ j < n, 1 ≤ e * rexp ((t - t0) * md (Y * (↑i / ↑m)) (Y * (↑(i + 1) / ↑m)) 0) + c * ∑ x ∈ range 3, min (bw x (↑j / ↑n) (↑j / ↑n)) (bw x (↑(j + 1) / ↑n) (↑(j + 1) / ↑n)) * rexp (spm t t2 (Y * (↑i / ↑m)) (Y * (↑(i + 1) / ↑m)) (h * (↑j / ↑n + 1 / 2 - ↑x)) (h * (↑(j + 1) / ↑n + 1 / 2 - ↑x)))
  suffices 1 ≤ e * exp ((t - t0) * y ^ 2) + c * ∑ a ∈ range 3, bw a s s * exp (spe t t2 y (h * (s + 1 / 2 - a))) by
    --> this : 1 ≤ e * rexp ((t - t0) * y ^ 2) + c * ∑ a ∈ range 3, bw a s s * rexp (spe t t2 y (h * (s + 1 / 2 - ↑a)))
    refine (le_mul_of_one_le_left (exp_pos _).le this).trans_eq ?_
    --> ⊢ (e * rexp ((t - t0) * y ^ 2) + c * ∑ a ∈ range 3, bw a s s * rexp (spe t t2 y (h * (s + 1 / 2 - ↑a)))) * rexp (-t * y ^ 2) = …
    simp only [add_mul, mul_assoc, sum_mul, ← exp_add, spe]; /-> ⊢ e * rexp ((t - t0) * y ^ 2 + -t * y ^ 2) + c * ∑ x ∈ range 3, bw x s s * rexp (t * y ^ 2 - t2 * (y + h * (s + 1 / 2 - ↑x)) ^ 2 + -t * y ^ 2) = … -/ ring_nf
  rcases le_total Y y with l | l
  --> l : Y ≤ y
  · exact le_add_of_le_of_nonneg (k.trans (by gcongr)) (mul_nonneg c0 (sum_nonneg fun a _ => mul_nonneg (bw_nn a s0 s1) (exp_pos _).le))
  --> l : y ≤ Y
  obtain ⟨i, im, a1, a2⟩ := grid m0 (div_nonneg y0 Y0.le) ((div_le_one Y0).2 l)
  --> i : ℕ;  im : i < m;  a1 : ↑i / ↑m ≤ y / Y;  a2 : y / Y ≤ ↑(i + 1) / ↑m
  rw [le_div_iff₀' Y0] at a1; rw [div_le_iff₀' Y0] at a2
  --> a1 : Y * (↑i / ↑m) ≤ y;  a2 : y ≤ Y * (↑(i + 1) / ↑m)
  obtain ⟨j, jn, b1, b2⟩ := grid n0 s0 s1
  --> j : ℕ;  jn : j < n;  b1 : ↑j / ↑n ≤ s;  b2 : s ≤ ↑(j + 1) / ↑n
  have b0 : (0:ℝ) ≤ j / n := by positivity
  have b3 : ((j + 1 : ℕ) : ℝ) / n ≤ 1 := div_le_one_of_le₀ (mod_cast jn) n.cast_nonneg
  refine (K i im j jn).trans (add_le_add ?_ (mul_le_mul_of_nonneg_left (sum_le_sum fun a _ => mul_le_mul ?_ (exp_le_exp.2 ?_) (exp_pos _).le (bw_nn a s0 s1)) c0)) <;> clear K
  --> ⊢ e * rexp ((t - t0) * md (Y * (↑i / ↑m)) (Y * (↑(i + 1) / ↑m)) 0) ≤ e * rexp ((t - t0) * y ^ 2)
  · exact mul_le_mul_of_nonneg_left (exp_le_exp.2 (mul_le_mul_of_nonneg_left (by simpa only [sub_zero] using md_le a1 a2 0) (by linarith))) e0
  --> a : ℕ;  x✝ : a ∈ range 3
  --> ⊢ min (bw a (↑j / ↑n) (↑j / ↑n)) (bw a (↑(j + 1) / ↑n) (↑(j + 1) / ↑n)) ≤ bw a s s
  · generalize (j : ℝ) / n = u at *; generalize ((j + 1 : ℕ) : ℝ) / n = v at *
    --> u : ℝ;  b1 : u ≤ s;  b0 : 0 ≤ u;  v : ℝ;  b2 : s ≤ v;  b3 : v ≤ 1
    --> ⊢ min (bw a u u) (bw a v v) ≤ bw a s s
    unfold bw; split_ifs
    --> h✝ : a = 0  ⊢ min ((1 - u) * (1 - u) / 2) ((1 - v) * (1 - v) / 2) ≤ (1 - s) * (1 - s) / 2
    · exact min_le_of_right_le (by nlinarith only [b2, b3])
    --> h✝¹ : ¬a = 0;  h✝ : a = 1
    --> ⊢ min ((1 + u + u) / 2 - u * u) ((1 + v + v) / 2 - v * v) ≤ (1 + s + s) / 2 - s * s
    · exact qmin (fun s => (1 + s + s) / 2 - s * s) b1 b2 zero_le_one fun l => by ring
    --> h✝¹ : ¬a = 0;  h✝ : ¬a = 1  ⊢ min (u * u / 2) (v * v / 2) ≤ s * s / 2
    · exact min_le_of_left_le (by nlinarith only [b0, b1])
  --> a : ℕ;  x✝ : a ∈ range 3
  --> ⊢ spm t t2 (Y * (↑i / ↑m)) (Y * (↑(i + 1) / ↑m)) (h * (↑j / ↑n + 1 / 2 - ↑a)) (h * (↑(j + 1) / ↑n + 1 / 2 - ↑a)) ≤ spe t t2 y (h * (s + 1 / 2 - ↑a))
  · have Q d := qmin (fun y => spe t t2 y d) a1 a2 (sub_nonneg.2 t2t) fun l => by simp only [spe]; /-> d l : ℝ  ⊢ t * ((1 - l) * (Y * (↑i / ↑m)) + l * (Y * (↑(i + 1) / ↑m))) ^ 2 - t2 * ((1 - l) * (Y * (↑i / ↑m)) + l * (Y * (↑(i + 1) / ↑m)) + d) ^ 2 = (1 - l) * (t * (Y * (↑i / ↑m)) ^ 2 - t2 * (Y * (↑i / ↑m) + d) ^ 2) + l * (t * (Y * (↑(i + 1) / ↑m)) ^ 2 - t2 * (Y * (↑(i + 1) / ↑m) + d) ^ 2) + (t2 - t) * l * (1 - l) * (Y * (↑(i + 1) / ↑m) - Y * (↑i / ↑m)) ^ 2 -/ ring
    --> Q : ∀ (d : ℝ), min (spe t t2 (Y * (↑i / ↑m)) d) (spe t t2 (Y * (↑(i + 1) / ↑m)) d) ≤ spe t t2 y d
    exact (min_le_min (Q _) (Q _)).trans (qmin (spe t t2 y) (by gcongr) (by gcongr) (p.trans t2t) fun l => by simp only [spe]; /-> l : ℝ  ⊢ t * y ^ 2 - t2 * (y + ((1 - l) * (h * (↑j / ↑n + 1 / 2 - ↑a)) + l * (h * (↑(j + 1) / ↑n + 1 / 2 - ↑a)))) ^ 2 = (1 - l) * (t * y ^ 2 - t2 * (y + h * (↑j / ↑n + 1 / 2 - ↑a)) ^ 2) + l * (t * y ^ 2 - t2 * (y + h * (↑(j + 1) / ↑n + 1 / 2 - ↑a)) ^ 2) + t2 * l * (1 - l) * (h * (↑(j + 1) / ↑n + 1 / 2 - ↑a) - h * (↑j / ↑n + 1 / 2 - ↑a)) ^ 2 -/ ring)
lemma spl_ok {i0 i1 i2 h} (k : spl i0 i1 i2 h = 1) (h0 : 0 ≤ h) {s : V} (hs : ∀ d, 0 ≤ s d ∧ s d ≤ 1) (y : V) :
    gs i1 (sq3 y) - gs i0 (sq3 y) ≤ ∑ a, wB s a * gs i2 (sq3 fun d => y d + h * (s d + 1 / 2 - (a d).val)) := by
  obtain ⟨e0, e2, k⟩ := ite10.1 k
  --> e0 : gl i0 = gl i1;  e2 : gl i2 = gl i1
  --> k : ∀ k < gl i1, 0 < gc i1 k ∧ 0 ≤ gc i0 k ∧ gt i0 k ≤ gt i1 k ∧ gt i1 k ≤ gt i2 k ∧ 0 ≤ spA i1 k 0 ∧ gc i1 k * spA i1 k 0 ^ 3 ≤ gc i2 k ∧ spl1 (gt i1 k) (gt i0 k) (gt i2 k) (gc i0 k / (3 * gc i1 k)) (spA i1 k 0) h (spA i1 k 1) (spN i1 k 0) (spN i1 k 1) = 1
  simp only [gs, e0, e2, mul_sum]; rw [sum_comm, ← sum_sub_distrib]
  --> ⊢ ∑ x ∈ range (gl i1), (gc i1 x * rexp (-gt i1 x * sq3 y) - gc i0 x * rexp (-gt i0 x * sq3 y)) ≤ ∑ y_1 ∈ range (gl i1), ∑ x, wB s x * (gc i2 y_1 * rexp (-gt i2 y_1 * sq3 fun d => y d + h * (s d + 1 / 2 - ↑↑(x d))))
  refine sum_le_sum fun j hj => ?_
  --> j : ℕ;  hj : j ∈ range (gl i1)
  --> ⊢ gc i1 j * rexp (-gt i1 j * sq3 y) - gc i0 j * rexp (-gt i0 j * sq3 y) ≤ ∑ x, wB s x * (gc i2 j * rexp (-gt i2 j * …))
  obtain ⟨c1, c0, tt, t2, A0, A3, k⟩ := k j (mem_range.1 hj)
  --> c1 : 0 < gc i1 j;  c0 : 0 ≤ gc i0 j;  tt : gt i0 j ≤ gt i1 j;  t2 : gt i1 j ≤ gt i2 j
  --> A0 : 0 ≤ spA i1 j 0;  A3 : gc i1 j * spA i1 j 0 ^ 3 ≤ gc i2 j
  --> k : spl1 (gt i1 j) (gt i0 j) (gt i2 j) (gc i0 j / (3 * gc i1 j)) (spA i1 j 0) h (spA i1 j 1) (spN i1 j 0) (spN i1 j 1) = 1
  have p : 0 ≤ gc i0 j / (3 * gc i1 j) := by positivity
  have K d := spl1_ok k (gt_nn _ _) tt t2 p A0 h0 (y d) (s d) (hs d).1 (hs d).2
  --> K : ∀ (d : Fin 3), rexp (-gt i1 j * y d ^ 2) ≤ gc i0 j / (3 * gc i1 j) * rexp (-gt i0 j * y d ^ 2) + spA i1 j 0 * ∑ a ∈ range 3, bw a (s d) (s d) * rexp (-gt i2 j * (y d + h * (s d + 1 / 2 - ↑a)) ^ 2)
  simp only [mul_left_comm (wB s _), ← mul_sum, exp3]
  --> ⊢ gc i1 j * ∏ d, rexp (-gt i1 j * y d ^ 2) - gc i0 j * ∏ d, rexp (-gt i0 j * y d ^ 2) ≤ gc i2 j * ∑ i, wB s i * ∏ d, rexp (-gt i2 j * (y d + h * (s d + 1 / 2 - ↑↑(i d))) ^ 2)
  rw [wB_prod s fun d a => exp (-gt i2 j * (y d + h * (s d + 1 / 2 - a.val)) ^ 2)]
  --> ⊢ … ≤ gc i2 j * ∏ d, ∑ a, bw (↑a) (s d) (s d) * rexp (-gt i2 j * (y d + h * (s d + 1 / 2 - ↑↑a)) ^ 2)
  simp only [sum_range] at K
  --> K : ∀ (d : Fin 3), rexp (-gt i1 j * y d ^ 2) ≤ … + spA i1 j 0 * ∑ i, bw (↑i) (s d) (s d) * rexp (-gt i2 j * (y d + h * (s d + 1 / 2 - ↑↑i)) ^ 2)
  have T (e : ℝ) (e0 : 0 ≤ e) (g G S : V) (g0 : ∀ d, 0 ≤ g d) (gG : ∀ d, g d ≤ G d) (S0 : ∀ d, 0 ≤ S d) (K : ∀ d, g d ≤ e * G d + S d) :
      ∏ d, g d ≤ 3 * e * ∏ d, G d + ∏ d, S d := by
    have G0 d := (g0 d).trans (gG d)
    --> G0 : ∀ (d : Fin 3), 0 ≤ G d
    have M d : ∃ m, 0 ≤ m ∧ m ≤ G d ∧ m ≤ S d ∧ g d - m ≤ e * G d := (le_total (g d) (S d)).elim
      (fun l => ⟨g d, g0 d, gG d, l, by nlinarith only [G0 d, e0]⟩) fun l => ⟨S d, S0 d, l.trans (gG d), le_rfl, by linarith [K d]⟩
    choose m m0 mG mS mg using M
    --> m : Fin 3 → ℝ;  m0 : ∀ (d : Fin 3), 0 ≤ m d;  mG : ∀ (d : Fin 3), m d ≤ G d
    --> mS : ∀ (d : Fin 3), m d ≤ S d;  mg : ∀ (d : Fin 3), g d - m d ≤ e * G d
    have U a {b c u v} (u0 : 0 ≤ u) (v0 : 0 ≤ v) (ub : u ≤ G b) (vc : v ≤ G c) := mul_le_mul (mg a) (mul_le_mul ub vc v0 (G0 b)) (mul_nonneg u0 v0) (mul_nonneg e0 (G0 a))
    --> U : ∀ (a : Fin 3) {b c : Fin 3} {u v : ℝ}, 0 ≤ u → 0 ≤ v → u ≤ G b → v ≤ G c → (g a - m a) * (u * v) ≤ e * G a * (G b * G c)
    have : ∏ d, m d ≤ ∏ d, S d := by gcongr with d; /-> ⊢ ∀ i ∈ univ, 0 ≤ m i -/ exacts [fun d _ => m0 d, mS d]
    simp only [Fin.prod_univ_three] at this ⊢
    --> this : m 0 * m 1 * m 2 ≤ S 0 * S 1 * S 2
    --> ⊢ g 0 * g 1 * g 2 ≤ 3 * e * (G 0 * G 1 * G 2) + S 0 * S 1 * S 2
    linear_combination this + U 0 (g0 1) (g0 2) (gG 1) (gG 2) + U 1 (m0 0) (g0 2) (mG 0) (gG 2) + U 2 (m0 0) (m0 1) (mG 0) (mG 1)
  have S0 d : 0 ≤ ∑ a : Fin 3, bw a (s d) (s d) * exp (-gt i2 j * (y d + h * (s d + 1 / 2 - a.val)) ^ 2) :=
    sum_nonneg fun a _ => mul_nonneg (bw_nn _ (hs d).1 (hs d).2) (exp_pos _).le
  have := T _ p _ _ _ (fun d => (exp_pos _).le) (fun d => exp_le_exp.2 (by nlinarith only [tt, sq_nonneg (y d)])) (fun d => mul_nonneg A0 (S0 d)) K
  --> this : ∏ d, rexp (-gt i1 j * y d ^ 2) ≤ 3 * (gc i0 j / (3 * gc i1 j)) * ∏ d, rexp (-gt i0 j * y d ^ 2) + ∏ d, spA i1 j 0 * ∑ a, bw (↑a) (s d) (s d) * rexp (-gt i2 j * (y d + h * (s d + 1 / 2 - ↑↑a)) ^ 2)
  rw [prod_mul_distrib, prod_const, card_univ, Fintype.card_fin] at this
  --> this : ∏ d, rexp (-gt i1 j * y d ^ 2) ≤ … + spA i1 j 0 ^ 3 * ∏ x, ∑ a, bw (↑a) (s x) (s x) * rexp (-gt i2 j * (y x + h * (s x + 1 / 2 - ↑↑a)) ^ 2)
  have e : gc i0 j = gc i1 j * (3 * (gc i0 j / (3 * gc i1 j))) := by field_simp
  rw [e]; /-> ⊢ … - gc i1 j * (3 * (gc i0 j / (3 * gc i1 j))) * ∏ d, rexp (-gt i0 j * y d ^ 2) ≤ … -/ linear_combination gc i1 j * this + mul_le_mul_of_nonneg_right A3 (prod_nonneg (s := univ) fun d _ => S0 d)
lemma spl_gp {i0 i1 i2 h} (k : spl i0 i1 i2 h = 1) : GP i0 ∧ GP i1 ∧ GP i2 := by
  obtain ⟨e0, e2, k⟩ := ite10.1 k
  --> e0 : gl i0 = gl i1;  e2 : gl i2 = gl i1
  --> k : ∀ k < gl i1, 0 < gc i1 k ∧ 0 ≤ gc i0 k ∧ gt i0 k ≤ gt i1 k ∧ gt i1 k ≤ gt i2 k ∧ 0 ≤ spA i1 k 0 ∧ gc i1 k * spA i1 k 0 ^ 3 ≤ gc i2 k ∧ spl1 (gt i1 k) (gt i0 k) (gt i2 k) (gc i0 k / (3 * gc i1 k)) (spA i1 k 0) h (spA i1 k 1) (spN i1 k 0) (spN i1 k 1) = 1
  refine ⟨fun j h => (k j (e0 ▸ h)).2.1, fun j h => (k j h).1.le, fun j h => ?_⟩
  --> k✝ : spl i0 i1 i2 h✝ = 1
  --> k : ∀ k < gl i1, 0 < gc i1 k ∧ 0 ≤ gc i0 k ∧ gt i0 k ≤ gt i1 k ∧ gt i1 k ≤ gt i2 k ∧ 0 ≤ spA i1 k 0 ∧ gc i1 k * spA i1 k 0 ^ 3 ≤ gc i2 k ∧ spl1 (gt i1 k) (gt i0 k) (gt i2 k) (gc i0 k / (3 * gc i1 k)) (spA i1 k 0) h✝ (spA i1 k 1) (spN i1 k 0) (spN i1 k 1) = 1
  --> j : ℕ;  h : j < gl i2  ⊢ 0 ≤ gc i2 j
  obtain ⟨c1, c0, tt, t2, A0, A3, -⟩ := k j (e2 ▸ h)
  --> c1 : 0 < gc i1 j;  c0 : 0 ≤ gc i0 j;  tt : gt i0 j ≤ gt i1 j;  t2 : gt i1 j ≤ gt i2 j
  --> A0 : 0 ≤ spA i1 j 0;  A3 : gc i1 j * spA i1 j 0 ^ 3 ≤ gc i2 j
  exact le_trans (by positivity) A3
end
end
section
open MeasureTheory Real Finset Function Numerics
noncomputable section
lemma HasI.sh {α : Type*} [AddGroup α] [MeasureSpace α] [MeasurableAdd α] [(volume : Measure α).IsAddRightInvariant] {f : α → ℝ} {v}
    (h : HasI volume f v) (c : α) : HasI volume (fun x => f (x - c)) v := ⟨h.1.comp_sub_right c, (integral_sub_right_eq_self f c).trans h.2⟩
lemma mom_ni {p : ℝ} (h : 0 < p) (n : ℕ) : Ni fun z : ℝ => z ^ n * exp (-p * z ^ 2) := by
  refine ⟨⟨by fun_prop, exp (n ^ 2 / (4 * p)), fun z => ?_⟩, by simpa using integrable_rpow_mul_exp_neg_mul_sq h (s := n) (by linarith [n.cast_nonneg (α := ℝ)])⟩
  --> z : ℝ  ⊢ |z ^ n * rexp (-p * z ^ 2)| ≤ rexp (↑n ^ 2 / (4 * p))
  rw [abs_mul, abs_exp, abs_pow, ← sq_abs z]
  --> ⊢ |z| ^ n * rexp (-p * |z| ^ 2) ≤ rexp (↑n ^ 2 / (4 * p))
  calc _ ≤ exp |z| ^ n * exp (-p * |z| ^ 2) := by gcongr; /-> ⊢ |z| ≤ rexp |z| -/ linarith [add_one_le_exp |z|]
    _ ≤ _ := by rw [← exp_nat_mul, ← exp_add, exp_le_exp, le_div_iff₀ (by positivity)]; /-> ⊢ (↑n * |z| + -p * |z| ^ 2) * (4 * p) ≤ ↑n ^ 2 -/ linear_combination sq_nonneg (n - 2 * p * |z|)
lemma mom0 {p : ℝ} (h : 0 < p) : HasI volume (fun z : ℝ => exp (-p * z ^ 2)) √(π / p) := ⟨integrable_exp_neg_mul_sq h, integral_gaussian p⟩
lemma momq {p : ℝ} (h : 0 < p) (a0 a1 a2 b0 b1 b2 : ℝ) :
    HasI volume (fun z : ℝ => (a0 + a1 * z + a2 * z ^ 2) * (b0 + b1 * z + b2 * z ^ 2) * exp (-p * z ^ 2)) (√(π / p) * qq a0 a1 a2 b0 b1 b2 (1 / (2 * p))) := by
  obtain ⟨M, I⟩ : ∃ M : ℕ → ℝ, ∀ n, HasI volume (fun z : ℝ => z ^ n * exp (-p * z ^ 2)) (M n) := ⟨_, fun n => (mom_ni h n).2.hi⟩
  have R (n : ℕ) : M (n + 1) = n * M (n - 1) / (2 * p) := by
    have J := ((I (n - 1)).mul n).sub ((I (n + 1)).mul (2 * p))
    --> J : HasI volume (fun x => ↑n * (x ^ (n - 1) * rexp (-p * x ^ 2)) - 2 * p * (x ^ (n + 1) * rexp (-p * x ^ 2))) (↑n * M (n - 1) - 2 * p * M (n + 1))
    have := integral_eq_zero_of_hasDerivAt_of_integrable (fun x => ((hasDerivAt_pow n x).fun_mul ((hasDerivAt_pow 2 x).const_mul (-p)).exp).congr_deriv (by simp; ring)) J.1 (I n).1
    --> this : ∫ (x : ℝ), ↑n * (x ^ (n - 1) * rexp (-p * x ^ 2)) - 2 * p * (x ^ (n + 1) * rexp (-p * x ^ 2)) = 0
    rw [J.2] at this; field_simp; /-> this : ↑n * M (n - 1) - 2 * p * M (n + 1) = 0  ⊢ M (n + 1) * 2 * p = ↑n * M (n - 1) -/ linarith
  have M0 := (I 0).un (mom0 h) (by simp)
  --> M0 : M 0 = √(π / p)
  refine ((((((I 0).mul (a0 * b0)).add ((I 1).mul (a0 * b1 + a1 * b0))).add ((I 2).mul (a0 * b2 + a1 * b1 + a2 * b0))).add ((I 3).mul (a1 * b2 + a2 * b1))).add ((I 4).mul (a2 * b2))).cg (fun z => by ring) ?_
  --> ⊢ a0 * b0 * M 0 + (a0 * b1 + a1 * b0) * M 1 + (a0 * b2 + a1 * b1 + a2 * b0) * M 2 + (a1 * b2 + a2 * b1) * M 3 + a2 * b2 * M 4 = √(π / p) * qq a0 a1 a2 b0 b1 b2 (1 / (2 * p))
  simp [R, M0, qq]; /-> ⊢ a0 * b0 * √(π / p) + (a0 * b2 + a1 * b1 + a2 * b0) * (√(π / p) / (2 * p)) + a2 * b2 * (3 * (√(π / p) / (2 * p)) / (2 * p)) = √(π / p) * (a0 * b0 + p⁻¹ * 2⁻¹ * (a0 * b2 + a1 * b1 + a2 * (b0 + 3 * (p⁻¹ * 2⁻¹) * b2))) -/ ring
def gd (m : ℕ) (a z : ℝ) : ℝ := qa m a z * exp (-a * z ^ 2)
lemma qa_add (m a d z) : qa m a d + qb m a d * z + qc m a * z ^ 2 = qa m a (d + z) := by unfold qa qb qc; /-> ⊢ (if m = 0 then 1 else if m = 1 then -2 * a * d else 2 * a * (2 * a * d * d - 1)) + (if m = 0 then 0 else if m = 1 then -2 * a else 8 * a * a * d) * z + (if m = 0 then 0 else if m = 1 then 0 else 4 * a * a) * z ^ 2 = if m = 0 then 1 else if m = 1 then -2 * a * (d + z) else 2 * a * (2 * a * (d + z) * (d + z) - 1) -/ split_ifs <;> ring
lemma gd_ni (m) {a : ℝ} (h : 0 < a) (c) : Ni fun z => gd m a (z - c) := by
  have : Ni (gd m a) := by
    convert (((mom_ni h 0).mul (qa m a 0)).add ((mom_ni h 1).mul (qb m a 0))).add ((mom_ni h 2).mul (qc m a)) using 2 with z
    --> z : ℝ
    --> ⊢ gd m a z = qa m a 0 * (z ^ 0 * rexp (-a * z ^ 2)) + qb m a 0 * (z ^ 1 * rexp (-a * z ^ 2)) + qc m a * (z ^ 2 * rexp (-a * z ^ 2))
    have := qa_add m a 0 z; rw [zero_add] at this; rw [gd, ← this]; /-> this : qa m a 0 + qb m a 0 * z + qc m a * z ^ 2 = qa m a z  ⊢ (qa m a 0 + qb m a 0 * z + qc m a * z ^ 2) * rexp (-a * z ^ 2) = … -/ ring
  exact ⟨this.1.comp (by fun_prop), this.2.comp_sub_right c⟩
lemma gd_d {m} (h : m < 2) (a z : ℝ) : HasDerivAt (gd m a) (gd (m + 1) a z) z := by
  have e := ((hasDerivAt_pow 2 z).const_mul (-a)).exp
  --> e : HasDerivAt (fun x => rexp (-a * x ^ 2)) (rexp (-a * z ^ 2) * (-a * (↑2 * z ^ (2 - 1)))) z
  interval_cases m
  --> h : 0 < 2  ⊢ HasDerivAt (gd 0 a) (gd (0 + 1) a z) z
  · exact (e.const_mul 1).congr_deriv (by simp [gd, qa]; /-> ⊢ rexp (-(a * z ^ 2)) * (a * (2 * z)) = 2 * a * z * rexp (-(a * z ^ 2)) -/ ring)
  --> h : 1 < 2  ⊢ HasDerivAt (gd 1 a) (gd (1 + 1) a z) z
  · exact (((hasDerivAt_id' z).const_mul (-2 * a)).fun_mul e).congr_deriv (by simp [gd, qa]; /-> ⊢ -(2 * a * rexp (-(a * z ^ 2))) + 2 * a * z * (rexp (-(a * z ^ 2)) * (a * (2 * z))) = 2 * a * (2 * a * z * z - 1) * rexp (-(a * z ^ 2)) -/ ring)
lemma lobI (m n) {a b t : ℝ} (a0 : 0 < a) (b0 : 0 < b) (t0 : 0 ≤ t) (x y c : ℝ) :
    HasI volume (fun z => exp (-t * (z - c) ^ 2) * (gd m a (z - x) * gd n b (z - y))) (lob m a x n b y t c) := by
  have p0 : 0 < a + b + t := by positivity
  simp only [lob]
  generalize hs : (a * (x - c) + b * (y - c)) / (a + b + t) = s
  --> s : ℝ;  hs : (a * (x - c) + b * (y - c)) / (a + b + t) = s
  --> ⊢ HasI volume … (if m + n = 0 then rexp ((a + b + t) * s * s - a * (x - c) * (x - c) - b * (y - c) * (y - c)) * √(π / (a + b + t)) else rexp ((a + b + t) * s * s - a * (x - c) * (x - c) - b * (y - c) * (y - c)) * √(π / (a + b + t)) * qq (qa m a (s - (x - c))) (qb m a (s - (x - c))) (qc m a) (qa n b (s - (y - c))) (qb n b (s - (y - c))) (qc n b) (1 / (2 * (a + b + t))))
  rw [div_eq_iff p0.ne'] at hs
  --> hs : a * (x - c) + b * (y - c) = s * (a + b + t)
  refine (((momq p0 (qa m a (s - (x - c))) (qb m a (s - (x - c))) (qc m a) (qa n b (s - (y - c))) (qb n b (s - (y - c))) (qc n b)).sh (c + s)).mul
    (exp ((a + b + t) * s * s - a * (x - c) * (x - c) - b * (y - c) * (y - c)))).cg (fun z => ?_) ?_
  --> z : ℝ
  --> ⊢ … * ((qa m a (s - (x - c)) + qb m a (s - (x - c)) * (z - (c + s)) + qc m a * (z - (c + s)) ^ 2) * (qa n b (s - (y - c)) + qb n b (s - (y - c)) * (z - (c + s)) + qc n b * (z - (c + s)) ^ 2) * rexp (-(a + b + t) * (z - (c + s)) ^ 2)) = rexp (-t * (z - c) ^ 2) * (gd m a (z - x) * gd n b (z - y))
  · have e x : s - (x - c) + (z - (c + s)) = z - x := by ring
    have : exp ((a + b + t) * s * s - a * (x - c) * (x - c) - b * (y - c) * (y - c)) * exp (-(a + b + t) * (z - (c + s)) ^ 2) =
        exp (-t * (z - c) ^ 2) * exp (-a * (z - x) ^ 2) * exp (-b * (z - y) ^ 2) := by
      simp only [← exp_add]; congr 1; /-> ⊢ … - b * (y - c) * (y - c) + -(a + b + t) * (z - (c + s)) ^ 2 = -t * (z - c) ^ 2 + -a * (z - x) ^ 2 + -b * (z - y) ^ 2 -/ linear_combination -2 * (z - c) * hs
    simp only [qa_add, e, gd]; /-> ⊢ … * (qa m a (z - x) * qa n b (z - y) * …) = rexp (-t * (z - c) ^ 2) * (qa m a (z - x) * rexp (-a * (z - x) ^ 2) * (qa n b (z - y) * rexp (-b * (z - y) ^ 2))) -/ linear_combination qa m a (z - x) * qa n b (z - y) * this
  --> ⊢ … * (√(π / (a + b + t)) * …) = if m + n = 0 then rexp ((a + b + t) * s * s - a * (x - c) * (x - c) - b * (y - c) * (y - c)) * √(π / (a + b + t)) else rexp ((a + b + t) * s * s - a * (x - c) * (x - c) - b * (y - c) * (y - c)) * √(π / (a + b + t)) * qq (qa m a (s - (x - c))) (qb m a (s - (x - c))) (qc m a) (qa n b (s - (y - c))) (qb n b (s - (y - c))) (qc n b) (1 / (2 * (a + b + t)))
  · split_ifs with h
    --> h : m + n = 0
    --> ⊢ rexp ((a + b + t) * s * s - a * (x - c) * (x - c) - b * (y - c) * (y - c)) * (√(π / (a + b + t)) * qq (qa m a (s - (x - c))) (qb m a (s - (x - c))) (qc m a) (qa n b (s - (y - c))) (qb n b (s - (y - c))) (qc n b) (1 / (2 * (a + b + t)))) = rexp ((a + b + t) * s * s - a * (x - c) * (x - c) - b * (y - c) * (y - c)) * √(π / (a + b + t))
    · simp at h; /-> h : m = 0 ∧ n = 0 -/ simp [h, qq, qa, qb, qc]
    --> h : ¬m + n = 0  ⊢ (long)
    · ring
lemma gg (a b x y z : ℝ) (h : a + b ≠ 0) : exp (-a * (z - x) ^ 2) * exp (-b * (z - y) ^ 2) =
    exp (-(a * b / (a + b)) * (x - y) ^ 2) * exp (-(a + b) * (z - (a * x + b * y) / (a + b)) ^ 2) := by
  simp only [← exp_add]; congr 1; field_simp; /-> ⊢ (-(a * (z - x) ^ 2) + -(b * (z - y) ^ 2)) * (a + b) = -(a * b * (x - y) ^ 2) + -(z * (a + b) - (a * x + b * y)) ^ 2 -/ ring
lemma ggI {a b : ℝ} (h : 0 < a + b) (x y : ℝ) : HasI volume (fun z => exp (-a * (z - x) ^ 2) * exp (-b * (z - y) ^ 2)) (√(π / (a + b)) * exp (-(a * b / (a + b)) * (x - y) ^ 2)) :=
  (((mom0 h).sh _).mul _).cg (fun z => (gg a b x y z h.ne').symm) (mul_comm _ _)
lemma lob2I {p q t : ℝ} (p0 : 0 < p) (q0 : 0 < q) (t0 : 0 ≤ t) (x y : ℝ) :
    HasI volume (fun z : ℝ × ℝ => exp (-t * (z.1 - z.2) ^ 2) * (exp (-p * (z.1 - x) ^ 2) * exp (-q * (z.2 - y) ^ 2))) (lob2 p x q y t) := by
  refine (tb1I t0 ((mom0 p0).sh x).1 ((mom0 q0).sh y).1).cg (fun _ => rfl) ?_
  --> ⊢ (tb1 t (fun x_1 => rexp (-p * (x_1 - x) ^ 2)) fun x => rexp (-q * (x - y) ^ 2)) = lob2 p x q y t
  refine (((ggI (a := p) (b := t * q / (t + q)) (by positivity) x y).mul √(π / (t + q))).cg (fun u => ?_) ?_).2
  --> u : ℝ
  --> ⊢ √(π / (t + q)) * (rexp (-p * (u - x) ^ 2) * rexp (-(t * q / (t + q)) * (u - y) ^ 2)) = ∫ (y_1 : ℝ), rexp (-t * (u - y_1) ^ 2) * (… u * (fun x => rexp (-q * (x - y) ^ 2)) y_1)
  · exact (((ggI (a := t) (b := q) (by positivity) u y).mul (exp (-p * (u - x) ^ 2))).cg (fun z => by rw [sub_sq_comm z u]; ring) (by ring)).2.symm
  --> ⊢ √(π / (t + q)) * (√(π / (p + t * q / (t + q))) * rexp (-(p * (t * q / (t + q)) / (p + t * q / (t + q))) * (x - y) ^ 2)) = lob2 p x q y t
  · rw [← mul_assoc, ← sqrt_mul (by positivity), lob2]; congr 1
    --> ⊢ √(π / (t + q) * (π / (p + t * q / (t + q)))) = π / √(p * q + t * (p + q))
    · rw [show π / (t + q) * (π / (p + t * q / (t + q))) = π ^ 2 / (p * q + t * (p + q)) by field_simp; ring, sqrt_div (sq_nonneg _), sqrt_sq pi_pos.le]
    --> ⊢ … = rexp (-(p * q * t / (p * q + t * (p + q))) * (x - y) ^ 2)
    · congr 3; field_simp; /-> ⊢ t * (p * q + t * (p + q)) = t * (p * (t + q) + t * q) -/ ring
lemma la0 (x l) : 0 < la x l := lt_max_of_lt_right (by norm_num)
def ky (x k m : ℕ) (c z : ℝ) : ℝ := ∑ j ∈ range (kn x k), kw x k j * gd m (la x (ki x k j)) (z - LC x (ki x k j) c)
lemma ky_ni (x k m c) : Ni (ky x k m c) := Ni.sum _ fun _ => (gd_ni m (la0 _ _) _).mul _
lemma ky_d (x k) {m} (h : m < 2) (c z) : HasDerivAt (ky x k m c) (ky x k (m + 1) c z) z :=
  .fun_sum fun _ _ => ((gd_d h _ _).comp_sub_const _ _).const_mul _
@[simp] lemma LC0 (x l) : LC x l 0 = lc x l := by simp [LC]
lemma ky0 (x k z) : ky x k 0 0 z = ∑ j ∈ range (kn x k), kw x k j * exp (-la x (ki x k j) * (z - lc x (ki x k j)) ^ 2) := by simp [ky, gd, qa]
lemma HasI.bil {α : Type*} [MeasurableSpace α] {μ : Measure α} (s t : Finset ℕ) (a b : ℕ → ℝ) {w : α → ℝ} {f g : ℕ → α → ℝ} {v : ℕ → ℕ → ℝ}
    (h : ∀ i j, HasI μ (fun z => w z * (f i z * g j z)) (v i j)) :
    HasI μ (fun z => w z * ((∑ i ∈ s, a i * f i z) * ∑ j ∈ t, b j * g j z)) (∑ i ∈ s, a i * ∑ j ∈ t, b j * v i j) :=
  (HasI.sum s fun i _ => (HasI.sum t fun j _ => (h i j).mul _).mul _).cg (fun z => by rw [sum_mul_sum]; simp only [mul_sum]; sr) rfl
lemma lob_s (m a x b y t c) : lob m a x m b y t c = lob m b y m a x t c := by
  simp only [lob, add_comm b a, add_comm (b * (y - c)), sub_right_comm _ (b * (y - c) * (y - c)), qq]; split_ifs <;> ring
def pq (f i : ℕ) (p : V) (m : Fin 3 → ℕ) : LS := .mk (fun x => ∏ d : Fin 3, ky (3 * f + d) (pk f i d) (m d) (p d) (x d)) (Ni.prod fun _ => ky_ni ..)
lemma pq_d (f i p) (d) {m} (h : m < 2) (x) : HasLineDerivAt ℝ (pq f i p (Pi.single d m)).f (pq f i p (Pi.single d (m + 1)) x) x (Pi.single d 1) := by
  simp only [HasLineDerivAt, pq, LS.mk_a, ← mul_prod_erase _ _ (mem_univ d), Pi.single_eq_same]
  --> ⊢ HasDerivAt (fun t => ky (3 * f + ↑d) (pk f i ↑d) m (p d) ((x + t • Pi.single d 1) d) * ∏ d_1 ∈ univ.erase d, ky (3 * f + ↑d_1) (pk f i ↑d_1) (Pi.single d m d_1) (p d_1) ((x + t • Pi.single d 1) d_1)) (ky (3 * f + ↑d) (pk f i ↑d) (m + 1) (p d) (x d) * ∏ d_1 ∈ univ.erase d, ky (3 * f + ↑d_1) (pk f i ↑d_1) (Pi.single d (m + 1) d_1) (p d_1) (x d_1)) 0
  refine (HasDerivAt.mul_const (HasDerivAt.comp_const_add (x d) 0 (by rw [add_zero]; exact ky_d _ _ h _ _)) _).congr_of_eventuallyEq (.of_forall fun t => ?_)
  --> t : ℝ  ⊢ … t = ky (3 * f + ↑d) (pk f i ↑d) m (p d) (x d + t) * …
  refine congrArg₂ _ (by simp) (prod_congr rfl fun k hk => by simp [ne_of_mem_erase hk])
def pr (f : ℕ) (p : V) (i : ℕ) : H := .mk (pq f i p 0) (fun d => pq f i p (Pi.single d 1)) fun d x => by simpa using pq_d f i p d two_pos x
def kr (f : ℕ) (p : V) (i : ℕ) : LS := kap • pq f i p 0 - (1 / 2 : ℝ) • ∑ d, pq f i p (Pi.single d 2)
def Kf : LinearMap.BilinForm ℝ H := kin 1 + kap • pot 1
lemma Kf_eq (f g) : Kf f g = kin 1 f g + kap * pot 1 f g := rfl
lemma Kf_s (f g) : Kf f g = Kf g f := by rw [Kf_eq, Kf_eq, kin_s, pot_s]
lemma kr_eq (f p i) (ψ : H) : ip 1 (kr f p i) (vl ψ) = Kf (pr f p i) ψ := by
  have K d : ip 1 (pq f i p (Pi.single d 2)) (vl ψ) + ip 1 (pq f i p (Pi.single d 1)) (dr d ψ) = 0 :=
    ((ip1 _ _).add (ip1 _ _)).un (ibp0 (fun x => ld_mul (pq_d f i p d one_lt_two x) (ψ.d d x)) (ip1 _ _).1 ((ip1 _ _).add (ip1 _ _)).1) fun _ => rfl
  simp [kr, Kf_eq, kin_eq, pot_eq, pr, Fin.sum_univ_three]; /-> ⊢ kap * ((ip 1) (pq f i p 0)) (vl ψ) - (2⁻¹ * ((ip 1) (pq f i p (Pi.single 0 2))) (vl ψ) + 2⁻¹ * ((ip 1) (pq f i p (Pi.single 1 2))) (vl ψ) + 2⁻¹ * ((ip 1) (pq f i p (Pi.single 2 2))) (vl ψ)) = 2⁻¹ * (((ip 1) (pq f i p (Pi.single 0 1))) ((dr 0) ψ) + ((ip 1) (pq f i p (Pi.single 1 1))) ((dr 1) ψ) + ((ip 1) (pq f i p (Pi.single 2 1))) ((dr 2) ψ)) + kap * ((ip 1) (pq f i p 0)) (vl ψ) -/ linarith [K 0, K 1, K 2]
def Bd.wt {f : V → ℝ} (h : Bd f) : Wt := .ofNormedAddCommGroup f h.1 _ h.2.choose_spec
def gw (i : ℕ) (c : V) : Wt := (gs_bd i (s := fun x => sq3 (x - c)) (fun _ => sq3_nn _) (by fun_prop)).wt
@[simp] lemma gw_a (i c x) : gw i c x = gs i (sq3 (x - c)) := rfl
def cv (c : ℕ → ℕ) : V := fun d => SC (c d)
lemma cv0 : cv (fun _ => 0) = 0 := by ext; /-> x✝ : Fin 3  ⊢ cv (fun x => 0) x✝ = 0 x✝ -/ simp [cv, SC]
lemma pq_fix {f} (h : f < 3) (i p m) : pq f i p m = pq f i 0 m := by
  ext x; simp only [pq, LS.mk_a]; refine prod_congr rfl fun d _ => ?_
  --> x : V;  d : Fin 3;  x✝ : d ∈ univ
  --> ⊢ ky (3 * f + ↑d) (pk f i ↑d) (m d) (p d) (x d) = ky (3 * f + ↑d) (pk f i ↑d) (m d) (0 d) (x d)
  have : 3 * f + d < 9 := by omega
  simp [ky, LC, lm, this]
lemma pr_fix {f} (h : f < 3) (p i) : pr f p i = pr f 0 i := H.ext fun x => by simp only [pr, vl_mk, pq_fix h i p]
lemma kr_fix {f} (h : f < 3) (p i) : kr f p i = kr f 0 i := by simp only [kr, pq_fix h i p]
lemma same_ok {f i g j e} (h : same f i g j e = 1) (p m x) : pq f i p m x = pq g j 0 m (if e = 1 then x - p else x) := by
  simp only [pq, LS.mk_a]; refine prod_congr rfl fun d _ => ?_
  --> d : Fin 3;  x✝ : d ∈ univ
  --> ⊢ ky (3 * f + ↑d) (pk f i ↑d) (m d) (p d) (x d) = ky (3 * g + ↑d) (pk g j ↑d) (m d) (0 d) ((if e = 1 then x - p else x) d)
  obtain ⟨a, b⟩ := ite10.1 (ite10.1 h d d.2)
  --> a : kn (3 * f + ↑d) (pk f i ↑d) = kn (3 * g + ↑d) (pk g j ↑d)
  --> b : ∀ j_1 < kn (3 * f + ↑d) (pk f i ↑d), lad (3 * f + ↑d) (ki (3 * f + ↑d) (pk f i ↑d) j_1) = lad (3 * g + ↑d) (ki (3 * g + ↑d) (pk g j ↑d) j_1) ∧ lc (3 * f + ↑d) (ki (3 * f + ↑d) (pk f i ↑d) j_1) = lc (3 * g + ↑d) (ki (3 * g + ↑d) (pk g j ↑d) j_1) ∧ kw (3 * f + ↑d) (pk f i ↑d) j_1 = kw (3 * g + ↑d) (pk g j ↑d) j_1 ∧ lm (3 * f + ↑d) (ki (3 * f + ↑d) (pk f i ↑d) j_1) = e
  simp only [ky, ← a, Pi.zero_apply, LC0]; scg l hl
  --> l : ℕ;  hl : l ∈ range (kn (3 * f + ↑d) (pk f i ↑d))
  --> ⊢ kw (3 * f + ↑d) (pk f i ↑d) l * gd (m d) (la (3 * f + ↑d) (ki (3 * f + ↑d) (pk f i ↑d) l)) (x d - LC (3 * f + ↑d) (ki (3 * f + ↑d) (pk f i ↑d) l) (p d)) = kw (3 * g + ↑d) (pk g j ↑d) l * gd (m d) (la (3 * g + ↑d) (ki (3 * g + ↑d) (pk g j ↑d) l)) ((if e = 1 then x - p else x) d - lc (3 * g + ↑d) (ki (3 * g + ↑d) (pk g j ↑d) l))
  obtain ⟨b1, b2, b3, b4⟩ := b l (mem_range.1 hl)
  --> b1 : lad (3 * f + ↑d) (ki (3 * f + ↑d) (pk f i ↑d) l) = lad (3 * g + ↑d) (ki (3 * g + ↑d) (pk g j ↑d) l)
  --> b2 : lc (3 * f + ↑d) (ki (3 * f + ↑d) (pk f i ↑d) l) = lc (3 * g + ↑d) (ki (3 * g + ↑d) (pk g j ↑d) l)
  --> b3 : kw (3 * f + ↑d) (pk f i ↑d) l = kw (3 * g + ↑d) (pk g j ↑d) l
  --> b4 : lm (3 * f + ↑d) (ki (3 * f + ↑d) (pk f i ↑d) l) = e
  simp only [la, LC, b1, b2, b3, b4]; congr 2; split_ifs <;> simp; /-> h✝ : e = 1  ⊢ x d - (… + p d) = x d - p d - lc (3 * g + ↑d) (ki (3 * g + ↑d) (pk g j ↑d) l) -/ ring
lemma sg_sq (n) : sg n * sg n = 1 := by unfold sg; split_ifs <;> simp
lemma sg_add (m n) : sg (m + n) = sg m * sg n := by unfold sg; split_ifs <;> first | omega | simp
lemma ky_par {f i} (h : parok f = 1) (hi : i < fn f) {d} (hd : d < 2) {m} (hm : m ≤ 2) (z) :
    ky (3 * f + d) (pk f i d) m 0 (-z) = sg (par f i d + m) * ky (3 * f + d) (pk f i d) m 0 z := by
  rw [ky, ← sum_range_reflect, ky, mul_sum]; scg j hj
  --> j : ℕ;  hj : j ∈ range (kn (3 * f + d) (pk f i d))
  --> ⊢ kw (3 * f + d) (pk f i d) (kn (3 * f + d) (pk f i d) - 1 - j) * gd m (la (3 * f + d) (ki (3 * f + d) (pk f i d) (kn (3 * f + d) (pk f i d) - 1 - j))) (-z - LC (3 * f + d) (ki (3 * f + d) (pk f i d) (kn (3 * f + d) (pk f i d) - 1 - j)) 0) = sg (par f i d + m) * (kw (3 * f + d) (pk f i d) j * gd m (la (3 * f + d) (ki (3 * f + d) (pk f i d) j)) (z - LC (3 * f + d) (ki (3 * f + d) (pk f i d) j) 0))
  obtain ⟨a, b, c⟩ := ite10.1 (ite10.1 h i hi d hd) j (mem_range.1 hj)
  --> a : lad (3 * f + d) (ki (3 * f + d) (pk f i d) (kn (3 * f + d) (pk f i d) - 1 - j)) = lad (3 * f + d) (ki (3 * f + d) (pk f i d) j)
  --> b : lc (3 * f + d) (ki (3 * f + d) (pk f i d) (kn (3 * f + d) (pk f i d) - 1 - j)) = -lc (3 * f + d) (ki (3 * f + d) (pk f i d) j)
  --> c : kw (3 * f + d) (pk f i d) (kn (3 * f + d) (pk f i d) - 1 - j) = sg (kp (3 * f + d) (pk f i d) % 2) * kw (3 * f + d) (pk f i d) j
  have e a z : gd m a (-z) = sg m * gd m a z := by interval_cases m <;> simp [gd, qa, sg]
  simp only [LC0, la, a, b, c, ← neg_sub', e, sg_add, par]; /-> ⊢ sg (kp (3 * f + d) (pk f i d) % 2) * kw (3 * f + d) (pk f i d) j * (sg m * gd m (max (lad (3 * f + d) (ki (3 * f + d) (pk f i d) j)) 1e-3) (z - lc (3 * f + d) (ki (3 * f + d) (pk f i d) j))) = sg (kp (3 * f + d) (pk f i d) % 2) * sg m * (kw (3 * f + d) (pk f i d) j * gd m (max (lad (3 * f + d) (ki (3 * f + d) (pk f i d) j)) 1e-3) (z - lc (3 * f + d) (ki (3 * f + d) (pk f i d) j))) -/ ring
lemma odd_int {α : Type*} [AddGroup α] [MeasureSpace α] [MeasurableNeg α] [(volume : Measure α).IsNegInvariant] {f : α → ℝ} (h : ∀ z, f (-z) = -f z) : ∫ z, f z = 0 := by
  have := integral_neg_eq_self f volume; simp only [h, integral_neg] at this; /-> this : -∫ (a : α), f a = ∫ (a : α), f a -/ linarith
lemma par_lt (f i d) : par f i d < 2 := Nat.mod_lt _ two_pos
lemma sg_odd {a b} (h : (a + b) % 2 = 1) : sg a * sg b = -1 := by rw [← sg_add]; /-> ⊢ sg (a + b) = -1 -/ simp [sg, h]
lemma pq_orth {f i j} (h : parok f = 1) (hi : i < fn f) (hj : j < fn f) (ne : sy f i ≠ sy f j) (m n : Fin 3 → ℕ) (e : ∀ d, m d ≤ 2 ∧ n d ≤ 2 ∧ m d % 2 = n d % 2) :
    ip 1 (pq f i 0 m) (pq f j 0 n) = 0 := by
  obtain ⟨d, hd, k⟩ : ∃ d : Fin 3, d.val < 2 ∧ par f i d ≠ par f j d := by
    by_contra! k; /-> k : ∀ (d : Fin 3), ↑d < 2 → par f i ↑d = par f j ↑d  ⊢ False -/ exact ne (congrArg₂ (· + 2 * ·) (k 0 (by simp)) (k 1 (by simp)))
  rw [← (ip1 _ _).2]; simp only [pq, LS.mk_a, ← prod_mul_distrib, Pi.zero_apply]
  --> ⊢ ∫ (x : V), ∏ x_1, ky (3 * f + ↑x_1) (pk f i ↑x_1) (m x_1) 0 (x x_1) * ky (3 * f + ↑x_1) (pk f j ↑x_1) (n x_1) 0 (x x_1) = 0
  rw [integral_fintype_prod_volume_eq_prod fun (d : Fin 3) z => ky (3 * f + d) (pk f i d) (m d) 0 z * ky (3 * f + d) (pk f j d) (n d) 0 z]
  --> ⊢ ∏ i_1, ∫ (x : ℝ), ky (3 * f + ↑i_1) (pk f i ↑i_1) (m i_1) 0 x * ky (3 * f + ↑i_1) (pk f j ↑i_1) (n i_1) 0 x = 0
  obtain ⟨a, b, c⟩ := e d
  --> a : m d ≤ 2;  b : n d ≤ 2;  c : m d % 2 = n d % 2
  refine prod_eq_zero (mem_univ d) (odd_int fun z => ?_)
  --> z : ℝ
  --> ⊢ ky (3 * f + ↑d) (pk f i ↑d) (m d) 0 (-z) * ky (3 * f + ↑d) (pk f j ↑d) (n d) 0 (-z) = -(ky (3 * f + ↑d) (pk f i ↑d) (m d) 0 z * ky (3 * f + ↑d) (pk f j ↑d) (n d) 0 z)
  rw [ky_par h hi hd a, ky_par h hj hd b, mul_mul_mul_comm, sg_odd (by have := par_lt f i d; have := par_lt f j d; omega), neg_one_mul]
lemma Kf_orth {f i j} (h : parok f = 1) (hi : i < fn f) (hj : j < fn f) (ne : sy f i ≠ sy f j) : Kf (pr f 0 i) (pr f 0 j) = 0 := by
  simp (disch := decide) [Kf_eq, kin_eq, pot_eq, pr, Fin.sum_univ_three, pq_orth h hi hj ne]
lemma kr_orth {f i j} (h : parok f = 1) (hi : i < fn f) (hj : j < fn f) (ne : sy f i ≠ sy f j) : ip 1 (kr f 0 i) (kr f 0 j) = 0 := by
  simp (disch := decide) [kr, Fin.sum_univ_three, pq_orth h hi hj ne]
variable [HF]
lemma Kf_nn (f) : 0 ≤ Kf f f := add_nonneg (kin_nn f) (mul_nonneg kap0.le (pot_nn f))
@[simp] lemma gw1 (c) : gw 1 c = 1 := by ext; /-> ⊢ (gw 1 c) x✝ = 1 x✝ -/ simp
lemma EE_eq (s a b) : EE s a b = ∑ i ∈ range (kn (sa s) a), kw (sa s) a i * ∑ j ∈ range (kn (sa s) b), kw (sa s) b j * SLB s (ki (sa s) a i) (ki (sa s) b j) := by
  have K i j : (if ki (sa s) b j ≤ ki (sa s) a i ∨ sm s ≠ sn s then SLG s (ki (sa s) a i) (ki (sa s) b j) else SLG s (ki (sa s) b j) (ki (sa s) a i)) = SLB s (ki (sa s) a i) (ki (sa s) b j) := by
    split_ifs with h
    --> h : ki (sa s) b j ≤ ki (sa s) a i ∨ sm s ≠ sn s
    --> ⊢ SLG s (ki (sa s) a i) (ki (sa s) b j) = SLB s (ki (sa s) a i) (ki (sa s) b j)
    · exact if_pos ⟨min_le_right _ _, min_le_right _ _, h⟩
    --> h : ¬(ki (sa s) b j ≤ ki (sa s) a i ∨ sm s ≠ sn s)
    --> ⊢ SLG s (ki (sa s) b j) (ki (sa s) a i) = SLB s (ki (sa s) a i) (ki (sa s) b j)
    · rw [SLG, if_pos ⟨min_le_right _ _, min_le_right _ _, by omega⟩]; simp only [SLB, show sm s = sn s by omega]; /-> ⊢ lob (sn s) (la (sa s) (ki (sa s) b j)) (LC (sa s) (ki (sa s) b j) (SC (sc s))) (sn s) (la (sa s) (ki (sa s) a i)) (LC (sa s) (ki (sa s) a i) (SC (sc s))) (st s) (SC (sc s)) = lob (sn s) (la (sa s) (ki (sa s) a i)) (LC (sa s) (ki (sa s) a i) (SC (sc s))) (sn s) (la (sa s) (ki (sa s) b j)) (LC (sa s) (ki (sa s) b j) (SC (sc s))) (st s) (SC (sc s)) -/ exact lob_s ..
  unfold EE; split_ifs
  --> h✝ : s < so1  ⊢ EK0 s a b = …
  · simp only [EK0, EL0, f_so, add_zero, K]
  --> h✝¹ : ¬s < so1;  h✝ : s < so 2  ⊢ EK1 (s - so 1) a b = …
  · simp only [EK1, EL1, Nat.sub_add_cancel (not_lt.1 ‹¬s < so 1›), K]
  --> h✝² : ¬s < so1;  h✝¹ : ¬s < so 2;  h✝ : s < so 3  ⊢ EK2 (s - so 2) a b = …
  · simp only [EK2, EL2, Nat.sub_add_cancel (not_lt.1 ‹¬s < so 2›), K]
  --> h✝³ : ¬s < so1;  h✝² : ¬s < so 2;  h✝¹ : ¬s < so 3;  h✝ : s < so 4  ⊢ EK3 (s - so 3) a b = …
  · simp only [EK3, EL3, Nat.sub_add_cancel (not_lt.1 ‹¬s < so 3›), K]
  --> h✝³ : ¬s < so1;  h✝² : ¬s < so 2;  h✝¹ : ¬s < so 3;  h✝ : ¬s < so 4  ⊢ EK4 (s - so 4) a b = …
  · simp only [EK4, EL4, Nat.sub_add_cancel (not_lt.1 ‹¬s < so 4›), K]
lemma E1I {f g w e m n} {c : ℕ → ℕ} (h : fok f g w e m n (c 0) (c 1) (c 2) = 1) (d : Fin 3) {k} (hk : k ∈ range (gl g)) (i j) :
    HasI volume (fun z => exp (-gt g k * (z - cv c d) ^ 2) * (ky (3 * f + d) (pk f i d) m (cv c d) z * ky (3 * f + d) (pk f j d) n (cv c d) z)) (E1 f w d e k i j) := by
  obtain ⟨a1, a2, a3, a4, a5⟩ := ite10.1 h d d.2 k (mem_range.1 hk)
  --> a1 : sa (fs w (↑d) e + k) = 3 * f + ↑d;  a2 : sm (fs w (↑d) e + k) = m;  a3 : sn (fs w (↑d) e + k) = n
  --> a4 : st (fs w (↑d) e + k) = gt g k
  --> a5 : sc (fs w (↑d) e + k) = if ↑d = 0 then c 0 else if ↑d = 1 then c 1 else c 2
  have a5 : sc (fs w d e + k) = c d := a5.trans (by fin_cases d <;> rfl)
  simp only [E1, EE_eq, SLB, a1, a2, a3, a4, a5]
  exact HasI.bil _ _ _ _ fun i j => lobI _ _ (la0 _ _) (la0 _ _) (gt_nn _ _) _ _ _
def e1 (f g : ℕ) (p : V) (i j k : ℕ) (d : Fin 3) (m n : ℕ) : ℝ :=
  ∫ z, exp (-gt g k * (z - p d) ^ 2) * (ky (3 * f + d) (pk f i d) m (p d) z * ky (3 * f + d) (pk f j d) n (p d) z)
lemma ip_pq (f g p i j m n) : ip (gw g p) (pq f i p m) (pq f j p n) = ∑ k ∈ range (gl g), gc g k * ∏ d, e1 f g p i j k d (m d) (n d) := by
  refine (ipI ..).un (HasI.sum _ fun k _ => (HasI.prod fun d => ((bd_exp (gt_nn g k) (fun _ => sq_nonneg _) (by fun_prop)).ni ((ky_ni ..).1.ni (ky_ni ..))).2.hi).mul _) fun x => ?_
  --> x : V
  --> ⊢ (gw g p) x * (↑(pq f i p m) x * ↑(pq f j p n) x) = ∑ i_1 ∈ range (gl g), gc g i_1 * ∏ i_2, rexp (-gt g i_1 * (x i_2 - p i_2) ^ 2) * (ky (3 * f + ↑i_2) (pk f i ↑i_2) (m i_2) (p i_2) (x i_2) * ky (3 * f + ↑i_2) (pk f j ↑i_2) (n i_2) (p i_2) (x i_2))
  simp only [gw_a, gs, sum_mul, exp3, prod_mul_distrib, pq, LS.mk_a, Pi.sub_apply, mul_assoc]
lemma POT_eq {f g w a b} (c : ℕ → ℕ) (h : foks f g w a b (c 0) (c 1) (c 2) = 1) (i j) : POT f g w i j = pot (gw g (cv c)) (pr f (cv c) i) (pr f (cv c) j) := by
  simp only [pot_eq, pr, vl_mk, ip_pq, POT]; scg k hk
  --> k : ℕ;  hk : k ∈ range (gl g)
  --> ⊢ gc g k * (E1 f w 0 0 k i j * E1 f w 1 0 k i j * E1 f w 2 0 k i j) = gc g k * ∏ d, e1 f g (cv c) i j k d (0 d) (0 d)
  simp only [e1, Pi.zero_apply, (E1I (ite10.1 h).1 _ hk i j).2, Fin.prod_univ_three]; /-> ⊢ … = gc g k * (E1 f w (↑0) 0 k i j * E1 f w (↑1) 0 k i j * E1 f w (↑2) 0 k i j) -/ rfl
lemma KIN_eq {f g w b} (c : ℕ → ℕ) (h : foks f g w 1 b (c 0) (c 1) (c 2) = 1) (i j) : KIN f g w i j = kin (gw g (cv c)) (pr f (cv c) i) (pr f (cv c) j) := by
  obtain ⟨h0, h1, -⟩ := ite10.1 h
  --> h0 : fok f g w 0 0 0 (c 0) (c 1) (c 2) = 1;  h1 : 1 = 0 ∨ fok f g w 1 1 1 (c 0) (c 1) (c 2) = 1
  simp only [kin_eq, pr, dr_mk, ip_pq, KIN, Fin.sum_univ_three, ← sum_add_distrib, sum_div, mul_sum]; scg k hk
  --> k : ℕ;  hk : k ∈ range (gl g)
  --> ⊢ gc g k * kinf (E1 f w 0 0 k i j) (E1 f w 1 0 k i j) (E1 f w 2 0 k i j) (E1 f w 0 1 k i j) (E1 f w 1 1 k i j) (E1 f w 2 1 k i j) / 2 = 1 / 2 * (gc g k * ∏ d, e1 f g (cv c) i j k d (Pi.single 0 1 d) (Pi.single 0 1 d) + gc g k * ∏ d, e1 f g (cv c) i j k d (Pi.single 1 1 d) (Pi.single 1 1 d) + gc g k * ∏ d, e1 f g (cv c) i j k d (Pi.single 2 1 d) (Pi.single 2 1 d))
  have a d : e1 f g (cv c) i j k d 0 0 = _ := (E1I h0 d hk i j).2
  --> a : ∀ (d : Fin 3), e1 f g (cv c) i j k d 0 0 = E1 f w (↑d) 0 k i j
  have b d : e1 f g (cv c) i j k d 1 1 = _ := (E1I (h1.resolve_left one_ne_zero) d hk i j).2
  --> h : foks f g w 1 b✝ (c 0) (c 1) (c 2) = 1
  --> b : ∀ (d : Fin 3), e1 f g (cv c) i j k d 1 1 = E1 f w (↑d) 1 k i j
  simp [Fin.prod_univ_three, a, b, kinf]; /-> ⊢ gc g k * (E1 f w 0 1 k i j * E1 f w 1 0 k i j * E1 f w 2 0 k i j + E1 f w 0 0 k i j * (E1 f w 1 1 k i j * E1 f w 2 0 k i j + E1 f w 1 0 k i j * E1 f w 2 1 k i j)) / 2 = 2⁻¹ * (gc g k * (E1 f w 0 1 k i j * E1 f w 1 0 k i j * E1 f w 2 0 k i j) + gc g k * (E1 f w 0 0 k i j * E1 f w 1 1 k i j * E1 f w 2 0 k i j) + gc g k * (E1 f w 0 0 k i j * E1 f w 1 0 k i j * E1 f w 2 1 k i j)) -/ ring
lemma KF_eq {f w b} (c : ℕ → ℕ) (h : foks f 1 w 1 b (c 0) (c 1) (c 2) = 1) (i j) : KF f w i j = Kf (pr f (cv c) i) (pr f (cv c) j) := by
  rw [KF, KIN_eq c h, POT_eq c h, gw1, Kf_eq]
lemma KF_eq0 {f w b} (h : foks f 1 w 1 b 0 0 0 = 1) (i j) : KF f w i j = Kf (pr f 0 i) (pr f 0 j) := by rw [KF_eq (fun _ => 0) h, cv0]
lemma KK_eq {f g w a} (c : ℕ → ℕ) (h : foks f g w a 1 (c 0) (c 1) (c 2) = 1) (i j) : KK f g w i j = ip (gw g (cv c)) (kr f (cv c) i) (kr f (cv c) j) := by
  obtain ⟨h0, -, h1⟩ := ite10.1 h
  --> h0 : fok f g w 0 0 0 (c 0) (c 1) (c 2) = 1
  --> h1 : 1 = 0 ∨ fok f g w 2 2 0 (c 0) (c 1) (c 2) = 1 ∧ fok f g w 3 2 2 (c 0) (c 1) (c 2) = 1
  obtain ⟨h2, h3⟩ := h1.resolve_left one_ne_zero
  --> h2 : fok f g w 2 2 0 (c 0) (c 1) (c 2) = 1;  h3 : fok f g w 3 2 2 (c 0) (c 1) (c 2) = 1
  simp only [kr, Fin.sum_univ_three, map_sub, map_add, map_smul, LinearMap.sub_apply, LinearMap.add_apply, LinearMap.smul_apply, smul_eq_mul, ip_pq, KK,
    ← sum_add_distrib, ← sum_sub_distrib, sum_div, mul_sum]; scg k hk
  --> k : ℕ;  hk : k ∈ range (gl g)  ⊢ (long)
  have a d : e1 f g (cv c) i j k d 0 0 = _ := (E1I h0 d hk i j).2
  --> h : foks f g w a✝ 1 (c 0) (c 1) (c 2) = 1
  --> a : ∀ (d : Fin 3), e1 f g (cv c) i j k d 0 0 = E1 f w (↑d) 0 k i j  ⊢ (long)
  have b d : e1 f g (cv c) i j k d 2 0 = _ := (E1I h2 d hk i j).2
  --> b : ∀ (d : Fin 3), e1 f g (cv c) i j k d 2 0 = E1 f w (↑d) 2 k i j  ⊢ (long)
  have e d : e1 f g (cv c) i j k d 0 2 = _ := ((E1I h2 d hk j i).cg (fun z => by ring) rfl).2
  --> e : ∀ (d : Fin 3), e1 f g (cv c) i j k d 0 2 = E1 f w (↑d) 2 k j i  ⊢ (long)
  have q d : e1 f g (cv c) i j k d 2 2 = _ := (E1I h3 d hk i j).2
  --> q : ∀ (d : Fin 3), e1 f g (cv c) i j k d 2 2 = E1 f w (↑d) 3 k i j  ⊢ (long)
  simp [Fin.prod_univ_three, a, b, e, q, kkf, kap2]; ring
def ctr (x u : ℕ) (F : ℕ → ℝ) : ℝ := ∑ i ∈ range (kn x (tra u)), kw x (tra u) i * ∑ j ∈ range (kn x (trb u)), kw x (trb u) j * F (tri (ki x (tra u) i) (ki x (trb u) j))
def TT2 (x : ℕ) (t : ℝ) (u w : ℕ) : ℝ := ctr x w fun b => ctr x u fun a => if min a b ≤ max a b then TB x t (max a b) (min a b) else 0
lemma tri_mul (F : ℕ → ℝ) {a b} (ha : a < 512) (hb : b < 512) : F (tra (tri a b)) * F (trb (tri a b)) = F a * F b := by
  rw [(f_tri a ha b hb).1, (f_tri a ha b hb).2, fn_max_mul_fn_min]
lemma TT2_eq (f d) {t : ℝ} (t0 : 0 ≤ t) (i j k l) : TT2 (3 * f + d) t (tri (pk f i d) (pk f j d)) (tri (pk f k d) (pk f l d)) =
    tb1 t (fun z => ky (3 * f + d) (pk f i d) 0 0 z * ky (3 * f + d) (pk f j d) 0 0 z) fun z => ky (3 * f + d) (pk f k d) 0 0 z * ky (3 * f + d) (pk f l d) 0 0 z := by
  generalize 3 * f + d = x
  --> x : ℕ
  --> ⊢ TT2 x t (tri (pk f i d) (pk f j d)) (tri (pk f k d) (pk f l d)) = tb1 t (fun z => ky x (pk f i d) 0 0 z * ky x (pk f j d) 0 0 z) fun z => ky x (pk f k d) 0 0 z * ky x (pk f l d) 0 0 z
  let G u z := PE x u * exp (-PP x u * (z - PC x u) ^ 2)
  have P0 u : 0 < PP x u := add_pos (la0 _ _) (la0 _ _)
  have e i j z : ctr x (tri (pk f i d) (pk f j d)) (G · z) = ky x (pk f i d) 0 0 z * ky x (pk f j d) 0 0 z := by
    rw [← tri_mul (ky x · 0 0 z) (by unfold pk; omega) (by unfold pk; omega)]; generalize tri (pk f i d) _ = u
    --> u : ℕ  ⊢ (ctr x u fun x => G x z) = ky x (tra u) 0 0 z * ky x (trb u) 0 0 z
    rw [ky0, ky0, sum_mul_sum]; simp only [ctr, mul_sum]; scg a ha; scg b hb
    --> a : ℕ;  ha : a ∈ range (kn x (tra u));  b : ℕ;  hb : b ∈ range (kn x (trb u))
    --> ⊢ kw x (tra u) a * (kw x (trb u) b * G (tri (ki x (tra u) a) (ki x (trb u) b)) z) = kw x (tra u) a * rexp (-la x (ki x (tra u) a) * (z - lc x (ki x (tra u) a)) ^ 2) * (kw x (trb u) b * rexp (-la x (ki x (trb u) b) * (z - lc x (ki x (trb u) b)) ^ 2))
    rw [mul_mul_mul_comm, ← tri_mul (fun l => exp (-la x l * (z - lc x l) ^ 2)) (by unfold ki nlm; omega) (by unfold ki nlm; omega), gg _ _ _ _ _ (P0 _).ne', mul_assoc]; rfl
  have I a b : HasI volume (fun z : ℝ × ℝ => exp (-t * (z.1 - z.2) ^ 2) * G b z.2 * G a z.1) (if min a b ≤ max a b then TB x t (max a b) (min a b) else 0) := by
    refine ((lob2I (P0 a) (P0 b) t0 (PC x a) (PC x b)).mul (PE x a * PE x b)).cg (fun z => by simp only [G]; ring) ?_
    --> ⊢ PE x a * PE x b * lob2 (PP x a) (PC x a) (PP x b) (PC x b) t = if min a b ≤ max a b then TB x t (max a b) (min a b) else 0
    rcases le_total a b with h | h <;> simp [h, TB, lob2]; /-> h : a ≤ b  ⊢ PE x a * PE x b * (π / √(PP x a * PP x b + t * (PP x a + PP x b)) * rexp (-(PP x a * PP x b * t / (PP x a * PP x b + t * (PP x a + PP x b)) * (PC x a - PC x b) ^ 2))) = PE x b * PE x a * (π / √(PP x b * PP x a + t * (PP x b + PP x a)) * rexp (-(PP x b * PP x a * t / (PP x b * PP x a + t * (PP x b + PP x a)) * (PC x b - PC x a) ^ 2))) -/ ring_nf
  have C u (c : ℝ) (F : ℕ → ℝ) : ctr x u (fun a => c * F a) = c * ctr x u F := by simp only [ctr, mul_sum]; /-> ⊢ ∑ x_1 ∈ range (kn x (tra u)), ∑ i ∈ range (kn x (trb u)), kw x (tra u) x_1 * (kw x (trb u) i * (c * F (tri (ki x (tra u) x_1) (ki x (trb u) i)))) = ∑ x_1 ∈ range (kn x (tra u)), ∑ i ∈ range (kn x (trb u)), c * (kw x (tra u) x_1 * (kw x (trb u) i * F (tri (ki x (tra u) x_1) (ki x (trb u) i)))) -/ sr
  have J u {F : ℕ → ℝ × ℝ → ℝ} {v : ℕ → ℝ} (h : ∀ a, HasI volume (F a) (v a)) : HasI volume (fun z => ctr x u (F · z)) (ctr x u v) :=
    HasI.sum _ fun i _ => (HasI.sum _ fun j _ => (h _).mul _).mul _
  refine (J _ fun b => J _ fun a => I a b).un (tb1I t0 ((ky_ni ..).1.ni (ky_ni ..)).2 ((ky_ni ..).1.ni (ky_ni ..)).2) fun z => ?_
  --> z : ℝ × ℝ
  --> ⊢ (ctr x (tri (pk f k d) (pk f l d)) fun x_1 => ctr x (tri (pk f i d) (pk f j d)) fun x => rexp (-t * (z.1 - z.2) ^ 2) * G x_1 z.2 * G x z.1) = rexp (-t * (z.1 - z.2) ^ 2) * (ky x (pk f i d) 0 0 z.1 * ky x (pk f j d) 0 0 z.1 * (ky x (pk f k d) 0 0 z.2 * ky x (pk f l d) 0 0 z.2))
  simp only [C, e]; simp only [mul_right_comm _ (G _ _), C, e]; /-> ⊢ rexp (-t * (z.1 - z.2) ^ 2) * (ky x (pk f i d) 0 0 z.1 * ky x (pk f j d) 0 0 z.1) * … = rexp (-t * (z.1 - z.2) ^ 2) * (ky x (pk f i d) 0 0 z.1 * ky x (pk f j d) 0 0 z.1 * (ky x (pk f k d) 0 0 z.2 * ky x (pk f l d) 0 0 z.2)) -/ ring
def pp (f i j : ℕ) (x : V) : ℝ := vl (pr f 0 i) x * vl (pr f 0 j) x
lemma pp_eq (f i j) : pp f i j = fun x => ∏ d : Fin 3, (ky (3 * f + d) (pk f i d) 0 0 (x d) * ky (3 * f + d) (pk f j d) 0 0 (x d)) := by
  ext x; rw [prod_mul_distrib]; /-> x : V  ⊢ pp f i j x = (∏ x_1, ky (3 * f + ↑x_1) (pk f i ↑x_1) 0 0 (x x_1)) * ∏ x_1, ky (3 * f + ↑x_1) (pk f j ↑x_1) 0 0 (x x_1) -/ rfl
lemma tb3_pp (f t i j k l) : tb3 t (pp f i j) (pp f k l) = ∏ d : Fin 3,
    tb1 t (fun z => ky (3 * f + d) (pk f i d) 0 0 z * ky (3 * f + d) (pk f j d) 0 0 z) fun z => ky (3 * f + d) (pk f k d) 0 0 z * ky (3 * f + d) (pk f l d) 0 0 z := by
  rw [pp_eq, pp_eq, ← tb3_prod]
lemma tri_sum (n) (F : ℕ → ℕ → ℝ) (s : ∀ i j, F i j = F j i) : ∑ i ∈ range n, ∑ j ∈ range (i + 1), tw i j * F i j = ∑ i ∈ range n, ∑ j ∈ range n, F i j := by
  induction n with
  --> ⊢ ∑ i ∈ range 0, ∑ j ∈ range (i + 1), tw i j * F i j = ∑ i ∈ range 0, ∑ j ∈ range 0, F i j
  | zero => rfl
  | succ n ih =>
    --> ih : ∑ i ∈ range n, ∑ j ∈ range (i + 1), tw i j * F i j = ∑ i ∈ range n, ∑ j ∈ range n, F i j
    --> ⊢ ∑ i ∈ range (n + 1), ∑ j ∈ range (i + 1), tw i j * F i j = ∑ i ∈ range (n + 1), ∑ j ∈ range (n + 1), F i j
    have : ∑ j ∈ range n, tw n j * F n j = ∑ j ∈ range n, 2 * F n j := by scg j hj; /-> j : ℕ;  hj : j ∈ range n  ⊢ tw n j * F n j = 2 * F n j -/ simp [tw, (mem_range.1 hj).ne']
    rw [sum_range_succ, ih]; simp only [sum_range_succ, sum_add_distrib, this, ← mul_sum, s _ n]; simp [tw]; /-> ⊢ ∑ i ∈ range n, ∑ j ∈ range n, F i j + (2 * ∑ i ∈ range n, F n i + F n n) = ∑ i ∈ range n, ∑ j ∈ range n, F i j + ∑ i ∈ range n, F n i + (∑ i ∈ range n, F n i + F n n) -/ ring
lemma Numerics.psd.low {n} {M : ℕ → ℕ → ℝ} (h : psd n fun i j => if i < j then 0 else tw i j * M i j) (N : ℕ → ℕ → ℝ) (s : ∀ i j, N i j = N j i)
    (e : ∀ i < n, ∀ j ≤ i, M i j = N i j) : psd n N := fun x => (h x).trans_eq (by
  --> ⊢ ∑ i ∈ range n, ∑ j ∈ range n, x i * (fun i j => if i < j then 0 else tw i j * M i j) i j * x j = ∑ i ∈ range n, ∑ j ∈ range n, x i * N i j * x j
  rw [← tri_sum n (fun i j => x i * N i j * x j) fun i j => by rw [s]; ring]; scg i hi
  --> i : ℕ;  hi : i ∈ range n  ⊢ … = ∑ j ∈ range (i + 1), tw i j * (x i * N i j * x j)
  rw [← blk_sum (l := 0) (k := i + 1) (by simpa using hi) _ fun j _ h => by simp [show i < j by omega]]; scg j hj
  --> j : ℕ;  hj : j ∈ range (i + 1)
  --> ⊢ x i * (fun i j => if i < j then 0 else tw i j * M i j) i (0 + j) * x (0 + j) = tw i j * (x i * N i j * x j)
  simp at hi hj; simp only [zero_add]; rw [if_neg (by omega), e i hi j (by omega)]; /-> hi : i < n;  hj : j ≤ i  ⊢ x i * (tw i j * N i j) * x j = tw i j * (x i * N i j * x j) -/ ring)
end
end
section
open MeasureTheory Real Finset Function Numerics
noncomputable section
def NRp (p : V) : ℝ := ENN + ∑ a ∈ range 3, ZN a / √(sq3 (p - cv (NC a)))
def Pt (G U : ℝ → ℝ) (p : V) (x : X) : ℝ := 1 / 2 * ∑ i, ∑ j ∈ univ.erase i, G (sq3 (x i - x j)) - ∑ i, U (sq3 (x i - p)) - ∑ a ∈ range 3, ZN a * ∑ i, U (sq3 (x i - cv (NC a))) + NRp p
def En (p : V) (ψ : X → ℝ) : ℝ := ∫ x, (1 / 2 * ∑ i, ∑ d, pd i d ψ x ^ 2 + Pt (fun s => 1 / √s) (fun s => 1 / √s) p x * ψ x ^ 2)
lemma PtI (G U p) {ψ : X → ℝ} {e : Fin 19 → Fin 19 → ℝ} {n : V → Fin 19 → ℝ} {t : Fin 19 → ℝ} {N} (c : ℝ)
    (ht : ∀ i, HasI volume (fun x => (∑ d, pd i d ψ x ^ 2) / 2) (t i))
    (he : ∀ i j, i ≠ j → HasI volume (fun x => G (sq3 (x i - x j)) * ψ x ^ 2) (e i j))
    (hn : ∀ c i, HasI volume (fun x => U (sq3 (x i - c)) * ψ x ^ 2) (n c i)) (hN : HasI volume (fun x => ψ x ^ 2) N) :
    HasI volume (fun x => c / 2 * ∑ i, ∑ d, pd i d ψ x ^ 2 + Pt G U p x * ψ x ^ 2)
      (c * ∑ i, t i + (1 / 2 * ∑ i, ∑ j ∈ univ.erase i, e i j - ∑ i, n p i - ∑ a ∈ range 3, ZN a * ∑ i, n (cv (NC a)) i + NRp p * N)) :=
  (((HasI.sum _ fun i _ => ht i).mul c).add (((((HasI.sum univ fun i _ => HasI.sum (univ.erase i) fun j h => he i j (ne_of_mem_erase h).symm).mul (1 / 2)).sub
    (HasI.sum univ fun i _ => hn p i)).sub (HasI.sum (range 3) fun a _ => (HasI.sum univ fun i _ => hn (cv (NC a)) i).mul (ZN a))).add (hN.mul (NRp p)))).cg
    (fun x => by simp only [Pt, ← sum_mul, ← sum_div, sum3]; ring) rfl
def Tk (ψ : X → ℝ) (i : Fin 19) : ℝ := ∫ x, (∑ d, pd i d ψ x ^ 2) / 2
lemma St.tk {ψ} (h : St ψ) (i) : HasI volume (fun x => (∑ d, pd i d ψ x ^ 2) / 2) (Tk ψ i) := ((Ni.sum _ fun d => (pd_ni h.s h.c i d).sq).2.div_const _).hi
lemma ae_ne (i : Fin 19) (c : V) : ∀ᵐ x : X, x i ≠ c := Measure.ae_eval_ne (fun _ => (volume : Measure V)) i c
lemma ae_ne2 {i j : Fin 19} (h : i ≠ j) : ∀ᵐ x : X, x i ≠ x j := by
  refine measure_mono_null (t := LinearMap.eqLocus (LinearMap.proj (R := ℝ) (φ := fun _ => V) i) (LinearMap.proj j)) (fun x k => not_not.1 k) (Measure.addHaar_submodule _ _ fun e => ?_)
  --> e : (LinearMap.proj i).eqLocus (LinearMap.proj j) = ⊤  ⊢ False
  have := Submodule.eq_top_iff'.1 e (Pi.single i 1); /-> this : Pi.single i 1 ∈ (LinearMap.proj i).eqLocus (LinearMap.proj j) -/ simp [h] at this
lemma St.ee {ψ} (s : St ψ) {z G h} (k : Hd z G 0 h) {i j : Fin 19} (n : i ≠ j) : Integrable (fun x => 1 / √(sq3 (x i - x j)) * ψ x ^ 2) ∧
    z * ∫ x, 1 / √(sq3 (x i - x j)) * ψ x ^ 2 ≤ (∫ x, G (sq3 (x i - x j)) * ψ x ^ 2) + h * Tk ψ i := by
  have := k.ineq (y := fun x : X => x i - x j) s.n (pd_ni s.s s.c i) (pd_ld s.s i) (by fun_prop) fun d x t => by simp [n, add_sub_right_comm]
  --> this : Integrable (fun x => 1 / √(sq3 (x i - x j)) * ψ x ^ 2) volume ∧ z * ∫ (x : X), 1 / √(sq3 (x i - x j)) * ψ x ^ 2 ≤ ∫ (x : X), G (sq3 (x i - x j)) * ψ x ^ 2 + h * (rexp (-0 * sq3 (x i - x j)) * ((∑ d, pd i d ψ x ^ 2) / 2))
  refine ⟨this.1, this.2.trans_eq ?_⟩
  --> ⊢ ∫ (x : X), G (sq3 (x i - x j)) * ψ x ^ 2 + h * (rexp (-0 * sq3 (x i - x j)) * ((∑ d, pd i d ψ x ^ 2) / 2)) = …
  exact ((((k.bd (s := fun x : X => sq3 (x i - x j)) (fun _ => sq3_nn _) (by fun_prop)).int s.n.sq.2).hi.add ((s.tk i).mul h)).cg (fun x => by simp) rfl).2
lemma St.en [HF] {ψ} (s : St ψ) (c : V) (i) : Integrable fun x => 1 / √(sq3 (x i - c)) * ψ x ^ 2 :=
  ((hardy_ok f_ub.2.1).ineq (y := fun x : X => x i - c) s.n (pd_ni s.s s.c i) (pd_ld s.s i) (by fun_prop) fun d x t => by simp [add_sub_right_comm]).1
lemma St.gi {ψ} (s : St ψ) (g) (y : X → V) (c : Continuous y := by fun_prop) : Integrable fun x => gs g (sq3 (y x)) * ψ x ^ 2 :=
  (gs_bd g (fun _ => sq3_nn _) (sq3_c.comp c)).int s.n.sq.2
def Vn (ψ : X → ℝ) (c : V) : ℝ := ∑ i, ∫ x, 1 / √(sq3 (x i - c)) * ψ x ^ 2
lemma En_eq [HF] {ψ} (s : St ψ) (p) : En p ψ = 1 * ∑ i, Tk ψ i + (1 / 2 * (∑ i, ∑ j ∈ univ.erase i, ∫ x, 1 / √(sq3 (x i - x j)) * ψ x ^ 2) - Vn ψ p -
    ∑ a ∈ range 3, ZN a * Vn ψ (cv (NC a)) + NRp p * ∫ x, ψ x ^ 2) :=
  (PtI (fun s => 1 / √s) (fun s => 1 / √s) p 1 s.tk (fun _ _ n => (s.ee (hardy_ok f_ub.2.1) n).1.hi) (fun c i => (s.en c i).hi) s.n.sq.2.hi).2
lemma transfer (σ : V) (h : ∀ d, σ d = 1 ∨ σ d = -1) (h2 : σ 2 = 1) (q : Space) : ((∀ n ∈ nuclei, q ≠ n.2) ↔ ∀ a < 3, σ * q.ofLp ≠ cv (NC a)) ∧
    (molecule 19 10 ((1, q) :: nuclei)).energy '' {ψ | (molecule 19 10 ((1, q) :: nuclei)).IsState ψ} = En (σ * q.ofLp) '' {ψ | St ψ ∧ ∫ x, ψ x ^ 2 = 1} := by
  have ss d : σ d * σ d = 1 := by rcases h d with h | h <;> simp [h]
  obtain ⟨T, hT⟩ : ∃ T : V ≃L[ℝ] Space, ∀ x, T x = WithLp.toLp 2 (σ * x) := ⟨LinearEquiv.toContinuousLinearEquiv
    { toFun := fun x => WithLp.toLp 2 (σ * x), invFun := fun y => σ * y.ofLp, map_add' := by simp [mul_add], map_smul' := by simp
      left_inv := fun x => by ext; simp [← mul_assoc, ss], right_inv := fun x => by ext; simp [← mul_assoc, ss] }, fun _ => rfl⟩
  obtain ⟨p, rfl⟩ := T.surjective q
  --> p : V
  --> ⊢ ((∀ n ∈ nuclei, T p ≠ n.2) ↔ ∀ a < 3, σ * (T p).ofLp ≠ cv (NC a)) ∧ (molecule 19 10 ((1, T p) :: nuclei)).energy '' {ψ | (molecule 19 10 ((1, T p) :: nuclei)).IsState ψ} = En (σ * (T p).ofLp) '' {ψ | St ψ ∧ ∫ (x : X), ψ x ^ 2 = 1}
  rw [show σ * (T p).ofLp = p by ext; /-> x✝ : Fin 3  ⊢ (σ * (T p).ofLp) x✝ = p x✝ -/ simp [hT, ← mul_assoc, ss]]
  --> ⊢ ((∀ n ∈ nuclei, T p ≠ n.2) ↔ ∀ a < 3, p ≠ cv (NC a)) ∧ … = En p '' {ψ | St ψ ∧ ∫ (x : X), ψ x ^ 2 = 1}
  have N x y : ‖T x - T y‖ = √(sq3 (x - y)) := by
    rw [EuclideanSpace.norm_eq]; congr 1; scg d hd; simp [hT]; /-> d : Fin 3;  hd : d ∈ univ  ⊢ (σ d * x d - σ d * y d) ^ 2 = (x d - y d) ^ 2 -/ linear_combination (x d - y d) ^ 2 * ss d
  have U : nuclei = [(8, T (cv (NC 0))), (8, T (cv (NC 1))), (3, T (cv (NC 2)))] ∨ nuclei = [(8, T (cv (NC 1))), (8, T (cv (NC 0))), (3, T (cv (NC 2)))] := by
    refine (h 0).imp ?_ ?_ <;> intro k <;> simp [nuclei, hT, funext_iff, Fin.forall_fin_succ, cv, NC, SC, k, h2]
  constructor
  --> ⊢ (∀ n ∈ nuclei, T p ≠ n.2) ↔ ∀ a < 3, p ≠ cv (NC a)
  · rcases U with U | U <;> simp [U, Nat.forall_lt_succ_right, -Order.lt_two_iff] <;> tauto
  --> ⊢ (molecule 19 10 ((1, T p) :: nuclei)).energy '' {ψ | (molecule 19 10 ((1, T p) :: nuclei)).IsState ψ} = En p '' {ψ | St ψ ∧ ∫ (x : X), ψ x ^ 2 = 1}
  obtain ⟨L, hL⟩ : ∃ L : X ≃L[ℝ] (Fin 19 → Space), ∀ x i, L x i = T (x i) := ⟨.piCongrRight fun _ => T, fun _ _ => rfl⟩
  have M (F : _ → ℝ) : ∫ x, F (L x) = ∫ y, F y := by
    refine MeasurePreserving.integral_comp ?_ L.toHomeomorph.measurableEmbedding F
    --> ⊢ MeasurePreserving (⇑L.toHomeomorph) volume volume
    have : MeasurePreserving fun (x : V) d => σ d * x d := volume_preserving_pi (f := fun d (x : ℝ) => σ d * x) fun d => by
      --> d : Fin 3  ⊢ MeasurePreserving (fun x => σ d * x) volume volume
      rcases h d with h | h <;> simp only [h, one_mul, neg_mul]; /-> h : σ d = 1  ⊢ MeasurePreserving (fun x => x) volume volume -/ exacts [.id _, Measure.measurePreserving_neg _]
    rw [show ⇑L.toHomeomorph = _ from funext₂ fun x i => (hL x i).trans (hT _)]
    --> ⊢ MeasurePreserving (fun x i => WithLp.toLp 2 (σ * x i)) volume volume
    exact volume_preserving_pi fun _ : Fin 19 => (PiLp.volume_preserving_toLp (Fin 3)).comp this
  have S ψ : (molecule 19 10 ((1, T p) :: nuclei)).IsState ψ ↔ St (ψ ∘ L) ∧ ∫ x, (ψ ∘ L) x ^ 2 = 1 := by
    have C (x) (e : Fin 19 → Fin 19) : L (x ∘ e) = L x ∘ e := by ext1; /-> x✝ : Fin 19  ⊢ L (x ∘ e) x✝ = (L x ∘ e) x✝ -/ simp [hL]
    rw [show ∫ x, (ψ ∘ L) x ^ 2 = _ from M (ψ · ^ 2)]
    --> ⊢ (molecule 19 10 ((1, T p) :: nuclei)).IsState ψ ↔ St (ψ ∘ ⇑L) ∧ ∫ (y : Fin 19 → Space), ψ y ^ 2 = 1
    refine ⟨fun ⟨a, b, c, d⟩ => ⟨⟨a.comp L.contDiff, b.comp_homeomorph L.toHomeomorph, fun i j n e x => ?_⟩, d⟩, fun ⟨⟨a, b, c⟩, d⟩ => ⟨L.contDiff_comp_iff.1 a, ?_, fun i j n e x => ?_, d⟩⟩
    --> x✝ : (molecule 19 10 ((1, T p) :: nuclei)).IsState ψ;  a : ContDiff ℝ (↑⊤) ψ;  b : HasCompactSupport ψ
    --> c : (molecule 19 10 ((1, T p) :: nuclei)).Allowed ψ;  d : ∫ (x : Fin 19 → Space), ψ x ^ 2 = 1
    --> i j : Fin 19;  n : i ≠ j;  e : ↑i < 10 ↔ ↑j < 10;  x : Fin 19 → V
    --> ⊢ (ψ ∘ ⇑L) (x ∘ ⇑(Equiv.swap i j)) = -(ψ ∘ ⇑L) x
    · rw [comp_apply, C]; /-> ⊢ ψ (L x ∘ ⇑(Equiv.swap i j)) = -(ψ ∘ ⇑L) x -/ exact c i j n e _
    --> x✝ : St (ψ ∘ ⇑L) ∧ ∫ (y : Fin 19 → Space), ψ y ^ 2 = 1;  a : ContDiff ℝ (↑⊤) (ψ ∘ ⇑L)
    --> b : HasCompactSupport (ψ ∘ ⇑L);  c : PauliX (ψ ∘ ⇑L);  d : ∫ (y : Fin 19 → Space), ψ y ^ 2 = 1
    --> ⊢ HasCompactSupport ψ
    · simpa [comp_def] using b.comp_homeomorph L.symm.toHomeomorph
    --> x✝ : St (ψ ∘ ⇑L) ∧ ∫ (y : Fin 19 → Space), ψ y ^ 2 = 1;  a : ContDiff ℝ (↑⊤) (ψ ∘ ⇑L)
    --> b : HasCompactSupport (ψ ∘ ⇑L);  c : PauliX (ψ ∘ ⇑L);  d : ∫ (y : Fin 19 → Space), ψ y ^ 2 = 1
    --> i j : Fin 19;  n : i ≠ j;  e : ↑i < 10 ↔ ↑j < 10;  x : Fin 19 → Space
    --> ⊢ ψ (x ∘ ⇑(Equiv.swap i j)) = -ψ x
    · obtain ⟨x, rfl⟩ := L.surjective x; rw [← C]; /-> x : X  ⊢ ψ (L (x ∘ ⇑(Equiv.swap i j))) = -ψ (L x) -/ exact c i j n e _
  have E ψ : (molecule 19 10 ((1, T p) :: nuclei)).energy ψ = En p (ψ ∘ L) := by
    rw [Particles.energy, ← M]; refine congrArg _ (funext fun x => congrArg₂ _ ?_ (congrArg₂ _ ?_ rfl))
    --> x : X
    --> ⊢ kinetic (molecule 19 10 ((1, T p) :: nuclei)).mass ψ (L x) = 1 / 2 * ∑ i, ∑ d, pd i d (ψ ∘ ⇑L) x ^ 2
    · simp only [kinetic, mul_sum]; scg i hi; scg d hd
      --> i : Fin 19;  hi : i ∈ univ;  d : Fin 3;  hd : d ∈ univ
      --> ⊢ (fderiv ℝ ψ (L x)) (Pi.single i (EuclideanSpace.single d 1)) ^ 2 / (2 * … i) = 1 / 2 * pd i d (ψ ∘ ⇑L) x ^ 2
      have : L (Pi.single i (Pi.single d 1)) = σ d • Pi.single i (EuclideanSpace.single d 1) := by
        ext j e; /-> j : Fin 19;  e : Fin 3  ⊢ (L (Pi.single i (Pi.single d 1)) j).ofLp e = ((σ d • Pi.single i (EuclideanSpace.single d 1)) j).ofLp e -/ by_cases a : j = i <;> by_cases b : e = d <;> simp [hL, hT, a, b]
      simp [pd, L.comp_right_fderiv, this, molecule, mul_pow, sq (σ d), ss]; /-> ⊢ … / 2 = 2⁻¹ * (fderiv ℝ ψ (L x)) (Pi.single i (EuclideanSpace.single d 1)) ^ 2 -/ ring
    --> x : X
    --> ⊢ (molecule 19 10 ((1, T p) :: nuclei)).potential (L x) = Pt (fun s => 1 / √s) (fun s => 1 / √s) p x
    have A : ∑ i, ∑ j ∈ univ.erase i, 1 / √(sq3 (x i - x j)) = 2 * ∑ i, ∑ j ∈ Iio i, 1 / √(sq3 (x i - x j)) := by
      simp only [← compl_singleton, ← Ioi_disjUnion_Iio, sum_disjUnion, sum_add_distrib, two_mul]
      --> ⊢ ∑ x_1, ∑ x_2 > x_1, 1 / √(sq3 (x x_1 - x x_2)) + ∑ x_1, ∑ x_2 < x_1, 1 / √(sq3 (x x_1 - x x_2)) = … + ∑ i, ∑ j < i, 1 / √(sq3 (x i - x j))
      rw [sum_comm' (t' := univ) (s' := Iio) (by simp), add_left_inj]; scg i hi; scg j hj; /-> i : Fin 19;  hi : i ∈ univ;  j : Fin 19;  hj : j ∈ Iio i  ⊢ 1 / √(sq3 (x j - x i)) = 1 / √(sq3 (x i - x j)) -/ rw [sq3_comm]
    have B a b : ZZ a b = ZN a * ZN b / √(sq3 (cv (NC a) - cv (NC b))) := by rw [ZZ, sum_range]; /-> ⊢ ZN a * ZN b / √(∑ i, (RN a ↑i - RN b ↑i) ^ 2) = ZN a * ZN b / √(sq3 (cv (NC a) - cv (NC b))) -/ rfl
    rw [Pt, A]
    --> ⊢ … = 1 / 2 * (2 * ∑ i, ∑ j < i, 1 / √(sq3 (x i - x j))) - ∑ i, 1 / √(sq3 (x i - p)) - ∑ a ∈ range 3, ZN a * ∑ i, 1 / √(sq3 (x i - cv (NC a))) + NRp p
    rcases U with U | U <;> simp [molecule, coulomb, nuclearRepulsion, U, hL, N, NRp, ENN, B, sum3, ZN, sum_add_distrib, div_eq_mul_inv, ← mul_sum, sq3_comm (cv (NC 1)) (cv (NC 0))] <;> ring
  ext e; simp only [Set.mem_image, Set.mem_setOf_eq, S, E]
  --> e : ℝ
  --> ⊢ (∃ x, (St (x ∘ ⇑L) ∧ ∫ (x_1 : X), (x ∘ ⇑L) x_1 ^ 2 = 1) ∧ En p (x ∘ ⇑L) = e) ↔ ∃ x, (St x ∧ ∫ (x_1 : X), x x_1 ^ 2 = 1) ∧ En p x = e
  exact (Surjective.exists (f := fun ψ : _ → ℝ => ψ ∘ L) (p := fun ψ => (St ψ ∧ ∫ x, ψ x ^ 2 = 1) ∧ En p ψ = e) fun ψ => ⟨ψ ∘ L.symm, by ext; simp⟩).symm
theorem final {l u : ℝ} (l0 : l ≤ 0) (lb : ∀ p : V, 0 ≤ p 0 → 0 ≤ p 1 → (∀ a < 3, p ≠ cv (NC a)) → ∀ ψ, St ψ → ∫ x, ψ x ^ 2 = 1 → l ≤ En p ψ)
    (p : V) (ne : ∀ a < 3, p ≠ cv (NC a)) (ub : ¬∀ ψ, St ψ → ∫ x, ψ x ^ 2 = 1 → u ≤ En p ψ) : Claim l ∧ ¬Claim u := by
  have A (q : Space) (h : ∀ n ∈ nuclei, q ≠ n.2) : ∀ e ∈ (molecule 19 10 ((1, q) :: nuclei)).energy '' {ψ | (molecule 19 10 ((1, q) :: nuclei)).IsState ψ}, l ≤ e := by
    obtain ⟨a, b⟩ := transfer (fun d => if d = 2 ∨ 0 ≤ q d then 1 else -1) (fun d => by split_ifs <;> simp) (by simp) q
    --> a : (∀ n ∈ nuclei, q ≠ n.2) ↔ ∀ a < 3, (fun d => if d = 2 ∨ 0 ≤ q.ofLp d then 1 else -1) * q.ofLp ≠ cv (NC a)
    --> b : (molecule 19 10 ((1, q) :: nuclei)).energy '' {ψ | (molecule 19 10 ((1, q) :: nuclei)).IsState ψ} = En ((fun d => if d = 2 ∨ 0 ≤ q.ofLp d then 1 else -1) * q.ofLp) '' {ψ | St ψ ∧ ∫ (x : X), ψ x ^ 2 = 1}
    rw [b]; rintro _ ⟨ψ, k, rfl⟩
    --> ψ : X → ℝ;  k : ψ ∈ {ψ | St ψ ∧ ∫ (x : X), ψ x ^ 2 = 1}
    --> ⊢ l ≤ En ((fun d => if d = 2 ∨ 0 ≤ q.ofLp d then 1 else -1) * q.ofLp) ψ
    refine lb _ ?_ ?_ (a.1 h) ψ k.1 k.2 <;> simp <;> split_ifs <;> linarith
  have B : ∀ e ∈ (fun p => (molecule 19 10 ((1, p) :: nuclei)).groundEnergy) '' {p | ∀ n ∈ nuclei, p ≠ n.2}, l ≤ e := by
    rintro _ ⟨q, h, rfl⟩; /-> q : Space;  h : q ∈ {p | ∀ n ∈ nuclei, p ≠ n.2}  ⊢ l ≤ (fun p => (molecule 19 10 ((1, p) :: nuclei)).groundEnergy) q -/ exact Real.le_sInf (A q h) l0
  refine ⟨Real.le_sInf B l0, fun c => ub fun ψ s n => ?_⟩
  --> c : Claim u;  ψ : X → ℝ;  s : St ψ;  n : ∫ (x : X), ψ x ^ 2 = 1  ⊢ u ≤ En p ψ
  obtain ⟨a, b⟩ := transfer 1 (by simp) rfl (WithLp.toLp 2 p)
  --> a : (∀ n ∈ nuclei, WithLp.toLp 2 p ≠ n.2) ↔ ∀ a < 3, 1 * (WithLp.toLp 2 p).ofLp ≠ cv (NC a)
  --> b : (molecule 19 10 ((1, WithLp.toLp 2 p) :: nuclei)).energy '' {ψ | (molecule 19 10 ((1, WithLp.toLp 2 p) :: nuclei)).IsState ψ} = En (1 * (WithLp.toLp 2 p).ofLp) '' {ψ | St ψ ∧ ∫ (x : X), ψ x ^ 2 = 1}
  rw [one_mul] at a b
  --> a : (∀ n ∈ nuclei, WithLp.toLp 2 p ≠ n.2) ↔ ∀ a < 3, (WithLp.toLp 2 p).ofLp ≠ cv (NC a)
  --> b : … = En (WithLp.toLp 2 p).ofLp '' {ψ | St ψ ∧ ∫ (x : X), ψ x ^ 2 = 1}
  exact le_trans c ((csInf_le ⟨l, B⟩ ⟨_, a.2 ne, rfl⟩).trans (csInf_le ⟨l, A _ (a.2 ne)⟩ (b ▸ ⟨ψ, ⟨s, n⟩, rfl⟩)))
end
end
section
open MeasureTheory Real Finset Function Numerics
noncomputable section
lemma G1_d {t : ℝ} (h : 0 < t) (z) : HasDerivAt (G1 t) (exp (-t * z ^ 2)) z := by
  have c : Continuous fun t : ℝ => exp (-t ^ 2) := by fun_prop
  refine ((((c.integral_hasStrictDerivAt 0 _).hasDerivAt.comp z ((hasDerivAt_id' z).const_mul √t)).const_mul (2 / √π)).const_mul (√(π / t) / 2)).congr_deriv ?_
  have := sqrt_pos.2 h; have := sqrt_pos.2 pi_pos
  rw [mul_pow, sq_sqrt h.le, sqrt_div pi_pos.le, neg_mul]; field_simp
lemma G2_d {t : ℝ} (h : 0 < t) (z) : HasDerivAt (G2 t) (G1 t z) z :=
  (((hasDerivAt_id' z).fun_mul (G1_d h z)).fun_add (((hasDerivAt_pow 2 z).const_mul (-t)).exp.div_const (2 * t))).congr_deriv (by simp; field_simp; ring)
lemma HY_e (i k z) : HY i k (-z) = HY i k z := by
  have this (x) : erf (-x) = -erf x := by
    have := intervalIntegral.integral_comp_neg (a := 0) (b := x) fun t => exp (-t ^ 2)
    --> this : ∫ (x : ℝ) in 0..x, rexp (-(-x) ^ 2) = ∫ (x : ℝ) in -x..-0, rexp (-x ^ 2)
    simp only [neg_sq, neg_zero] at this
    --> this : ∫ (x : ℝ) in 0..x, rexp (-x ^ 2) = ∫ (x : ℝ) in -x..0, rexp (-x ^ 2)
    rw [erf, erf, this, intervalIntegral.integral_symm]; /-> ⊢ 2 / √π * -∫ (x : ℝ) in -x..0, rexp (-x ^ 2) = -(2 / √π * ∫ (x : ℝ) in -x..0, rexp (-x ^ 2)) -/ ring
  simp [HY, G2, G1, this]
def ind (l u z : ℝ) : ℝ := if l < z ∧ z ≤ u then 1 else 0
lemma ind_nn (l u z) : 0 ≤ ind l u z := by unfold ind; positivity
lemma indJ {l u : ℝ} {f : ℝ → ℝ} (c : IntegrableOn f (Set.Ioc l u)) : HasI volume (fun z => ind l u z * f z) (∫ z in Set.Ioc l u, f z) := by
  rw [show (fun z => ind l u z * f z) = (Set.Ioc l u).indicator f by ext z; /-> z : ℝ  ⊢ ind l u z * f z = (Set.Ioc l u).indicator f z -/ simp [ind, Set.indicator]]
  --> ⊢ HasI volume ((Set.Ioc l u).indicator f) (∫ (z : ℝ) in Set.Ioc l u, f z)
  exact ⟨(integrable_indicator_iff measurableSet_Ioc).2 c, integral_indicator measurableSet_Ioc⟩
lemma ind1 (l u) : HasI volume (ind l u) (max (u - l) 0) := by simpa using indJ (l := l) (u := u) (continuous_const (y := 1)).integrableOn_Ioc
lemma indI {l u : ℝ} (h : l ≤ u) {f F : ℝ → ℝ} (d : ∀ z, HasDerivAt F (f z) z) (c : Continuous f) : HasI volume (fun z => ind l u z * f z) (F u - F l) :=
  (indJ c.integrableOn_Ioc).cg (fun _ => rfl) (by
    --> ⊢ ∫ (z : ℝ) in Set.Ioc l u, f z = F u - F l
    rw [← intervalIntegral.integral_of_le h]; /-> ⊢ ∫ (x : ℝ) in l..u, f x = F u - F l -/ exact intervalIntegral.integral_eq_sub_of_hasDerivAt (fun z _ => d z) (c.intervalIntegrable _ _))
def Y1 (i k : ℕ) (f g : ℝ → ℝ) : ℝ := if k < gl i then √(1 / (4 * gt i k) / π) * tb1 (1 / (4 * gt i k)) f g else ∫ z, f z * g z
def YY (c : ℝ) (i : ℕ) := Yf c (gl i) (gc i) (gt i)
lemma YY_prod (c i) (f g : Fin 3 → ℝ → ℝ) : YY c i (fun x => ∏ d, f d (x d)) (fun x => ∏ d, g d (x d)) = ∑ k ∈ range (gl i + 1), YC c i k * ∏ d, Y1 i k (f d) (g d) := by
  rw [sum_range_succ, add_comm, YY, Yf]; congr 1
  --> ⊢ c * ∫ (x : V), (∏ d, f d (x d)) * ∏ d, g d (x d) = YC c i (gl i) * ∏ d, Y1 i (gl i) (f d) (g d)
  · simp only [YC, Y1, lt_irrefl, if_false, ← integral_fintype_prod_volume_eq_prod, prod_mul_distrib]
  --> ⊢ ∑ k ∈ range (gl i), gc i k * (√(1 / (4 * gt i k) / π) ^ 3 * tb3 (1 / (4 * gt i k)) (fun x => ∏ d, f d (x d)) fun x => ∏ d, g d (x d)) = ∑ x ∈ range (gl i), YC c i x * ∏ d, Y1 i x (f d) (g d)
  · scg k hk; /-> k : ℕ;  hk : k ∈ range (gl i)  ⊢ … = YC c i k * ∏ d, Y1 i k (f d) (g d) -/ simp only [YC, Y1, mem_range.1 hk, if_true, tb3_prod, prod_mul_distrib, prod_const, card_univ, Fintype.card_fin]
lemma Y1_bil (i k) (s t : Finset ℕ) (a b : ℕ → ℝ) {f g : ℕ → ℝ → ℝ} (hf : ∀ i, Integrable (f i)) (hg : ∀ i, Integrable (g i)) (h : ∀ i j, Integrable fun z => f i z * g j z) :
    Y1 i k (fun z => ∑ i ∈ s, a i * f i z) (fun z => ∑ j ∈ t, b j * g j z) = ∑ l ∈ s, a l * ∑ j ∈ t, b j * Y1 i k (f l) (g j) := by
  unfold Y1; split_ifs
  --> h✝ : k < gl i
  --> ⊢ (√(1 / (4 * gt i k) / π) * tb1 (1 / (4 * gt i k)) (fun z => ∑ i ∈ s, a i * f i z) fun z => ∑ j ∈ t, b j * g j z) = ∑ x ∈ s, a x * ∑ x_1 ∈ t, b x_1 * (√(1 / (4 * gt i k) / π) * tb1 (1 / (4 * gt i k)) (f x) (g x_1))
  · have t0 : 0 ≤ 1 / (4 * gt i k) := by have := gt_nn i k; /-> this : 0 ≤ gt i k -/ positivity
    rw [(tb1I t0 (integrable_finset_sum s fun i _ => (hf i).const_mul (a i)) (integrable_finset_sum t fun i _ => (hg i).const_mul (b i))).un (HasI.bil s t a b fun i j => tb1I t0 (hf i) (hg j)) fun _ => rfl]
    --> ⊢ √(1 / (4 * gt i k) / π) * ∑ i_1 ∈ s, a i_1 * ∑ j ∈ t, b j * tb1 (1 / (4 * gt i k)) (f i_1) (g j) = …
    simp only [mul_sum]; /-> ⊢ ∑ x ∈ s, ∑ i_1 ∈ t, √(1 / (4 * gt i k) / π) * (a x * (b i_1 * tb1 (1 / (4 * gt i k)) (f x) (g i_1))) = ∑ x ∈ s, ∑ i_1 ∈ t, a x * (b i_1 * (√(1 / (4 * gt i k) / π) * tb1 (1 / (4 * gt i k)) (f x) (g i_1))) -/ sr
  --> h✝ : ¬k < gl i
  --> ⊢ ∫ (z : ℝ), (fun z => ∑ i ∈ s, a i * f i z) z * (fun z => ∑ j ∈ t, b j * g j z) z = ∑ x ∈ s, a x * ∑ x_1 ∈ t, b x_1 * ∫ (z : ℝ), f x z * g x_1 z
  · simpa using (HasI.bil s t a b (w := fun _ => 1) fun i j => (h i j).hi.mul 1).2
def D4 (F : ℝ → ℝ → ℝ) (l u a b : ℝ) : ℝ := F u a - F l a - F u b + F l b
lemma Y1_ind {i k} (h : k < gl i → 0 < gt i k) {l u a b : ℝ} (p : l ≤ u) (q : a ≤ b) : Y1 i k (ind l u) (ind a b) = D4 (fun x y => HY i k (x - y)) l u a b := by
  unfold Y1 HY D4; split_ifs with c
  --> c : k < gl i
  --> ⊢ √(1 / (4 * gt i k) / π) * tb1 (1 / (4 * gt i k)) (ind l u) (ind a b) = (fun x y => √(1 / (4 * gt i k) / π) * G2 (1 / (4 * gt i k)) (x - y)) u a - (fun x y => √(1 / (4 * gt i k) / π) * G2 (1 / (4 * gt i k)) (x - y)) l a - (fun x y => √(1 / (4 * gt i k) / π) * G2 (1 / (4 * gt i k)) (x - y)) u b + (fun x y => √(1 / (4 * gt i k) / π) * G2 (1 / (4 * gt i k)) (x - y)) l b
  · have t0 : 0 < 1 / (4 * gt i k) := by have := h c; /-> this : 0 < gt i k -/ positivity
    generalize 1 / (4 * gt i k) = t at *
    --> t : ℝ;  t0 : 0 < t
    --> ⊢ √(t / π) * tb1 t (ind l u) (ind a b) = (fun x y => √(t / π) * G2 t (x - y)) u a - (fun x y => √(t / π) * G2 t (x - y)) l a - (fun x y => √(t / π) * G2 t (x - y)) u b + (fun x y => √(t / π) * G2 t (x - y)) l b
    have : Continuous (G1 t) := continuous_iff_continuousAt.2 fun z => (G1_d t0 z).continuousAt
    rw [tb1, ((indI p (fun z => ((G2_d t0 _).comp_sub_const z a).fun_sub ((G2_d t0 _).comp_sub_const z b)) (by fun_prop)).cg (fun x => ?_) rfl).2]
    --> ⊢ √(t / π) * (G2 t (u - a) - G2 t (u - b) - (G2 t (l - a) - G2 t (l - b))) = …
    · ring
    --> x : ℝ
    --> ⊢ ind l u x * (G1 t (x - a) - G1 t (x - b)) = ∫ (y : ℝ), rexp (-t * (x - y) ^ 2) * (ind l u x * ind a b y)
    exact (((indI q (fun z => (G1_d t0 _).comp_const_sub x z) (by fun_prop)).mul (-ind l u x)).cg (fun y => by ring) (by ring)).2.symm
  --> c : ¬k < gl i
  --> ⊢ ∫ (z : ℝ), ind l u z * ind a b z = (fun x y => |x - y| / 2) u a - (fun x y => |x - y| / 2) l a - (fun x y => |x - y| / 2) u b + (fun x y => |x - y| / 2) l b
  · refine ((ind1 (max l a) (min u b)).cg (fun z => by unfold ind; grind) ?_).2
    --> ⊢ max (min u b - max l a) 0 = …
    grind
def mlo (s : ℕ) (l u : ℝ) : ℝ := if s % 2 = 0 then l else -u
def in1 (s : ℕ) (l u : ℝ) : ℝ → ℝ := ind (mlo s l u) (mlo s u l)
lemma mlo_sub (s l u) : mlo s u l - mlo s l u = u - l := by unfold mlo; /-> ⊢ ((if s % 2 = 0 then u else -l) - if s % 2 = 0 then l else -u) = u - l -/ split_ifs <;> ring
lemma mlo_le (s) {l u : ℝ} (h : l ≤ u) : mlo s l u ≤ mlo s u l := by linarith [mlo_sub s l u]
def hh (c l u z : ℝ) : ℝ := ∑ s ∈ range 2, c ^ s * in1 s l u z
lemma hh_i (c l u) : Integrable (hh c l u) := integrable_finset_sum _ fun _ _ => (ind1 _ _).1.const_mul _
lemma Y1_hh {i k} (h : k < gl i → 0 < gt i k) {l u a b : ℝ} (p : l ≤ u) (q : a ≤ b) (c d) : Y1 i k (hh c l u) (hh d a b) =
    (1 + c * d) * D4 (fun x y => HY i k (x - y)) l u a b - (c + d) * D4 (fun x y => HY i k (x + y)) l u a b := by
  unfold hh in1
  --> ⊢ (Y1 i k (fun z => ∑ s ∈ range 2, c ^ s * ind (mlo s l u) (mlo s u l) z) fun z => ∑ s ∈ range 2, d ^ s * ind (mlo s a b) (mlo s b a) z) = …
  rw [Y1_bil _ _ _ _ _ _ (fun _ => (ind1 _ _).1) (fun _ => (ind1 _ _).1) fun _ _ => (indJ (ind1 _ _).1.integrableOn).1]
  --> ⊢ ∑ l_1 ∈ range 2, c ^ l_1 * ∑ j ∈ range 2, d ^ j * Y1 i k (ind (mlo l_1 l u) (mlo l_1 u l)) (ind (mlo j a b) (mlo j b a)) = …
  have e x y : HY i k (-x - y) = HY i k (x + y) := by rw [← HY_e]; congr 1; /-> ⊢ -(-x - y) = x + y -/ ring
  simp only [Y1_ind h (mlo_le _ p) (mlo_le _ q)]
  --> ⊢ ∑ x ∈ range 2, c ^ x * ∑ x_1 ∈ range 2, d ^ x_1 * D4 (fun x y => HY i k (x - y)) (mlo x l u) (mlo x u l) (mlo x_1 a b) (mlo x_1 b a) = …
  simp only [sum_range_succ, sum_range_zero, D4, mlo, Nat.reduceMod, one_ne_zero, if_true, if_false, e]; ring_nf
def sb (s d : ℕ) : ℕ := if d = 0 then s % 2 else if d = 1 then s / 2 else 0
def mir (s : ℕ) (x : V) : V := fun d => sg (sb s d) * x d
def gcf (g d : ℕ) : ℝ := if d < 2 then sg (sb g d) else 0
def bxf (b s i : ℕ) (x : V) : ℝ := ∏ d : Fin 3, in1 (sb s d) (XLo b i d) (XHi b i d) (x d)
def bxF (b g i : ℕ) (x : V) : ℝ := ∏ d : Fin 3, hh (gcf g d) (XLo b i d) (XHi b i d) (x d)
lemma bxf_nn (b s i x) : 0 ≤ bxf b s i x := prod_nonneg fun _ _ => ind_nn ..
def bxS (b s i : ℕ) := boxS (fun d => mlo (sb s d) (XLo b i d) (XHi b i d)) fun d => mlo (sb s d) (XHi b i d) (XLo b i d)
lemma bxI (b s i) {f : V → ℝ} (h : Ni f) : HasI volume (fun x => bxf b s i x * f x) (∫ x in bxS b s i, f x) := by
  have m : MeasurableSet (bxS b s i) := .univ_pi fun _ => measurableSet_Ioc
  rw [show (fun x => bxf b s i x * f x) = (bxS b s i).indicator f by ext z; /-> z : V  ⊢ bxf b s i z * f z = (bxS b s i).indicator f z -/ simp [bxf, in1, bxS, boxS, ind, Set.indicator, prod_ite_zero]]
  --> ⊢ HasI volume ((bxS b s i).indicator f) (∫ (x : V) in bxS b s i, f x)
  exact ⟨h.2.indicator m, integral_indicator m⟩
lemma bxF_nm (b g i) : Nm (bxF b g i) := by
  have this (c l u) : Integrable fun z => hh c l u z * hh c l u z :=
    ((HasI.sum (range 2) fun s _ => (indJ (l := mlo s l u) (u := mlo s u l) (hh_i c l u).integrableOn).mul (c ^ s)).cg (fun z => by simp only [← mul_assoc, ← sum_mul]; rfl) rfl).1
  exact ⟨Integrable.fintype_prod fun _ => hh_i .., ((HasI.prod fun _ => (this ..).hi).cg (fun _ => prod_mul_distrib) rfl).1⟩
def lfn {f : V → ℝ} (h : Integrable f) : H →ₗ[ℝ] ℝ :=
  have I (e : H) : Integrable fun x => f x * vl e x := by simpa only [mul_comm] using (vl e).n.1.int h
  ⟨⟨fun e => ∫ x, f x * vl e x, fun a b => (I _).hi.un ((I a).hi.add (I b).hi) fun x => by simp [mul_add]⟩, fun c a => (I _).hi.un ((I a).hi.mul c) fun x => by simp; /-> ⊢ f x * (c * ↑(vl a) x) = c * (f x * ↑(vl a) x) -/ ring⟩
lemma gram_sum (s t : Finset ℕ) (x : ℕ → ℝ) (A B : ℕ → ℕ → ℝ) :
    ∑ i ∈ s, ∑ j ∈ s, x i * (∑ k ∈ t, A i k * B j k) * x j = ∑ k ∈ t, (∑ i ∈ s, x i * A i k) * ∑ j ∈ s, x j * B j k := by
  simp only [sum_mul_sum]; simp only [mul_sum, sum_mul]; rw [sum_comm (s := t)]; scg i hi; rw [sum_comm]; sr
lemma sb_ne {g h} (a : g < 4) (b : h < 4) (n : g ≠ h) : ∃ d : Fin 3, d.val < 2 ∧ sg (sb h d) = -sg (sb g d) := by
  by_cases k : g % 2 = h % 2
  --> k : g % 2 = h % 2
  · exact ⟨1, by simp, by simp [sb, sg]; /-> ⊢ (if h / 2 % 2 = 0 then 1 else -1) = -if g / 2 % 2 = 0 then 1 else -1 -/ split_ifs <;> first | omega | simp⟩
  --> k : ¬g % 2 = h % 2
  · exact ⟨0, by simp, by simp [sb, sg]; /-> ⊢ (if h % 2 = 0 then 1 else -1) = -if g % 2 = 0 then 1 else -1 -/ split_ifs <;> first | omega | simp⟩
lemma gpos_ok {i} (h : gpos i = 1) : GP i := by rwa [gpos, ite10] at h
variable [HF]
lemma dual {c i m} (h : rY c i m = 1) {ι : Type} (t : Finset ι) (f : ι → V → ℝ) (nf : ∀ i, Nm (f i)) (y : ι → ℝ) (ψ : H) :
    2 * ∑ i ∈ t, y i * ∫ x, f i x * vl ψ x ≤ Kf ψ ψ + ∑ a ∈ t, ∑ j ∈ t, y a * y j * YY c i (f a) (f j) := by
  refine dual0 kap0 (ite10.1 h).1 (fun q q0 => ?_) t f (fun i _ => nf i) y ψ
  --> q : ℝ;  q0 : q ≥ 0  ⊢ 1 ≤ (c + ∑ k ∈ range (gl i), gc i k * rexp (-gt i k * q)) * (kap + q / 2)
  obtain ⟨_, -, k, rfl⟩ := rad_ok (ite10.1 h).2 zero_le_two √q (sqrt_nonneg _) (sqrt_nonneg _)
  --> k : 1 ≤ (c + 1 * (√q ^ 0 * gs i (√q ^ 2)) + 0 * (√q ^ 0 * gs 0 (√q ^ 2)) + 0 * (√q ^ 0 * gs 0 (√q ^ 2)) + 0 * (√q ^ 0 * rexp (-0 * √q ^ 2)) + 0 * (√q ^ 1 * rexp (-0 * √q ^ 2)) + 0 * (√q ^ 2 * rexp (-0 * √q ^ 2))) * (kap + 1 / 2 * √q ^ 2 + gs 0 (√q ^ 2))
  rw [sq_sqrt q0, gs0, gs] at k; /-> k : 1 ≤ (c + 1 * (√q ^ 0 * ∑ k ∈ range (gl i), gc i k * rexp (-gt i k * q)) + 0 * (√q ^ 0 * 0) + 0 * (√q ^ 0 * 0) + 0 * (√q ^ 0 * rexp (-0 * q)) + 0 * (√q ^ 1 * rexp (-0 * q)) + 0 * (q * rexp (-0 * q))) * (kap + 1 / 2 * q + 0) -/ linear_combination k
lemma Kf_add {f g : H} (h : Kf f g = 0) : Kf (f + g) (f + g) = Kf f f + Kf g g := by simp [h, Kf_s g f]
variable {b : ℕ} (hb : b < nbox)
include hb
lemma tree_sum (s x) : ∀ i < root b + 1, ∑ q ∈ Ico (nrg b i 0) (nrg b i 1), bxf b s (lf b q) x = bxf b s i x := by
  intro i; induction i using Nat.strong_induction_on with | _ i ih => ?_
  --> i : ℕ
  --> ih : ∀ m < i, m < root b + 1 → ∑ q ∈ Ico (nrg b m 0) (nrg b m 1), bxf b s (lf b q) x = bxf b s m x
  --> ⊢ i < root b + 1 → ∑ q ∈ Ico (nrg b i 0) (nrg b i 1), bxf b s (lf b q) x = bxf b s i x
  intro hi
  --> hi : i < root b + 1
  rcases (f_tree b hb i hi).2.2 with h | h
  --> h : nrg b i 1 = nrg b i 0 + 1 ∧ lf b (nrg b i 0) = i
  · simp [h.1, h.2]
  --> h : spok b i (nch b i 0) (nch b i 1) = 1
  generalize nch b i 0 = j, nch b i 1 = k at h
  --> j k : ℕ;  h : spok b i j k = 1
  obtain ⟨ji, ki, d3, e1, e2, e3, h⟩ := ite10.1 h
  --> ji : j < i;  ki : k < i;  d3 : nd b i < 3;  e1 : nrg b j 0 = nrg b i 0;  e2 : nrg b j 1 = nrg b k 0
  --> e3 : nrg b k 1 = nrg b i 1
  --> h : ∀ d < 3, XLo b j d = XLo b i d ∧ XHi b k d = XHi b i d ∧ if d = nd b i then XHi b j d = XLo b k d else XHi b j d = XHi b i d ∧ XLo b k d = XLo b i d
  obtain ⟨j1, j2, -⟩ := f_tree b hb j (by omega)
  --> j1 : nrg b j 0 ≤ nrg b j 1;  j2 : ∀ d < 3, XLo b j d < XHi b j d
  obtain ⟨k1, k2, -⟩ := f_tree b hb k (by omega)
  --> k1 : nrg b k 0 ≤ nrg b k 1;  k2 : ∀ d < 3, XLo b k d < XHi b k d
  rw [← e1, ← e3, ← sum_Ico_consecutive _ j1 (e2 ▸ k1), ih j ji (by omega), e2, ih k ki (by omega)]
  --> ⊢ bxf b s j x + bxf b s k x = bxf b s i x
  have K (d : Fin 3) (n : d ≠ ⟨_, d3⟩) := (if_neg (Fin.val_ne_of_ne n)).mp (h d d.2).2.2
  --> K : ∀ (d : Fin 3), d ≠ ⟨nd b i, d3⟩ → XHi b j ↑d = XHi b i ↑d ∧ XLo b k ↑d = XLo b i ↑d
  refine prod_add_prod_eq (mem_univ ⟨_, d3⟩) ?_ (fun d _ n => by rw [(h d d.2).1, (K d n).1]) fun d _ n => by rw [(h d d.2).2.1, (K d n).2]
  --> ⊢ in1 (sb s ↑⟨nd b i, d3⟩) (XLo b j ↑⟨nd b i, d3⟩) (XHi b j ↑⟨nd b i, d3⟩) (x ⟨nd b i, d3⟩) + in1 (sb s ↑⟨nd b i, d3⟩) (XLo b k ↑⟨nd b i, d3⟩) (XHi b k ↑⟨nd b i, d3⟩) (x ⟨nd b i, d3⟩) = in1 (sb s ↑⟨nd b i, d3⟩) (XLo b i ↑⟨nd b i, d3⟩) (XHi b i ↑⟨nd b i, d3⟩) (x ⟨nd b i, d3⟩)
  obtain ⟨a1, a2, a3⟩ := h _ d3
  --> a1 : XLo b j (nd b i) = XLo b i (nd b i);  a2 : XHi b k (nd b i) = XHi b i (nd b i)
  --> a3 : if nd b i = nd b i then XHi b j (nd b i) = XLo b k (nd b i) else XHi b j (nd b i) = XHi b i (nd b i) ∧ XLo b k (nd b i) = XLo b i (nd b i)
  rw [if_pos rfl] at a3
  --> a3 : XHi b j (nd b i) = XLo b k (nd b i)
  have A {l m u : ℝ} (s z) (p : l < m) (q : m < u) : in1 s l m z + in1 s m u z = in1 s l u z := by clear * - p q; unfold in1 ind mlo; /-> ⊢ ((if (if s % 2 = 0 then l else -m) < z ∧ z ≤ if s % 2 = 0 then m else -l then 1 else 0) + if (if s % 2 = 0 then m else -u) < z ∧ z ≤ if s % 2 = 0 then u else -m then 1 else 0) = if (if s % 2 = 0 then l else -u) < z ∧ z ≤ if s % 2 = 0 then u else -l then 1 else 0 -/ grind
  simp only [← a1, ← a2, a3]; /-> ⊢ in1 (sb s (nd b i)) (XLo b j (nd b i)) (XLo b k (nd b i)) (x ⟨nd b i, d3⟩) + in1 (sb s (nd b i)) (XLo b k (nd b i)) (XHi b k (nd b i)) (x ⟨nd b i, d3⟩) = in1 (sb s (nd b i)) (XLo b j (nd b i)) (XHi b k (nd b i)) (x ⟨nd b i, d3⟩) -/ exact A _ _ (a3 ▸ j2 _ d3) (k2 _ d3)
lemma tree_root (s x) : ∑ q ∈ range (nb b), bxf b s (lf b q) x = bxf b s (root b) x := by
  rw [← tree_sum hb s x (root b) (by omega), (f_box b hb).1, range_eq_Ico]; /-> ⊢ ∑ q ∈ Ico 0 (nb b), bxf b s (lf b q) x = ∑ q ∈ Ico 0 (nrg b (root b) 1), bxf b s (lf b q) x -/ rfl
lemma lf_lt {q} (hq : q ∈ range (nb b)) (d : Fin 3) : XLo b (lf b q) d < XHi b (lf b q) d := (f_leaf b hb q (mem_range.1 hq) d d.2).1
lemma bxF_pr {g h q j} (hg : g < 4) (hh4 : h < 4) (hq : q ∈ range (nb b)) (hj : j < bn b h) :
    lfn (bxF_nm b g (lf b q)).1 (pr (bf b) 0 (bi b h j)) = if g = h then BC b h q j else 0 := by
  obtain ⟨po, -, -, k⟩ := f_boxf b hb
  --> po : parok (bf b) = 1;  k : ∀ g < 4, ∀ j < bn b g, bi b g j < fn (bf b) ∧ sy (bf b) (bi b g j) = g
  obtain ⟨k1, k2⟩ := k h hh4 j hj
  --> k1 : bi b h j < fn (bf b);  k2 : sy (bf b) (bi b h j) = h
  unfold BC; generalize bi b h j = i at *
  --> i : ℕ;  k1 : i < fn (bf b);  k2 : sy (bf b) i = h
  --> ⊢ (lfn ⋯) (pr (bf b) 0 i) = if g = h then 4 * ∏ d ∈ range 3, (BP b d (pk (bf b) i d) (nhi b (lf b q) d) - BP b d (pk (bf b) i d) (nlo b (lf b q) d)) else 0
  have I (d : Fin 3) : HasI volume (fun z => hh (gcf g d) (XLo b (lf b q) d) (XHi b (lf b q) d) z * ky (3 * bf b + d) (pk (bf b) i d) 0 0 z)
      ((1 + gcf g d * sg (sb h d)) * (BP b d (pk (bf b) i d) (nhi b (lf b q) d) - BP b d (pk (bf b) i d) (nlo b (lf b q) d))) := by
    have P z : gcf g d * ky (3 * bf b + d) (pk (bf b) i d) 0 0 z = gcf g d * (sg (sb h d) * ky (3 * bf b + d) (pk (bf b) i d) 0 0 (0 - z)) := by
      unfold gcf; split_ifs with c
      --> c : ↑d < 2  ⊢ sg (sb g ↑d) * … = sg (sb g ↑d) * …
      · rw [show sb h d = par (bf b) i d + 0 by have := par_lt (bf b) i 0; rw [← k2, sy]; interval_cases d.val <;> simp [sb] <;> omega, ← ky_par po k1 c zero_le_two]; /-> ⊢ … = sg (sb g ↑d) * ky (3 * bf b + ↑d) (pk (bf b) i ↑d) 0 0 (-(0 - z)) -/ simp
      --> c : ¬↑d < 2
      --> ⊢ 0 * ky (3 * bf b + ↑d) (pk (bf b) i ↑d) 0 0 z = 0 * (sg (sb h ↑d) * ky (3 * bf b + ↑d) (pk (bf b) i ↑d) 0 0 (0 - z))
      · simp
    simp only [BP]; generalize 3 * bf b + d = x, pk (bf b) i d = n at *
    --> x n : ℕ;  P : ∀ (z : ℝ), gcf g ↑d * ky x n 0 0 z = gcf g ↑d * (sg (sb h ↑d) * ky x n 0 0 (0 - z))
    --> ⊢ HasI volume (fun z => … * ky x n 0 0 z) ((1 + gcf g ↑d * sg (sb h ↑d)) * (∑ i ∈ range (kn x n), kw x n i * G1 (la x (ki x n i)) (bx b (↑d) (nhi b (lf b q) ↑d) - lc x (ki x n i)) - ∑ i ∈ range (kn x n), kw x n i * G1 (la x (ki x n i)) (bx b (↑d) (nlo b (lf b q) ↑d) - lc x (ki x n i))))
    have D z : HasDerivAt (fun z => ∑ i ∈ range (kn x n), kw x n i * G1 (la x (ki x n i)) (z - lc x (ki x n i))) (ky x n 0 0 z) z := by
      rw [ky0]; /-> ⊢ HasDerivAt … (∑ j ∈ range (kn x n), kw x n j * rexp (-la x (ki x n j) * (z - lc x (ki x n j)) ^ 2)) z -/ exact .fun_sum fun _ _ => ((G1_d (la0 _ _) _).comp_sub_const _ _).const_mul _
    have c := (ky_ni x n 0 0).1.1
    --> c : Continuous (ky x n 0 0)
    have l := (lf_lt hb hq d).le
    --> l : XLo b (lf b q) ↑d ≤ XHi b (lf b q) ↑d
    refine ((indI l D c).sub ((indI (neg_le_neg l) (fun z => (D _).comp_const_sub 0 z) (by fun_prop)).mul (gcf g d * sg (sb h d)))).cg (fun z => ?_) ?_
    --> z : ℝ
    --> ⊢ ind (XLo b (lf b q) ↑d) (XHi b (lf b q) ↑d) z * ky x n 0 0 z - gcf g ↑d * sg (sb h ↑d) * (ind (-XHi b (lf b q) ↑d) (-XLo b (lf b q) ↑d) z * -ky x n 0 0 (0 - z)) = …
    · simp only [hh, sum_range_succ, sum_range_zero, in1, mlo, Nat.reduceMod, one_ne_zero, if_true, if_false]
      --> ⊢ … = (0 + gcf g ↑d ^ 0 * ind (XLo b (lf b q) ↑d) (XHi b (lf b q) ↑d) z + gcf g ↑d ^ 1 * ind (-XHi b (lf b q) ↑d) (-XLo b (lf b q) ↑d) z) * ky x n 0 0 z
      linear_combination -ind (-XHi b (lf b q) d) (-XLo b (lf b q) d) z * P z
    · simp only [zero_sub, neg_neg, XLo, XHi]; ring
  refine ((HasI.prod I).cg (fun _ => prod_mul_distrib) ?_).2
  --> ⊢ ∏ i_1, (1 + gcf g ↑i_1 * sg (sb h ↑i_1)) * (BP b (↑i_1) (pk (bf b) i ↑i_1) (nhi b (lf b q) ↑i_1) - BP b (↑i_1) (pk (bf b) i ↑i_1) (nlo b (lf b q) ↑i_1)) = …
  split_ifs with e
  --> e : g = h
  --> ⊢ ∏ i_1, (1 + gcf g ↑i_1 * sg (sb h ↑i_1)) * (BP b (↑i_1) (pk (bf b) i ↑i_1) (nhi b (lf b q) ↑i_1) - BP b (↑i_1) (pk (bf b) i ↑i_1) (nlo b (lf b q) ↑i_1)) = 4 * ∏ d ∈ range 3, (BP b d (pk (bf b) i d) (nhi b (lf b q) d) - BP b d (pk (bf b) i d) (nlo b (lf b q) d))
  · simp [e, Fin.prod_univ_three, prod_range_succ, gcf, sg_sq]; ring
  --> e : ¬g = h
  --> ⊢ ∏ i_1, (1 + gcf g ↑i_1 * sg (sb h ↑i_1)) * (BP b (↑i_1) (pk (bf b) i ↑i_1) (nhi b (lf b q) ↑i_1) - BP b (↑i_1) (pk (bf b) i ↑i_1) (nlo b (lf b q) ↑i_1)) = 0
  · obtain ⟨d, a, c⟩ := sb_ne hg hh4 e
    --> d : Fin 3;  a : ↑d < 2;  c : sg (sb h ↑d) = -sg (sb g ↑d)
    exact prod_eq_zero (mem_univ d) (by simp only [gcf, a, c, if_true]; /-> ⊢ (1 + sg (sb g ↑d) * -sg (sb g ↑d)) * (BP b (↑d) (pk (bf b) i ↑d) (nhi b (lf b q) ↑d) - BP b (↑d) (pk (bf b) i ↑d) (nlo b (lf b q) ↑d)) = 0 -/ simp [sg_sq])
lemma bxF_Y {g h q r} (hg : g < 4) (hh4 : h < 4) (hq : q ∈ range (nb b)) (hr : r ∈ range (nb b)) :
    YY (bY0 b) (bY b) (bxF b g (lf b q)) (bxF b h (lf b r)) = if g = h then BG b g (lf b q) (lf b r) else 0 := by
  unfold bxF; rw [YY_prod]
  --> ⊢ ∑ k ∈ range (gl (bY b) + 1), YC (bY0 b) (bY b) k * ∏ d, Y1 (bY b) k (hh (gcf g ↑d) (XLo b (lf b q) ↑d) (XHi b (lf b q) ↑d)) (hh (gcf h ↑d) (XLo b (lf b r) ↑d) (XHi b (lf b r) ↑d)) = …
  simp only [fun k d => Y1_hh ((ite10.1 (f_boxf b hb).2.1).1 k) (lf_lt hb hq d).le (lf_lt hb hr d).le]
  --> ⊢ ∑ x ∈ range (gl (bY b) + 1), YC (bY0 b) (bY b) x * ∏ x_1, ((1 + gcf g ↑x_1 * gcf h ↑x_1) * D4 (fun x_2 y => HY (bY b) x (x_2 - y)) (XLo b (lf b q) ↑x_1) (XHi b (lf b q) ↑x_1) (XLo b (lf b r) ↑x_1) (XHi b (lf b r) ↑x_1) - (gcf g ↑x_1 + gcf h ↑x_1) * D4 (fun x_2 y => HY (bY b) x (x_2 + y)) (XLo b (lf b q) ↑x_1) (XHi b (lf b q) ↑x_1) (XLo b (lf b r) ↑x_1) (XHi b (lf b r) ↑x_1)) = …
  split_ifs with e
  --> e : g = h  ⊢ … = BG b g (lf b q) (lf b r)
  · scg k hk; rw [← e, Fin.prod_univ_three]; congr 2; congr 1
    --> k : ℕ;  hk : k ∈ range (gl (bY b) + 1)
    --> ⊢ (1 + gcf g ↑0 * gcf g ↑0) * D4 (fun x y => HY (bY b) k (x - y)) (XLo b (lf b q) ↑0) (XHi b (lf b q) ↑0) (XLo b (lf b r) ↑0) (XHi b (lf b r) ↑0) - (gcf g ↑0 + gcf g ↑0) * D4 (fun x y => HY (bY b) k (x + y)) (XLo b (lf b q) ↑0) (XHi b (lf b q) ↑0) (XLo b (lf b r) ↑0) (XHi b (lf b r) ↑0) = H4 b 0 (g % 2) (nlo b (lf b q) 0) (nhi b (lf b q) 0) (nlo b (lf b r) 0) (nhi b (lf b r) 0) k
    all_goals simp [gcf, sg_sq, sb, D4, H4, HT, HM, HP, XLo, XHi]
    all_goals ring
  --> e : ¬g = h
  --> ⊢ ∑ x ∈ range (gl (bY b) + 1), YC (bY0 b) (bY b) x * ∏ x_1, ((1 + gcf g ↑x_1 * gcf h ↑x_1) * D4 (fun x_2 y => HY (bY b) x (x_2 - y)) (XLo b (lf b q) ↑x_1) (XHi b (lf b q) ↑x_1) (XLo b (lf b r) ↑x_1) (XHi b (lf b r) ↑x_1) - (gcf g ↑x_1 + gcf h ↑x_1) * D4 (fun x_2 y => HY (bY b) x (x_2 + y)) (XLo b (lf b q) ↑x_1) (XHi b (lf b q) ↑x_1) (XLo b (lf b r) ↑x_1) (XHi b (lf b r) ↑x_1)) = 0
  · obtain ⟨d, a, c⟩ := sb_ne hg hh4 e
    --> d : Fin 3;  a : ↑d < 2;  c : sg (sb h ↑d) = -sg (sb g ↑d)
    exact sum_eq_zero fun k _ => mul_eq_zero_of_right _ (prod_eq_zero (mem_univ d) (by simp only [gcf, a, c, if_true]; /-> k : ℕ;  x✝ : k ∈ range (gl (bY b) + 1)  ⊢ (1 + sg (sb g ↑d) * -sg (sb g ↑d)) * D4 (fun x y => HY (bY b) k (x - y)) (XLo b (lf b q) ↑d) (XHi b (lf b q) ↑d) (XLo b (lf b r) ↑d) (XHi b (lf b r) ↑d) - (sg (sb g ↑d) + -sg (sb g ↑d)) * D4 (fun x y => HY (bY b) k (x + y)) (XLo b (lf b q) ↑d) (XHi b (lf b q) ↑d) (XLo b (lf b r) ↑d) (XHi b (lf b r) ↑d) = 0 -/ simp [sg_sq]))
lemma box_dual (e : H) (o : ∀ i < fn (bf b), Kf (pr (bf b) 0 i) e = 0) (y : ℕ → ℕ → ℝ) :
    ∑ g ∈ range 4, ∑ q ∈ range (nb b), (2 * (y g q * lfn (bxF_nm b g (lf b q)).1 e) - BD b q * y g q ^ 2) ≤ Kf e e := by
  obtain ⟨po, ry, fo, k⟩ := f_boxf b hb
  --> po : parok (bf b) = 1;  ry : rY (bY0 b) (bY b) (NR 5) = 1;  fo : foks (bf b) 1 (bF b) 1 0 0 0 0 = 1
  --> k : ∀ g < 4, ∀ j < bn b g, bi b g j < fn (bf b) ∧ sy (bf b) (bi b g j) = g
  simp only [← mem_range (n := 4), ← mem_range (n := bn b _)] at k
  --> k : ∀ g ∈ range 4, ∀ j ∈ range (bn b g), bi b g j < fn (bf b) ∧ sy (bf b) (bi b g j) = g
  let ρ g k : H := ∑ j ∈ range (bn b g), bR b g k j • pr (bf b) 0 (bi b g j)
  obtain ⟨c, hc⟩ : ∃ c : ℕ → ℕ → ℝ, ∀ g k, ∑ q ∈ range (nb b), y g q * BW b g q k = c g k := ⟨_, fun _ _ => rfl⟩
  obtain ⟨φ, hφ⟩ : ∃ φ : ℕ → H, ∀ g, φ g = ∑ k ∈ range (br b g), c g k • ρ g k := ⟨_, fun _ => rfl⟩
  have Z g (L : H →ₗ[ℝ] ℝ) (h : ∀ j ∈ range (bn b g), L (pr (bf b) 0 (bi b g j)) = 0) : L (φ g) = 0 := by
    simp +contextual only [hφ, ρ, map_sum, map_smul, h, smul_zero, sum_const_zero]
  have D := dual ry (range 4 ×ˢ range (nb b)) (fun a => bxF b a.1 (lf b a.2)) (fun _ => bxF_nm ..) (fun a => y a.1 a.2) (∑ g ∈ range 4, φ g + e)
  --> D : 2 * ∑ i ∈ range 4 ×ˢ range (nb b), y i.1 i.2 * ∫ (x : V), bxF b i.1 (lf b i.2) x * ↑(vl (∑ g ∈ range 4, φ g + e)) x ≤ (Kf (∑ g ∈ range 4, φ g + e)) (∑ g ∈ range 4, φ g + e) + ∑ a ∈ range 4 ×ˢ range (nb b), ∑ j ∈ range 4 ×ˢ range (nb b), y a.1 a.2 * y j.1 j.2 * YY (bY0 b) (bY b) (bxF b a.1 (lf b a.2)) (bxF b j.1 (lf b j.2))
  have E g i f : ∫ x, bxF b g i x * vl f x = lfn (bxF_nm b g i).1 f := rfl
  rw [Kf_add (by rw [LinearMap.BilinForm.sum_left]; exact sum_eq_zero fun g hg => (Kf_s _ _).trans (Z g (Kf e) fun j hj => (Kf_s _ _).trans (o _ (k g hg j hj).1))), LinearMap.BilinForm.sum_left] at D
  --> D : … ≤ ∑ i ∈ range 4, (Kf (φ i)) (∑ g ∈ range 4, φ g) + (Kf e) e + …
  simp only [sum_product, E] at D
  --> D : 2 * ∑ x ∈ range 4, ∑ x_1 ∈ range (nb b), y x x_1 * (lfn ⋯) (∑ g ∈ range 4, φ g + e) ≤ … + ∑ x ∈ range 4, ∑ x_1 ∈ range (nb b), ∑ x_2 ∈ range 4, ∑ x_3 ∈ range (nb b), y x x_1 * y x_2 x_3 * YY (bY0 b) (bY b) (bxF b x (lf b x_1)) (bxF b x_2 (lf b x_3))
  rw [add_right_comm, ← sub_le_iff_le_add', mul_sum, ← sum_add_distrib, ← sum_sub_distrib] at D
  --> D : ∑ x ∈ range 4, (2 * … - ((Kf (φ x)) (∑ g ∈ range 4, φ g) + …)) ≤ (Kf e) e
  refine le_trans (sum_le_sum fun g hg => ?_) D
  --> g : ℕ;  hg : g ∈ range 4
  --> ⊢ … ≤ 2 * ∑ x ∈ range (nb b), y g x * (lfn ⋯) (∑ g ∈ range 4, φ g + e) - ((Kf (φ g)) (∑ g ∈ range 4, φ g) + ∑ x ∈ range (nb b), ∑ x_1 ∈ range 4, ∑ x_2 ∈ range (nb b), y g x * y x_1 x_2 * YY (bY0 b) (bY b) (bxF b g (lf b x)) (bxF b x_1 (lf b x_2)))
  clear D; have g4 := mem_range.1 hg
  --> g4 : g < 4
  have h1 : ∑ q ∈ range (nb b), y g q * lfn (bxF_nm b g (lf b q)).1 (∑ g ∈ range 4, φ g) = ∑ k ∈ range (br b g), c g k * ∑ q ∈ range (nb b), y g q * BW b g q k := by
    simp only [mul_sum]; rw [sum_comm]; scg q hq
    --> q : ℕ;  hq : q ∈ range (nb b)
    --> ⊢ y g q * (lfn ⋯) (∑ g ∈ range 4, φ g) = ∑ x ∈ range (br b g), c g x * (y g q * BW b g q x)
    rw [map_sum, sum_eq_single_of_mem g hg fun h h4 n => Z h _ fun j hj => by rw [bxF_pr hb g4 (mem_range.1 h4) hq (mem_range.1 hj), if_neg n.symm]]
    --> ⊢ y g q * (lfn ⋯) (φ g) = ∑ x ∈ range (br b g), c g x * (y g q * BW b g q x)
    simp only [hφ, ρ, map_sum, map_smul, smul_eq_mul, BW, mul_sum]; scg l hl; scg j hj
    --> l : ℕ;  hl : l ∈ range (br b g);  j : ℕ;  hj : j ∈ range (bn b g)
    --> ⊢ y g q * (c g l * (bR b g l j * (lfn ⋯) (pr (bf b) 0 (bi b g j)))) = c g l * (y g q * (bR b g l j * BC b g q j))
    rw [bxF_pr hb g4 g4 hq (mem_range.1 hj), if_pos rfl]; /-> ⊢ y g q * (c g l * (bR b g l j * BC b g q j)) = c g l * (y g q * (bR b g l j * BC b g q j)) -/ ring
  have h2 : Kf (φ g) (∑ g ∈ range 4, φ g) ≤ ∑ k ∈ range (br b g), 1 * c g k ^ 2 := by
    rw [map_sum, sum_eq_single_of_mem g hg fun h h4 n => Z h (Kf (φ g)) fun j hj => (Kf_s _ _).trans <| Z g (Kf (pr (bf b) 0 (bi b h j))) fun i hi => (Kf_s _ _).trans <|
      Kf_orth po (k g hg i hi).1 (k h h4 j hj).1 (by rw [(k g hg i hi).2, (k h h4 j hj).2]; exact n.symm), hφ, bil_sum]
    --> ⊢ ∑ i ∈ range (br b g), ∑ j ∈ range (br b g), c g i * (Kf (ρ g i)) (ρ g j) * c g j ≤ ∑ k ∈ range (br b g), 1 * c g k ^ 2
    simpa only [ρ, bil_sum', BKR, BK, KF_eq0 fo] using (f_boxR b hb g g4).dg (c g)
  have h3 : ∑ q ∈ range (nb b), ∑ h ∈ range 4, ∑ r ∈ range (nb b), y g q * y h r * YY (bY0 b) (bY b) (bxF b g (lf b q)) (bxF b h (lf b r)) =
      ∑ q ∈ range (nb b), ∑ r ∈ range (nb b), y g q * BG b g (lf b q) (lf b r) * y g r := by
    scg q hq; rw [sum_comm]; scg r hr
    --> q : ℕ;  hq : q ∈ range (nb b);  r : ℕ;  hr : r ∈ range (nb b)
    --> ⊢ ∑ x ∈ range 4, y g q * y x r * YY (bY0 b) (bY b) (bxF b g (lf b q)) (bxF b x (lf b r)) = …
    rw [sum_eq_single_of_mem g hg fun h h4 n => by rw [bxF_Y hb g4 (mem_range.1 h4) hq hr, if_neg n.symm, mul_zero], bxF_Y hb g4 g4 hq hr, if_pos rfl]; /-> ⊢ y g q * y g r * BG b g (lf b q) (lf b r) = y g q * BG b g (lf b q) (lf b r) * y g r -/ ring
  have S d e i j k : HT b d e i j k = HT b d e j i k := by simp only [HT, HM, HP, ← neg_sub (bx b d i) (bx b d j), HY_e, add_comm]
  have S d e i l j m k : H4 b d e i l j m k = H4 b d e j m i l k := by simp only [H4, S d e j i, S d e j l, S d e m i, S d e m l]; /-> ⊢ HT b d e l j k - HT b d e i j k - HT b d e l m k + HT b d e i m k = HT b d e i m k - HT b d e i j k - HT b d e l m k + HT b d e l j k -/ ring
  have h4 := ((f_boxM b hb g g4).low (fun i j => (if i = j then BD b i else 0) - (BG b g (lf b i) (lf b j) - ∑ k ∈ range (br b g), BW b g i k * BW b g j k))
    (fun i j => by
      --> i j : ℕ
      --> ⊢ (if i = j then BD b i else 0) - (BG b g (lf b i) (lf b j) - ∑ k ∈ range (br b g), BW b g i k * BW b g j k) = (if j = i then BD b j else 0) - (BG b g (lf b j) (lf b i) - ∑ k ∈ range (br b g), BW b g j k * BW b g i k)
      rcases eq_or_ne i j with rfl | n; /-> ⊢ (if i = i then BD b i else 0) - (BG b g (lf b i) (lf b i) - ∑ k ∈ range (br b g), BW b g i k * BW b g i k) = (if i = i then BD b i else 0) - (BG b g (lf b i) (lf b i) - ∑ k ∈ range (br b g), BW b g i k * BW b g i k) -/ rfl
      --> n : i ≠ j
      simp only [n, n.symm, if_false, BG, S _ _ (nlo b (lf b i) _), mul_comm (BW b g i _)]) fun i _ j _ => by rw [BM]; ring).dg (y g)
  --> h4 : ∑ i ∈ range (nb b), ∑ j ∈ range (nb b), y g i * (BG b g (lf b i) (lf b j) - ∑ k ∈ range (br b g), BW b g i k * BW b g j k) * y g j ≤ ∑ i ∈ range (nb b), BD b i * y g i ^ 2
  simp only [mul_sub, sub_mul, sum_sub_distrib, gram_sum, hc, ← sq, one_mul] at h4 h1 h2
  --> h4 : ∑ x ∈ range (nb b), ∑ x_1 ∈ range (nb b), y g x * BG b g (lf b x) (lf b x_1) * y g x_1 - ∑ x ∈ range (br b g), c g x ^ 2 ≤ …
  --> h1 : ∑ q ∈ range (nb b), y g q * (lfn ⋯) (∑ g ∈ range 4, φ g) = ∑ x ∈ range (br b g), c g x ^ 2
  --> h2 : (Kf (φ g)) (∑ g ∈ range 4, φ g) ≤ ∑ x ∈ range (br b g), c g x ^ 2
  simp only [map_add, mul_add, sum_add_distrib, sum_sub_distrib, ← mul_sum]; /-> ⊢ 2 * ∑ i ∈ range (nb b), y g i * (lfn ⋯) e - ∑ x ∈ range (nb b), BD b x * y g x ^ 2 ≤ 2 * ∑ x ∈ range (nb b), y g x * (lfn ⋯) (∑ g ∈ range 4, φ g) + 2 * ∑ x ∈ range (nb b), y g x * (lfn ⋯) e - … -/ linarith only [h1, h2, h3, h4]
omit hb in
lemma uq0 (b q) : 0 < uq b q := lt_max_of_lt_right (by norm_num)
lemma box_cov (x : V) : ∃ s, ∑ a ∈ range (bna b), gs (bu b a) (sq3 (mir s x - cv (bc b a))) ≤ bu0 b + ∑ s ∈ range 4, ∑ q ∈ range (nb b), uq b q * bxf b s (lf b q) x := by
  obtain ⟨s, s4, hs⟩ : ∃ s ∈ range 4, (sb s 0 % 2 = 0 ↔ 0 < x 0) ∧ (sb s 1 % 2 = 0 ↔ 0 < x 1) :=
    ⟨(if 0 < x 0 then 0 else 1) + if 0 < x 1 then 0 else 2, by split_ifs <;> simp [sb, *]⟩
  obtain ⟨-, -, -, -, o0, z0, z1, ou, k⟩ := f_box b hb
  --> o0 : 0 ≤ bo b;  z0 : XLo b (root b) 0 = 0;  z1 : XLo b (root b) 1 = 0
  --> ou : ∑ a ∈ range (bna b), gs (bu b a) (bo b ^ 2) ≤ bu0 b
  --> k : ∀ a < bna b, gpos (bu b a) = 1 ∧ bo b ≤ SC (bc b a 2) - XLo b (root b) 2 ∧ ∀ d < 3, bo b ≤ XHi b (root b) d - SC (bc b a d)
  have N s q := mul_nonneg (uq0 b q).le (bxf_nn b s (lf b q) x)
  --> N : ∀ (s q : ℕ), 0 ≤ uq b q * bxf b s (lf b q) x
  use s; by_cases h : bxf b s (root b) x = 0
  --> h : bxf b s (root b) x = 0
  · refine le_add_of_le_of_nonneg (le_trans (sum_le_sum fun a ha => ?_) ou) (sum_nonneg fun _ _ => sum_nonneg fun _ _ => N ..)
    --> a : ℕ;  ha : a ∈ range (bna b)  ⊢ gs (bu b a) (sq3 (mir s x - cv (bc b a))) ≤ gs (bu b a) (bo b ^ 2)
    obtain ⟨g, k1, k2⟩ := k a (mem_range.1 ha)
    --> g : gpos (bu b a) = 1;  k1 : bo b ≤ SC (bc b a 2) - XLo b (root b) 2
    --> k2 : ∀ d < 3, bo b ≤ XHi b (root b) d - SC (bc b a d)
    obtain ⟨d, -, h⟩ := prod_eq_zero_iff.1 h
    --> d : Fin 3;  h : in1 (sb s ↑d) (XLo b (root b) ↑d) (XHi b (root b) ↑d) (x d) = 0
    refine (gpos_ok g).anti (le_trans (sq_le_sq.2 ?_) (sq3_le _ d))
    --> ⊢ |bo b| ≤ |(mir s x - cv (bc b a)) d|
    have k2 := k2 d d.2
    --> k2 : bo b ≤ XHi b (root b) ↑d - SC (bc b a ↑d)
    have s2 : sb s 2 = 0 := rfl
    simp only [in1, ind, mlo, Pi.sub_apply, mir, cv, sg, ite_mul, one_mul, neg_mul] at h ⊢
    --> h : (if (if sb s ↑d % 2 = 0 then XLo b (root b) ↑d else -XHi b (root b) ↑d) < x d ∧ x d ≤ if sb s ↑d % 2 = 0 then XHi b (root b) ↑d else -XLo b (root b) ↑d then 1 else 0) = 0
    --> ⊢ |bo b| ≤ |(if sb s ↑d % 2 = 0 then x d else -x d) - SC (bc b a ↑d)|
    clear * - h hs k1 k2 z0 z1 o0 s2
    fin_cases d <;> simp only [Fin.zero_eta, Fin.mk_one, Fin.reduceFinMk] at * <;> grind
  --> h : ¬bxf b s (root b) x = 0
  rw [← tree_root hb] at h
  --> h : ¬∑ q ∈ range (nb b), bxf b s (lf b q) x = 0
  obtain ⟨q, hq, h⟩ := exists_ne_zero_of_sum_ne_zero h
  --> q : ℕ;  hq : q ∈ range (nb b);  h : bxf b s (lf b q) x ≠ 0
  have K (d : Fin 3) := (ite_ne_right_iff.1 (prod_ne_zero_iff.1 h d (mem_univ _))).1
  --> K : ∀ (d : Fin 3), mlo (sb s ↑d) (XLo b (lf b q) ↑d) (XHi b (lf b q) ↑d) < x d ∧ x d ≤ mlo (sb s ↑d) (XHi b (lf b q) ↑d) (XLo b (lf b q) ↑d)
  have := (single_le_sum (fun q _ => N s q) hq).trans (single_le_sum (fun s _ => sum_nonneg (s := range (nb b)) fun q _ => N s q) s4)
  --> this : uq b q * bxf b s (lf b q) x ≤ ∑ x_1 ∈ range 4, ∑ i ∈ range (nb b), uq b i * bxf b x_1 (lf b i) x
  rw [show bxf b s (lf b q) x = 1 from prod_eq_one fun d _ => if_pos (K d), mul_one] at this
  --> this : uq b q ≤ ∑ x_1 ∈ range 4, ∑ i ∈ range (nb b), uq b i * bxf b x_1 (lf b i) x
  refine le_trans (sum_le_sum fun a ha => (gpos_ok (k a (mem_range.1 ha)).1).anti ?_) (sub_le_iff_le_add'.1 ((le_max_left _ _).trans this))
  --> a : ℕ;  ha : a ∈ range (bna b)
  --> ⊢ ∑ d ∈ range 3, md (XLo b (lf b q) d) (XHi b (lf b q) d) (SC (bc b a d)) ≤ sq3 (mir s x - cv (bc b a))
  rw [sum_range]; /-> ⊢ ∑ i, md (XLo b (lf b q) ↑i) (XHi b (lf b q) ↑i) (SC (bc b a ↑i)) ≤ sq3 (mir s x - cv (bc b a)) -/ refine sum_le_sum fun d _ => md_le ?_ ?_ _ <;> have := K d <;> clear * - this <;> simp only [mlo, mir, sg, ite_mul, one_mul, neg_mul] at * <;> grind
theorem box_ok (e : H) (o : ∀ i < fn (bf b), Kf (pr (bf b) 0 i) e = 0) {w : V → ℝ} {v} (I : HasI volume (fun x => w x * (vl e x * vl e x)) v)
    (hw : ∀ s x, w x ≤ ∑ a ∈ range (bna b), gs (bu b a) (sq3 (mir s x - cv (bc b a)))) : v ≤ bu0 b * pot 1 e e + bl1 b * kin 1 e e + bl2 b * Kf e e := by
  obtain ⟨-, l1, l2, -, -, z0, z1, -⟩ := f_box b hb
  --> l1 : 0 < bl1 b;  l2 : 0 < bl2 b;  z0 : XLo b (root b) 0 = 0;  z1 : XLo b (root b) 1 = 0
  have h1 := I.le (((potI 1 e e).mul (bu0 b)).add (HasI.sum (range 4) fun s _ => HasI.sum (range (nb b)) fun q _ => (bxI b s (lf b q) (vl e).n.sq).mul (uq b q))) fun x => by
    --> x : V
    --> ⊢ w x * (↑(vl e) x * ↑(vl e) x) ≤ bu0 b * (1 x * (↑(vl e) x * ↑(vl e) x)) + ∑ i ∈ range 4, ∑ i_1 ∈ range (nb b), uq b i_1 * (bxf b i (lf b i_1) x * ↑(vl e) x ^ 2)
    obtain ⟨s, h⟩ := box_cov hb x
    --> s : ℕ
    --> h : ∑ a ∈ range (bna b), gs (bu b a) (sq3 (mir s x - cv (bc b a))) ≤ bu0 b + ∑ s ∈ range 4, ∑ q ∈ range (nb b), uq b q * bxf b s (lf b q) x
    simp only [← mul_assoc, ← sum_mul, BoundedContinuousFunction.coe_one, Pi.one_apply]; /-> ⊢ w x * ↑(vl e) x * ↑(vl e) x ≤ bu0 b * 1 * ↑(vl e) x * ↑(vl e) x + (∑ i ∈ range 4, ∑ i_1 ∈ range (nb b), uq b i_1 * bxf b i (lf b i_1) x) * ↑(vl e) x ^ 2 -/ linear_combination vl e x ^ 2 * (hw s x).trans h
  --> h1 : v ≤ bu0 b * ((pot 1) e) e + ∑ i ∈ range 4, ∑ i_1 ∈ range (nb b), uq b i_1 * ∫ (x : V) in bxS b i (lf b i_1), ↑(vl e) x ^ 2
  have h2 := (HasI.sum (range 4) fun s _ => HasI.sum (range (nb b)) fun q _ => HasI.sum univ fun d _ => bxI b s (lf b q) (dr d e).n.sq).le ((kinI 1 e e).mul 2) fun x => by
    --> x : V
    --> ⊢ ∑ i ∈ range 4, ∑ i_1 ∈ range (nb b), ∑ i_2, bxf b i (lf b i_1) x * ↑((dr i_2) e) x ^ 2 ≤ 2 * (1 x * ((∑ d, ↑((dr d) e) x * ↑((dr d) e) x) / 2))
    have A u z : in1 0 0 u z + in1 1 0 u z ≤ 1 := by clear * -; simp only [in1, ind, mlo]; /-> ⊢ ((if (if True then 0 else -u) < z ∧ z ≤ if True then u else -0 then 1 else 0) + if (if 1 % 2 = 0 then 0 else -u) < z ∧ z ≤ if 1 % 2 = 0 then u else -0 then 1 else 0) ≤ 1 -/ grind
    have : ∑ s ∈ range 4, bxf b s (root b) x ≤ 1 := by
      refine le_of_eq_of_le ?_ (mul_le_one₀ (mul_le_one₀ (A (XHi b (root b) 0) (x 0)) (add_nonneg (ind_nn ..) (ind_nn ..)) (A (XHi b (root b) 1) (x 1))) (ind_nn ..)
        (show in1 0 (XLo b (root b) 2) (XHi b (root b) 2) (x 2) ≤ 1 from ite_le_one le_rfl zero_le_one))
      --> ⊢ ∑ s ∈ range 4, bxf b s (root b) x = (in1 0 0 (XHi b (root b) 0) (x 0) + in1 1 0 (XHi b (root b) 0) (x 0)) * (ind (mlo 0 0 (XHi b (root b) 1)) (mlo 0 (XHi b (root b) 1) 0) (x 1) + ind (mlo 1 0 (XHi b (root b) 1)) (mlo 1 (XHi b (root b) 1) 0) (x 1)) * ind (mlo 0 (XLo b (root b) 2) (XHi b (root b) 2)) (mlo 0 (XHi b (root b) 2) (XLo b (root b) 2)) (x 2)
      simp [sum_range_succ, bxf, Fin.prod_univ_three, sb, z0, z1, in1]; ring
    simp only [← mul_sum, ← sum_mul, tree_root hb, ← sq, BoundedContinuousFunction.coe_one, Pi.one_apply]; /-> ⊢ (∑ i ∈ range 4, bxf b i (root b) x) * ∑ i, ↑((dr i) e) x ^ 2 ≤ 2 * (1 * ((∑ i, ↑((dr i) e) x ^ 2) / 2)) -/ linear_combination (∑ d, dr d e x ^ 2) * this
  --> h2 : ∑ i ∈ range 4, ∑ i_1 ∈ range (nb b), ∑ i_2, ∫ (x : V) in bxS b i (lf b i_1), ↑((dr i_2) e) x ^ 2 ≤ 2 * ((kin 1) e) e
  have h3 := box_dual hb e o fun g q => lfn (bxF_nm b g (lf b q)).1 e / BD b q
  --> h3 : ∑ g ∈ range 4, ∑ q ∈ range (nb b), (2 * ((lfn ⋯) e / BD b q * (lfn ⋯) e) - BD b q * ((lfn ⋯) e / BD b q) ^ 2) ≤ (Kf e) e
  rw [sum_comm] at h1 h2 h3
  --> h1 : v ≤ bu0 b * ((pot 1) e) e + ∑ y ∈ range (nb b), ∑ x ∈ range 4, uq b y * ∫ (x : V) in bxS b x (lf b y), ↑(vl e) x ^ 2
  --> h2 : ∑ y ∈ range (nb b), ∑ x ∈ range 4, ∑ i, ∫ (x : V) in bxS b x (lf b y), ↑((dr i) e) x ^ 2 ≤ 2 * ((kin 1) e) e
  --> h3 : ∑ y ∈ range (nb b), ∑ x ∈ range 4, (2 * ((lfn ⋯) e / BD b y * (lfn ⋯) e) - BD b y * ((lfn ⋯) e / BD b y) ^ 2) ≤ (Kf e) e
  have K {A B C : ℕ → ℝ} (h : ∀ q ∈ range (nb b), A q ≤ bl1 b / 2 * B q + bl2 b * C q) (a : v ≤ bu0 b * pot 1 e e + ∑ q ∈ range (nb b), A q)
      (c : ∑ q ∈ range (nb b), B q ≤ 2 * kin 1 e e) (d : ∑ q ∈ range (nb b), C q ≤ Kf e e) : v ≤ bu0 b * pot 1 e e + bl1 b * kin 1 e e + bl2 b * Kf e e := by
    have := sum_le_sum h; simp only [sum_add_distrib, ← mul_sum] at this; /-> this : ∑ i ∈ range (nb b), A i ≤ bl1 b / 2 * ∑ i ∈ range (nb b), B i + bl2 b * ∑ i ∈ range (nb b), C i -/ linear_combination a + this + bl1 b / 2 * c + bl2 b * d
  refine K (fun q hq => ?_) h1 h2 h3
  --> q : ℕ;  hq : q ∈ range (nb b)
  --> ⊢ ∑ x ∈ range 4, uq b q * ∫ (x : V) in bxS b x (lf b q), ↑(vl e) x ^ 2 ≤ (bl1 b / 2 * ∑ x ∈ range 4, ∑ i, ∫ (x : V) in bxS b x (lf b q), ↑((dr i) e) x ^ 2) + bl2 b * ∑ x ∈ range 4, (2 * ((lfn ⋯) e / BD b q * (lfn ⋯) e) - BD b q * ((lfn ⋯) e / BD b q) ^ 2)
  clear K h1 h2 h3; have u0 := uq0 b q
  --> u0 : 0 < uq b q
  have L d := sub_pos.2 (lf_lt hb hq d)
  --> L : ∀ (d : Fin 3), 0 < XHi b (lf b q) ↑d - XLo b (lf b q) ↑d
  have P s : ∫ x in bxS b s (lf b q), vl e x ^ 2 ≤ (∫ x in bxS b s (lf b q), vl e x) ^ 2 / _ + _ * ∑ d, ∫ x in bxS b s (lf b q), dr d e x ^ 2 :=
    poin3 e (k := √(2 * uq b q / bl1 b)) (fun d => sub_pos.1 (by rw [mlo_sub]; exact L d)) (by positivity) fun d => lt_of_pow_lt_pow_left₀ 2 pi_pos.le (by
      --> s : ℕ;  d : Fin 3
      --> ⊢ (√(2 * uq b q / bl1 b) * (mlo (sb s ↑d) (XHi b (lf b q) ↑d) (XLo b (lf b q) ↑d) - mlo (sb s ↑d) (XLo b (lf b q) ↑d) (XHi b (lf b q) ↑d))) ^ 2 < π ^ 2
      rw [mlo_sub, mul_pow, sq_sqrt (by positivity), div_mul_eq_mul_div, div_lt_iff₀ l1]; /-> ⊢ 2 * uq b q * (XHi b (lf b q) ↑d - XLo b (lf b q) ↑d) ^ 2 < π ^ 2 * bl1 b -/ exact (f_leaf b hb q (mem_range.1 hq) d d.2).2.2)
  --> P : ∀ (s : ℕ), ∫ (x : V) in bxS b s (lf b q), ↑(vl e) x ^ 2 ≤ (∫ (x : V) in bxS b s (lf b q), ↑(vl e) x) ^ 2 / ∏ d, (mlo (sb s ↑d) (XHi b (lf b q) ↑d) (XLo b (lf b q) ↑d) - mlo (sb s ↑d) (XLo b (lf b q) ↑d) (XHi b (lf b q) ↑d)) + (√(2 * uq b q / bl1 b))⁻¹ ^ 2 * ∑ d, ∫ (x : V) in bxS b s (lf b q), ↑((dr d) e) x ^ 2
  have J s := bxI b s (lf b q) (vl e).n
  --> J : ∀ (s : ℕ), HasI volume (fun x => bxf b s (lf b q) x * ↑(vl e) x) (∫ (x : V) in bxS b s (lf b q), ↑(vl e) x)
  have M g : lfn (bxF_nm b g (lf b q)).1 e = _ := ((((J 0).add ((J 1).mul (gcf g 0))).add (((J 2).add ((J 3).mul (gcf g 0))).mul (gcf g 1))).cg (fun x => by
    --> g : ℕ;  x : V
    --> ⊢ bxf b 0 (lf b q) x * ↑(vl e) x + gcf g 0 * (bxf b 1 (lf b q) x * ↑(vl e) x) + gcf g 1 * (bxf b 2 (lf b q) x * ↑(vl e) x + gcf g 0 * (bxf b 3 (lf b q) x * ↑(vl e) x)) = bxF b g (lf b q) x * ↑(vl e) x
    simp [bxF, bxf, Fin.prod_univ_three, hh, sum_range_succ, gcf, sb]; ring) rfl).2
  --> M : ∀ (g : ℕ), (lfn ⋯) e = ((∫ (x : V) in bxS b 0 (lf b q), ↑(vl e) x) + gcf g 0 * ∫ (x : V) in bxS b 1 (lf b q), ↑(vl e) x) + gcf g 1 * ((∫ (x : V) in bxS b 2 (lf b q), ↑(vl e) x) + gcf g 0 * ∫ (x : V) in bxS b 3 (lf b q), ↑(vl e) x)
  refine (sum_le_sum fun s _ => mul_le_mul_of_nonneg_left (P s) u0.le).trans_eq ?_
  --> ⊢ ∑ i ∈ range 4, uq b q * ((∫ (x : V) in bxS b i (lf b q), ↑(vl e) x) ^ 2 / ∏ d, (mlo (sb i ↑d) (XHi b (lf b q) ↑d) (XLo b (lf b q) ↑d) - mlo (sb i ↑d) (XLo b (lf b q) ↑d) (XHi b (lf b q) ↑d)) + (√(2 * uq b q / bl1 b))⁻¹ ^ 2 * ∑ d, ∫ (x : V) in bxS b i (lf b q), ↑((dr d) e) x ^ 2) = …
  have v0 := prod_pos (s := univ) fun d _ => L d
  --> v0 : 0 < ∏ i, (XHi b (lf b q) ↑i - XLo b (lf b q) ↑i)
  simp only [M, mlo_sub, inv_pow, BD, prod_range, sq_sqrt (show 0 ≤ 2 * uq b q / bl1 b by positivity)]
  generalize ∏ d : Fin 3, (XHi b (lf b q) d - XLo b (lf b q) d) = W at *
  --> W : ℝ;  v0 : 0 < W  ⊢ (long)
  simp [sum_range_succ, gcf, sb, sg]; field_simp; ring
end
end
section
open MeasureTheory Real Finset Function Numerics
noncomputable section
abbrev bb : ℕ → H := pr 0 0
def ao (p : ℕ) : LS := ∑ i ∈ range MM, CO p i • vl (pr 1 0 i)
def mo (p : ℕ) : H →ₗ[ℝ] ℝ := ip 1 (ao p) ∘ₗ vl
lemma mo_eq (p f) : mo p f = ∑ i ∈ range MM, CO p i * ip 1 (vl (pr 1 0 i)) (vl f) := by simp [mo, ao]
def FQ : LinearMap.BilinForm ℝ H := ∑ a ∈ range n1, ∑ b ∈ range n1, FF a b • LinearMap.BilinForm.linMulLin (Kf (bb b)) (Kf (bb a))
lemma FQ_eq (f g) : FQ f g = ∑ a ∈ range n1, Kf g (bb a) * ∑ b ∈ range n1, FF a b * Kf (bb b) f := by simp [FQ, mul_sum, Kf_s g]; /-> ⊢ ∑ c ∈ range n1, ∑ c_1 ∈ range n1, FF c c_1 * ((Kf (bb c_1)) f * (Kf (bb c)) g) = ∑ x ∈ range n1, ∑ i ∈ range n1, (Kf (bb x)) g * (FF x i * (Kf (bb i)) f) -/ sr
lemma FQ_s (f g) : FQ f g = FQ g f := by
  simp only [FQ_eq, mul_sum, Kf_s f, Kf_s g]; rw [sum_comm]; scg a ha; scg b hb; simp only [FF, max_comm b, min_comm b, eq_comm (a := sy 0 b)]; /-> a : ℕ;  ha : a ∈ range n1;  b : ℕ;  hb : b ∈ range n1  ⊢ (Kf (bb b)) g * ((if sy 0 a = sy 0 b then Fd (max a b) (min a b) else 0) * (Kf (bb a)) f) = (Kf (bb a)) f * ((if sy 0 a = sy 0 b then Fd (max a b) (min a b) else 0) * (Kf (bb b)) g) -/ ring
lemma sum_sw {ι κ : Type} (s : Finset ι) (t : Finset κ) (x : ι → ℝ) (C : ι → κ → ℝ) (A : κ → ℝ) :
    ∑ q ∈ s, x q * ∑ j ∈ t, C q j * A j = ∑ j ∈ t, (∑ q ∈ s, x q * C q j) * A j := by simp only [mul_sum, sum_mul]; rw [sum_comm]; sr
lemma strick [HF] {i j} (h : Rinv 0 i j) {ε η : ℝ} (e0 : 0 < ε) (e1 : ε * η = 1) (c : V) (φ e : H) (χ : LS) (o : ip 1 χ (vl e) = 0) :
    pot (gw i c) (φ + e) (φ + e) ≤ (1 + ε) * pot (gw i c) φ φ + (1 + η) * pot (gw i c) e e - ε * (2 * ip 1 χ (vl φ) - ip (gw j c) χ χ) := by
  have K f : 2 * ip 1 χ (vl f) ≤ ip (gw j c) χ χ + pot (gw i c) f f :=
    ((ip1 _ _).mul 2).le ((ipI ..).add (potI ..)) fun x => by simpa using h.amg (sq3_nn (x - c)) (χ x) (vl f x)
  have := K (φ - η • e)
  --> this : 2 * ((ip 1) χ) (vl (φ - η • e)) ≤ ((ip (gw j c)) χ) χ + ((pot (gw i c)) (φ - η • e)) (φ - η • e)
  simp only [map_sub, map_add, map_smul, LinearMap.sub_apply, LinearMap.add_apply, LinearMap.smul_apply, smul_eq_mul, o] at this ⊢
  --> this : 2 * (((ip 1) χ) (vl φ) - η * 0) ≤ ((ip (gw j c)) χ) χ + (((pot (gw i c)) φ) φ - η * ((pot (gw i c)) e) φ - η * (((pot (gw i c)) φ) e - η * ((pot (gw i c)) e) e))
  --> ⊢ ((pot (gw i c)) φ) φ + ((pot (gw i c)) e) φ + (((pot (gw i c)) φ) e + ((pot (gw i c)) e) e) ≤ …
  linear_combination ε * this + (η * pot (gw i c) e e - pot (gw i c) φ e - pot (gw i c) e φ) * e1
lemma lobJ (x l y m) : HasI volume (fun z => exp (-la x l * (z - lc x l) ^ 2) * exp (-la y m * (z - lc y m) ^ 2)) (lob 0 (la x l) (lc x l) 0 (la y m) (lc y m) 0 0) := by
  simpa [gd, qa] using lobI 0 0 (la0 x l) (la0 y m) le_rfl (lc x l) (lc y m) 0
lemma AY_eq (i j) : AY i j = YY YA0 iYA (vl (pr 1 0 i)) (vl (pr 1 0 j)) := by
  refine Eq.trans ?_ (YY_prod _ _ (fun d => ky (3 + d) (pk 1 i d) 0 0) fun d => ky (3 + d) (pk 1 j d) 0 0).symm
  --> ⊢ AY i j = ∑ k ∈ range (gl iYA + 1), YC YA0 iYA k * ∏ d, Y1 iYA k (ky (3 + ↑d) (pk 1 i ↑d) 0 0) (ky (3 + ↑d) (pk 1 j ↑d) 0 0)
  scg k hk; rw [prod_range]; congr 2; ext d
  --> k : ℕ;  hk : k ∈ range (gl iYA + 1);  d : Fin 3
  --> ⊢ AY1 (↑d) (pk 1 i ↑d) (pk 1 j ↑d) k = Y1 iYA k (ky (3 + ↑d) (pk 1 i ↑d) 0 0) (ky (3 + ↑d) (pk 1 j ↑d) 0 0)
  have G x l := ((mom0 (la0 x l)).sh (lc x l)).1
  --> G : ∀ (x l : ℕ), Integrable (fun x_1 => rexp (-la x l * (x_1 - lc x l) ^ 2)) volume
  have t0 : 0 ≤ 1 / (4 * gt iYA k) := by have := gt_nn iYA k; /-> this : 0 ≤ gt iYA k -/ positivity
  rw [funext (ky0 _ _), funext (ky0 _ _), Y1_bil _ _ _ _ _ _ (fun _ => G ..) (fun _ => G ..) fun _ _ => (lobJ ..).1]
  --> ⊢ AY1 (↑d) (pk 1 i ↑d) (pk 1 j ↑d) k = ∑ l ∈ range (kn (3 + ↑d) (pk 1 i ↑d)), kw (3 + ↑d) (pk 1 i ↑d) l * ∑ j_1 ∈ range (kn (3 + ↑d) (pk 1 j ↑d)), kw (3 + ↑d) (pk 1 j ↑d) j_1 * Y1 iYA k (fun x => rexp (-la (3 + ↑d) (ki (3 + ↑d) (pk 1 i ↑d) l) * (x - lc (3 + ↑d) (ki (3 + ↑d) (pk 1 i ↑d) l)) ^ 2)) fun x => rexp (-la (3 + ↑d) (ki (3 + ↑d) (pk 1 j ↑d) j_1) * (x - lc (3 + ↑d) (ki (3 + ↑d) (pk 1 j ↑d) j_1)) ^ 2)
  simp only [AY1, LY, Y1, (lobJ _ _ _ _).2, fun x l m => (lob2I (la0 x l) (la0 x m) t0 _ _).un (tb1I t0 (G x l) (G x m)) fun _ => rfl]
lemma MU_eq {j} (h : j < NB) (p) : MU j p = mo p (bb j) := by
  rw [MU, if_pos h, mo_eq]; scg i hi; rw [AB, prod_range]; congr 1
  --> i : ℕ;  hi : i ∈ range MM
  --> ⊢ ∏ i_1, AB1 (↑i_1) (pk 1 i ↑i_1) (pk 0 j ↑i_1) = ((ip 1) (vl (pr 1 0 i))) (vl (bb j))
  have I (d : Fin 3) : HasI volume (fun z => ky (3 + d) (pk 1 i d) 0 0 z * ky d (pk 0 j d) 0 0 z) (AB1 d (pk 1 i d) (pk 0 j d)) :=
    (HasI.bil _ _ _ _ (w := fun _ => 1) fun _ _ => (lobJ ..).cg (fun _ => (one_mul _).symm) rfl).cg (fun z => by rw [one_mul, ky0, ky0]) rfl
  exact (HasI.prod I).un (ip1 ..) fun x => by simp [pr, pq, prod_mul_distrib]
lemma nuc_mir (s x) (F : ℕ → ℝ → ℝ) (h : F 0 = F 1) : ∑ a ∈ range 3, F a (sq3 (mir s x - cv (NC a))) = ∑ a ∈ range 3, F a (sq3 (x - cv (NC a))) := by
  simp [sum3, h, sq3, Fin.sum_univ_three, mir, cv, NC, SC, sb, sg]; /-> ⊢ F 1 (((if s % 2 = 0 then x 0 else -x 0) + 1.279) ^ 2 + x 1 ^ 2 + (x 2 + 0.491) ^ 2) + F 1 (((if s % 2 = 0 then x 0 else -x 0) - 1.279) ^ 2 + x 1 ^ 2 + (x 2 + 0.491) ^ 2) = F 1 ((x 0 + 1.279) ^ 2 + x 1 ^ 2 + (x 2 + 0.491) ^ 2) + F 1 ((x 0 - 1.279) ^ 2 + x 1 ^ 2 + (x 2 + 0.491) ^ 2) -/ split_ifs <;> ring_nf
variable [HF]
lemma KB_eq (i j) : KB i j = Kf (bb i) (bb j) := KF_eq0 f_KB i j
lemma KFK0_eq (i j) : KFK0 i j = FQ (bb i) (bb j) := by simp only [KFK0, FK0, KB_eq, FQ_eq]
lemma act_res (e : H) (o : ∀ z ∈ Sp NB bb, Kf z e = 0) : ∑ p ∈ range MM, mo p e ^ 2 / dA p ≤ Kf e e := by
  obtain ⟨-, -, -, -, -, -, -, ry, k⟩ := f_base
  --> ry : rY YA0 iYA (NR 6) = 1;  k : ∀ p < MM, 0 < dA p ∧ ∀ k < ral p, rai p k < NB
  simp only [← mem_range (n := MM), ← mem_range (n := ral _)] at k
  --> k : ∀ p ∈ range MM, 0 < dA p ∧ ∀ k ∈ range (ral p), rai p k < NB
  obtain ⟨x, hx⟩ : ∃ x : ℕ → ℝ, ∀ p, x p = mo p e / dA p := ⟨_, fun _ => rfl⟩
  obtain ⟨ρ, hρ⟩ : ∃ ρ : ℕ → H, ∀ p, ρ p = ∑ k ∈ range (ral p), rac p k • bb (rai p k) := ⟨_, fun _ => rfl⟩
  have D := dual ry (range MM) (fun i => vl (pr 1 0 i)) (fun _ => LS.nm _) (fun i => ∑ p ∈ range MM, x p * CO p i) (∑ p ∈ range MM, x p • ρ p + e)
  --> D : 2 * ∑ i ∈ range MM, (∑ p ∈ range MM, x p * CO p i) * ∫ (x_1 : V), ↑(vl (pr 1 0 i)) x_1 * ↑(vl (∑ p ∈ range MM, x p • ρ p + e)) x_1 ≤ (Kf (∑ p ∈ range MM, x p • ρ p + e)) (∑ p ∈ range MM, x p • ρ p + e) + ∑ a ∈ range MM, ∑ j ∈ range MM, ((∑ p ∈ range MM, x p * CO p a) * ∑ p ∈ range MM, x p * CO p j) * YY YA0 iYA ↑(vl (pr 1 0 a)) ↑(vl (pr 1 0 j))
  rw [Kf_add (o _ (sum_mem fun p hp => Submodule.smul_mem _ _ (hρ p ▸ sum_mem fun l hl => Submodule.smul_mem _ _ (Sp.mem _ ((k p hp).2 l hl))))), bil_sum, ← sum_sw] at D
  --> D : 2 * ∑ q ∈ range MM, x q * ∑ j ∈ range MM, CO q j * ∫ (x_1 : V), ↑(vl (pr 1 0 j)) x_1 * … ≤ ∑ i ∈ range MM, ∑ j ∈ range MM, x i * (Kf (ρ i)) (ρ j) * x j + (Kf e) e + …
  simp only [(ip1 _ _).2, ← mo_eq, ← AY_eq] at D
  --> D : 2 * ∑ x_1 ∈ range MM, x x_1 * (mo x_1) (∑ p ∈ range MM, x p • ρ p + e) ≤ … + ∑ x_1 ∈ range MM, ∑ x_2 ∈ range MM, ((∑ p ∈ range MM, x p * CO p x_1) * ∑ p ∈ range MM, x p * CO p x_2) * AY x_1 x_2
  have P := (f_actD.cg (N := fun p q => (if p = q then dA p else 0) - (∑ i ∈ range MM, CO p i * AYC i q - 2 * mo p (ρ q) + Kf (ρ p) (ρ q))) fun p _ q hq => by
    --> p : ℕ;  x✝ : p < MM;  q : ℕ;  hq : q < MM
    --> ⊢ (if p = q then dA p else 0) - ∑ i ∈ range MM, CO p i * AYC i q + 2 * ∑ k ∈ range (ral q), rac q k * MU (rai q k) p - ∑ k ∈ range (ral p), rac p k * KRA (rai p k) q = (if p = q then dA p else 0) - (∑ i ∈ range MM, CO p i * AYC i q - 2 * (mo p) (ρ q) + (Kf (ρ p)) (ρ q))
    rw [hρ, hρ, bil_sum']; simp +contextual only [fun l hl => MU_eq ((k q (mem_range.2 hq)).2 l hl), KRA, KB_eq, map_sum, map_smul, smul_eq_mul]; ring).dg x
  --> P : ∑ i ∈ range MM, ∑ j ∈ range MM, x i * (∑ i_1 ∈ range MM, CO i i_1 * AYC i_1 j - 2 * (mo i) (ρ j) + (Kf (ρ i)) (ρ j)) * x j ≤ ∑ i ∈ range MM, dA i * x i ^ 2
  simp only [mul_add, add_mul, mul_sub, sub_mul, sum_add_distrib, sum_sub_distrib, gram_sum, map_add] at P D
  --> P : ∑ k ∈ range MM, (∑ i ∈ range MM, x i * CO i k) * ∑ j ∈ range MM, x j * AYC k j - ∑ x_1 ∈ range MM, ∑ x_2 ∈ range MM, x x_1 * (2 * (mo x_1) (ρ x_2)) * x x_2 + ∑ x_1 ∈ range MM, ∑ x_2 ∈ range MM, x x_1 * (Kf (ρ x_1)) (ρ x_2) * x x_2 ≤ ∑ i ∈ range MM, dA i * x i ^ 2
  --> D : 2 * ∑ x_1 ∈ range MM, x x_1 * (mo x_1) (∑ p ∈ range MM, x p • ρ p) + 2 * ∑ x_1 ∈ range MM, x x_1 * (mo x_1) e ≤ …
  have h1 : ∑ i ∈ range MM, (∑ p ∈ range MM, x p * CO p i) * ∑ q ∈ range MM, x q * AYC i q =
      ∑ i ∈ range MM, ∑ j ∈ range MM, (∑ p ∈ range MM, x p * CO p i) * (∑ p ∈ range MM, x p * CO p j) * AY i j := by
    scg i hi; simp only [AYC]; rw [sum_sw, mul_sum]; /-> i : ℕ;  hi : i ∈ range MM  ⊢ ∑ i_1 ∈ range MM, (∑ p ∈ range MM, x p * CO p i) * ((∑ q ∈ range MM, x q * CO q i_1) * AY i i_1) = … -/ sr
  have h2 : ∑ p ∈ range MM, ∑ q ∈ range MM, x p * (2 * mo p (ρ q)) * x q = 2 * ∑ p ∈ range MM, x p * mo p (∑ p ∈ range MM, x p • ρ p) := by
    simp only [map_sum, map_smul, smul_eq_mul, mul_sum]; /-> ⊢ … = ∑ x_1 ∈ range MM, ∑ i ∈ range MM, 2 * (x x_1 * (x i * (mo x_1) (ρ i))) -/ sr
  have h3 : ∑ p ∈ range MM, x p * mo p e = ∑ p ∈ range MM, mo p e ^ 2 / dA p := by simp only [hx]; /-> ⊢ ∑ x ∈ range MM, (mo x) e / dA x * (mo x) e = ∑ p ∈ range MM, (mo p) e ^ 2 / dA p -/ sr
  have h4 : ∑ p ∈ range MM, dA p * x p ^ 2 = ∑ p ∈ range MM, mo p e ^ 2 / dA p := by scg p hp; have := (k p hp).1; rw [hx]; /-> p : ℕ;  hp : p ∈ range MM;  this : 0 < dA p  ⊢ dA p * ((mo p) e / dA p) ^ 2 = (mo p) e ^ 2 / dA p -/ field_simp
  linarith only [P, D, h1, h2, h3, h4]
theorem base_ok (ψ : H) : ∑ a ∈ range 3, pot (gw (iu a) (cv (NC a))) ψ ψ + FQ ψ ψ ≤ th0 * Kf ψ ψ + ∑ p ∈ range MM, ∑ q ∈ range MM, mo p ψ * JT p q * mo q ψ := by
  obtain ⟨φ, ⟨c, hc⟩, e, rfl, o⟩ := projex Kf Kf_s Kf_nn bb NB ψ
  --> φ : H;  c : ℕ → ℝ;  hc : ∑ i ∈ range NB, c i • bb i = φ;  e : H;  o : ∀ z ∈ Sp NB bb, (Kf z) e = 0
  --> ⊢ ∑ a ∈ range 3, ((pot (gw (iu a) (cv (NC a)))) (φ + e)) (φ + e) + (FQ (φ + e)) (φ + e) ≤ th0 * (Kf (φ + e)) (φ + e) + ∑ p ∈ range MM, ∑ q ∈ range MM, (mo p) (φ + e) * JT p q * (mo q) (φ + e)
  obtain ⟨b0, b1, b2, b3, b4, e0, r0, -⟩ := f_base
  --> b0 : 0 < nbox;  b1 : bf 0 = 0;  b2 : bna 0 = 3;  b3 : iub 0 = iub 1;  b4 : bu0 0 ≤ bl1 0 * kap
  --> e0 : 0 < eta;  r0 : 0 < rd
  have F a (h : a ∈ range 3) := f_baseF a (mem_range.1 h)
  --> F : ∀ a ∈ range 3, foks 0 (iu a) (Fu a) 0 0 (NC a 0) (NC a 1) (NC a 2) = 1 ∧ foks 0 (isu a) (Fs a) 0 1 (NC a 0) (NC a 1) (NC a 2) = 1 ∧ bu 0 a = iub a ∧ (∀ d < 3, bc 0 a d = NC a d) ∧ ∀ i < NB, ∀ k < xl a i, xi a i k < NB
  obtain ⟨x, x1, x2⟩ : ∃ x : ℕ → ℝ, (∀ i < NB, x i = c i) ∧ ∀ p, x (NB + p) = mo p e := ⟨fun i => if i < NB then c i else mo (i - NB) e, by simp +contextual⟩
  have P := f_baseM x
  simp only [mul_add, add_mul, sum_add_distrib, gram_sum] at P
  --> P : 0 ≤ ∑ x_1 ∈ range (NB + MM), ∑ x_2 ∈ range (NB + MM), (x x_1 * if x_1 < NB ∧ x_2 < NB then B1 x_1 x_2 else if x_1 = x_2 then rd / dA (x_1 - NB) else 0) * x x_2 + ∑ k ∈ range MM, (∑ i ∈ range (NB + MM), x i * MU i k) * ∑ j ∈ range (NB + MM), x j * JM j k
  have h1 p (hp : p ∈ range MM) : ∑ i ∈ range (NB + MM), x i * MU i p = mo p (φ + e) := by
    rw [sum_range_add, map_add, ← hc, map_sum]; congr 1
    --> ⊢ ∑ x_1 ∈ range NB, x x_1 * MU x_1 p = ∑ x ∈ range NB, (mo p) (c x • bb x)
    · scg i hi; /-> i : ℕ;  hi : i ∈ range NB  ⊢ x i * MU i p = (mo p) (c i • bb i) -/ simp [x1 i (mem_range.1 hi), MU_eq (mem_range.1 hi)]
    --> ⊢ ∑ x_1 ∈ range MM, x (NB + x_1) * MU (NB + x_1) p = (mo p) e
    · simp [x2, MU, mem_range.1 hp]
  replace P : 0 ≤ ∑ i ∈ range NB, ∑ j ∈ range NB, c i * B1 i j * c j + rd * ∑ p ∈ range MM, mo p e ^ 2 / dA p +
      ∑ p ∈ range MM, ∑ q ∈ range MM, mo p (φ + e) * JT p q * mo q (φ + e) := by
    refine P.trans_eq (congrArg₂ _ ?_ ?_) <;> clear P
    --> ⊢ ∑ x_1 ∈ range (NB + MM), ∑ x_2 ∈ range (NB + MM), (x x_1 * if x_1 < NB ∧ x_2 < NB then B1 x_1 x_2 else if x_1 = x_2 then rd / dA (x_1 - NB) else 0) * x x_2 = …
    · rw [sum_range_add, mul_sum]; congr 1 <;> scg i hi <;> rw [sum_range_add] <;> rw [mem_range] at hi
      --> i : ℕ;  hi : i < NB
      --> ⊢ ∑ x_1 ∈ range NB, (x i * if i < NB ∧ x_1 < NB then B1 i x_1 else if i = x_1 then rd / dA (i - NB) else 0) * x x_1 + ∑ x_1 ∈ range MM, (x i * if i < NB ∧ NB + x_1 < NB then B1 i (NB + x_1) else if i = NB + x_1 then rd / dA (i - NB) else 0) * x (NB + x_1) = ∑ j ∈ range NB, c i * B1 i j * c j
      · rw [sum_eq_zero (s := range MM) fun j _ => by simp [show i ≠ NB + j by omega], add_zero]; scg j hj; /-> j : ℕ;  hj : j ∈ range NB  ⊢ (x i * if i < NB ∧ j < NB then B1 i j else if i = j then rd / dA (i - NB) else 0) * x j = c i * B1 i j * c j -/ simp [x1, hi, mem_range.1 hj]
      --> i : ℕ;  hi : i < MM
      --> ⊢ ∑ x_1 ∈ range NB, (x (NB + i) * if NB + i < NB ∧ x_1 < NB then B1 (NB + i) x_1 else if NB + i = x_1 then rd / dA (NB + i - NB) else 0) * x x_1 + ∑ x_1 ∈ range MM, (x (NB + i) * if NB + i < NB ∧ NB + x_1 < NB then B1 (NB + i) (NB + x_1) else if NB + i = NB + x_1 then rd / dA (NB + i - NB) else 0) * x (NB + x_1) = rd * ((mo i) e ^ 2 / dA i)
      · rw [sum_eq_zero fun j hj => by simp [show NB + i ≠ j by simp at hj; omega]]; simp [hi, x2]; /-> ⊢ (mo i) e * (rd / dA i) * (mo i) e = rd * ((mo i) e ^ 2 / dA i) -/ ring
    --> ⊢ ∑ k ∈ range MM, (∑ i ∈ range (NB + MM), x i * MU i k) * ∑ j ∈ range (NB + MM), x j * JM j k = …
    · scg p hp; simp only [JM, mul_comm (JT _ _)]; rw [h1 p hp, sum_sw, mul_sum]; scg q hq; rw [h1 q hq]; /-> p : ℕ;  hp : p ∈ range MM;  q : ℕ;  hq : q ∈ range MM  ⊢ (mo p) (φ + e) * ((mo q) (φ + e) * JT p q) = (mo p) (φ + e) * JT p q * (mo q) (φ + e) -/ ring
  obtain ⟨χ, hχ⟩ : ∃ χ : ℕ → ℕ → LS, ∀ a i, χ a i = ∑ k ∈ range (xl a i), XA a i k • kr 0 0 (xi a i k) := ⟨_, fun _ _ => rfl⟩
  have h2 i j : B1 i j = (th0 • Kf - (1 + 1 / eta) • ∑ a ∈ range 3, pot (gw (iu a) (cv (NC a))) - FQ) (bb i) (bb j) +
      (∑ a ∈ range 3, (2 * ip 1 (χ a i) (vl (bb j)) - ip (gw (isu a) (cv (NC a))) (χ a i) (χ a j))) / eta := by
    rw [B1]; congr 1
    --> ⊢ B0 (max i j) (min i j) = …
    · simp +contextual only [B0, not_lt.2 min_le_max, if_false, KB_eq, KFK0_eq, fun a h => POT_eq (NC a) (F a h).1, pr_fix three_pos (cv _)]
      --> ⊢ th0 * (Kf (bb (max i j))) (bb (min i j)) - (1 + 1 / eta) * ∑ x ∈ range 3, ((pot (gw (iu x) (cv (NC x)))) (pr 0 0 (max i j))) (pr 0 0 (min i j)) - (FQ (bb (max i j))) (bb (min i j)) = …
      rcases le_total i j with h | h <;> simp [h, Kf_s (bb j), FQ_s (bb j), pot_s _ (bb j)]
    --> ⊢ (∑ a ∈ range 3, ∑ k ∈ range (xl a i), XA a i k * ZA a j (xi a i k)) / eta = …
    congr 1; scg a ha
    --> a : ℕ;  ha : a ∈ range 3  ⊢ … = 2 * ((ip 1) (χ a i)) (vl (bb j)) - …
    have S l m : SB0 a (max l m) (min l m) = ip (gw (isu a) (cv (NC a))) (kr 0 0 l) (kr 0 0 m) := by
      simp only [SB0, not_lt.2 min_le_max, if_false, KK_eq (NC a) (F a ha).2.1, kr_fix three_pos (cv _)]
      --> ⊢ ((ip (gw (isu a) (cv (NC a)))) (kr 0 0 (max l m))) (kr 0 0 (min l m)) = …
      rcases le_total l m with h | h <;> simp [h, ip_s _ (kr 0 0 m)]
    rw [hχ, hχ, bil_sum', LinearMap.BilinForm.sum_left, mul_sum, ← sum_sub_distrib]; scg k hk; simp [ZA, S, KB_eq, kr_eq]; /-> k : ℕ;  hk : k ∈ range (xl a i)  ⊢ XA a i k * (2 * (Kf (bb (xi a i k))) (bb j) - ∑ x ∈ range (xl a j), XA a j x * ((ip (gw (isu a) (cv (NC a)))) (kr 0 0 (xi a i k))) (kr 0 0 (xi a j x))) = 2 * (XA a i k * (Kf (pr 0 0 (xi a i k))) (bb j)) - XA a i k * ∑ x ∈ range (xl a j), XA a j x * ((ip (gw (isu a) (cv (NC a)))) (kr 0 0 (xi a i k))) (kr 0 0 (xi a j x)) -/ ring
  have h3 : ∑ i ∈ range NB, ∑ j ∈ range NB, c i * B1 i j * c j = (th0 • Kf - (1 + 1 / eta) • ∑ a ∈ range 3, pot (gw (iu a) (cv (NC a))) - FQ) φ φ +
      ∑ a ∈ range 3, 1 / eta * (2 * ip 1 (∑ i ∈ range NB, c i • χ a i) (vl φ) - ip (gw (isu a) (cv (NC a))) (∑ i ∈ range NB, c i • χ a i) (∑ i ∈ range NB, c i • χ a i)) := by
    rw [← hc, map_sum vl]; simp only [map_smul vl, bil_sum, h2, sum3]; simp only [mul_sum, ← sum_sub_distrib, ← sum_add_distrib]; sr
  have h4 := sum_le_sum fun a ha => strick (rinv_ok (f_nuc a (mem_range.1 ha)).2.1) (one_div_pos.2 e0) (one_div_mul_cancel e0.ne') (cv (NC a)) φ e (∑ i ∈ range NB, c i • χ a i) (by
    --> a : ℕ;  ha : a ∈ range 3  ⊢ ((ip 1) (∑ i ∈ range NB, c i • χ a i)) (vl e) = 0
    simp only [hχ, LinearMap.BilinForm.sum_left, LinearMap.BilinForm.smul_left, kr_eq]
    --> ⊢ ∑ x ∈ range NB, c x * ∑ x_1 ∈ range (xl a x), XA a x x_1 * (Kf (pr 0 0 (xi a x x_1))) e = 0
    simp +contextual only [fun i hi k hk => o _ (Sp.mem _ ((F a ha).2.2.2.2 i (mem_range.1 hi) k (mem_range.1 hk))), mul_zero, sum_const_zero])
  --> h4 : ∑ i ∈ range 3, ((pot (gw (iu i) (cv (NC i)))) (φ + e)) (φ + e) ≤ ∑ i ∈ range 3, ((1 + 1 / eta) * ((pot (gw (iu i) (cv (NC i)))) φ) φ + (1 + eta) * ((pot (gw (iu i) (cv (NC i)))) e) e - 1 / eta * (2 * ((ip 1) (∑ i_1 ∈ range NB, c i_1 • χ i i_1)) (vl φ) - ((ip (gw (isu i) (cv (NC i)))) (∑ i_1 ∈ range NB, c i_1 • χ i i_1)) (∑ i_1 ∈ range NB, c i_1 • χ i i_1)))
  have h5 := box_ok b0 e (by rw [b1]; exact fun i hi => o _ (Sp.mem _ hi)) (w := fun x => ∑ a ∈ range 3, gw (iu a) (cv (NC a)) x)
    ((HasI.sum _ fun a _ => potI _ e e).cg (fun _ => (sum_mul ..).symm) rfl) fun s x => by
      --> x1 : ∀ i < NB, x✝ i = c i;  x2 : ∀ (p : ℕ), x✝ (NB + p) = (mo p) e
      --> h1 : ∀ p ∈ range MM, ∑ i ∈ range (NB + MM), x✝ i * MU i p = (mo p) (φ + e);  s : ℕ;  x : V
      --> ⊢ ∑ a ∈ range 3, (gw (iu a) (cv (NC a))) x ≤ ∑ a ∈ range (bna 0), gs (bu 0 a) (sq3 (mir s x - cv (bc 0 a)))
      refine (sum_le_sum fun a ha => rle_ok (f_nuc a (mem_range.1 ha)).2.2 (sq3_nn _) (sqrt_nonneg _)).trans_eq ?_
      --> ⊢ ∑ i ∈ range 3, (0 + gs (iub i) (sq3 (x - cv (NC i)))) = …
      rw [← nuc_mir s x (fun a s => 0 + gs (iub a) s) (by rw [b3]), b2]; scg a ha
      --> a : ℕ;  ha : a ∈ range 3
      --> ⊢ 0 + gs (iub a) (sq3 (mir s x - cv (NC a))) = gs (bu 0 a) (sq3 (mir s x - cv (bc 0 a)))
      rw [zero_add, (F a ha).2.2.1, show cv (bc 0 a) = cv (NC a) from funext fun d => congrArg SC ((F a ha).2.2.2.1 d d.2)]
  --> h5 : ∑ i ∈ range 3, ((pot (gw (iu i) (cv (NC i)))) e) e ≤ bu0 0 * ((pot 1) e) e + bl1 0 * ((kin 1) e) e + bl2 0 * (Kf e) e
  rw [h3] at P; rw [sum_sub_distrib, sum_add_distrib, ← mul_sum, ← mul_sum] at h4
  --> P : 0 ≤ ((th0 • Kf - (1 + 1 / eta) • ∑ a ∈ range 3, pot (gw (iu a) (cv (NC a))) - FQ) φ) φ + ∑ a ∈ range 3, 1 / eta * (2 * ((ip 1) (∑ i ∈ range NB, c i • χ a i)) (vl φ) - ((ip (gw (isu a) (cv (NC a)))) (∑ i ∈ range NB, c i • χ a i)) (∑ i ∈ range NB, c i • χ a i)) + … + …
  --> h4 : … ≤ (1 + 1 / eta) * ∑ i ∈ range 3, ((pot (gw (iu i) (cv (NC i)))) φ) φ + (1 + eta) * ∑ i ∈ range 3, ((pot (gw (iu i) (cv (NC i)))) e) e - ∑ x ∈ range 3, 1 / eta * (2 * ((ip 1) (∑ i ∈ range NB, c i • χ x i)) (vl φ) - ((ip (gw (isu x) (cv (NC x)))) (∑ i ∈ range NB, c i • χ x i)) (∑ i ∈ range NB, c i • χ x i))
  simp only [LinearMap.sub_apply, LinearMap.smul_apply, LinearMap.sum_apply, smul_eq_mul] at P
  --> P : 0 ≤ th0 * (Kf φ) φ - (1 + 1 / eta) * ∑ d ∈ range 3, ((pot (gw (iu d) (cv (NC d)))) φ) φ - (FQ φ) φ + … + … + …
  have h6 : FQ (φ + e) (φ + e) = FQ φ φ := by
    simp only [FQ_eq, Kf_s _ (bb _)]; /-> ⊢ ∑ x ∈ range n1, (Kf (bb x)) (φ + e) * ∑ b ∈ range n1, FF x b * (Kf (bb b)) (φ + e) = ∑ x ∈ range n1, (Kf (bb x)) φ * ∑ b ∈ range n1, FF x b * (Kf (bb b)) φ -/ simp +contextual only [map_add, fun a ha => o _ (Sp.mem bb ((mem_range (m := a)).1 ha |>.trans_le f_par.2.2.2.2)), add_zero]
  rw [h6, Kf_add (o _ ⟨c, hc⟩)]
  --> ⊢ … + (FQ φ) φ ≤ th0 * ((Kf φ) φ + (Kf e) e) + …
  have h7 : rd = th0 - (1 + eta) * (bl1 0 + bl2 0) := rfl
  linear_combination P + h4 + (1 + eta) * (h5 + mul_le_mul_of_nonneg_right b4 (pot_nn e) - bl1 0 * Kf_eq e e) + rd * act_res e o + Kf e e * h7
end
end
section
open MeasureTheory Real Finset Function Numerics
noncomputable section
def S2 (F : ℕ → ℕ → ℝ) : ℝ := ∑ α ∈ range MM ×ˢ range MM, F α.1 α.2
lemma S2_cg {F G} (h : ∀ i < MM, ∀ j < MM, F i j = G i j) : S2 F = S2 G := sum_congr rfl fun a k => by simp at k; /-> k : a.1 < MM ∧ a.2 < MM  ⊢ F a.1 a.2 = G a.1 a.2 -/ exact h _ k.1 _ k.2
lemma S2_sum {ι : Type} (s : Finset ι) (F : ι → ℕ → ℕ → ℝ) : S2 (fun i j => ∑ a ∈ s, F a i j) = ∑ a ∈ s, S2 (F a) := sum_comm
lemma S2_mul (c : ℝ) (F : ℕ → ℕ → ℝ) : S2 (fun i j => c * F i j) = c * S2 F := (mul_sum ..).symm
def Q4 (T : ℕ → ℕ → ℕ → ℕ → ℝ) (Y : ℕ → ℕ → ℝ) := S2 fun i j => Y i j * S2 fun k l => Y k l * T i j k l
def xv (Y : ℕ → ℕ → ℝ) (g e a : ℕ) : ℝ := tw (pI g a) (pJ g a) * ((Y (pI g a) (pJ g a) + sg e * Y (pJ g a) (pI g a)) / 2)
def blk (T : ℕ → ℕ → ℕ → ℕ → ℝ) (g e a b : ℕ) : ℝ := (T (pI g a) (pJ g a) (pI g b) (pJ g b) + sg e * T (pI g a) (pJ g a) (pJ g b) (pI g b)) / 2
lemma irr_s (i j) : irr i j = irr j i := by unfold irr; /-> ⊢ (par 1 i 0 + par 1 j 0) % 2 + 2 * ((par 1 i 1 + par 1 j 1) % 2) = (par 1 j 0 + par 1 i 0) % 2 + 2 * ((par 1 j 1 + par 1 i 1) % 2) -/ omega
lemma irr_lt (i j) : irr i j < 4 := by unfold irr; /-> ⊢ (par 1 i 0 + par 1 j 0) % 2 + 2 * ((par 1 i 1 + par 1 j 1) % 2) < 4 -/ omega
lemma irr_x {i j k l} (h : irr i j = irr k l) : irr i k = irr j l := by unfold irr at *; /-> h : (par 1 i 0 + par 1 j 0) % 2 + 2 * ((par 1 i 1 + par 1 j 1) % 2) = (par 1 k 0 + par 1 l 0) % 2 + 2 * ((par 1 k 1 + par 1 l 1) % 2)  ⊢ (par 1 i 0 + par 1 k 0) % 2 + 2 * ((par 1 i 1 + par 1 k 1) % 2) = (par 1 j 0 + par 1 l 0) % 2 + 2 * ((par 1 j 1 + par 1 l 1) % 2) -/ omega
@[simp] lemma sg0 : sg 0 = 1 := rfl
@[simp] lemma sg1 : sg 1 = -1 := rfl
lemma pp_ni (f i j) : Ni (pp f i j) := (LS.n _).1.ni (LS.n _)
lemma pp_s (f i j) : pp f i j = pp f j i := funext fun _ => mul_comm _ _
lemma tb3_s {t : ℝ} {f g : V → ℝ} (h : 0 ≤ t) (a : Ni f) (b : Ni g) : tb3 t f g = tb3 t g f := by
  rw [← (tb3I h a.2 b.2).2, ← (tb3I h b.2 a.2).2, Measure.volume_eq_prod, ← integral_prod_swap]; congr 1; ext z; /-> z : V × V  ⊢ rexp (-t * sq3 (z.swap.1 - z.swap.2)) * (f z.swap.1 * g z.swap.2) = rexp (-t * sq3 (z.1 - z.2)) * (g z.1 * f z.2) -/ simp [sq3_comm z.1, mul_comm]
lemma Numerics.psd.fac {n M} (h : psd n M) (s : ∀ i j, M i j = M j i) : ∃ m, ∃ v : Fin m → ℕ → ℝ, ∀ a < n, ∀ b < n, ∑ k, v k a * v k b = M a b := by
  obtain ⟨m, v, e⟩ := (Matrix.posSemidef_iff_eq_sum_vecMulVec (M := .of fun i j : Fin n => M i j)).1 (.of_dotProduct_mulVec_nonneg (by ext i j; exact s ..) fun x => by
    --> x : Fin n → ℝ  ⊢ 0 ≤ star x ⬝ᵥ (Matrix.of fun i j => M ↑i ↑j).mulVec x
    simpa [sum_range, dotProduct, Matrix.mulVec, mul_sum, mul_assoc] using h fun i => if c : i < n then x ⟨i, c⟩ else 0)
  --> m : ℕ;  v : Fin m → Fin n → ℝ
  --> e : (Matrix.of fun i j => M ↑i ↑j) = ∑ i, Matrix.vecMulVec (v i) (star (v i))
  exact ⟨m, fun k i => if c : i < n then v k ⟨i, c⟩ else 0, fun a ha b hb => by simpa [ha, hb, Matrix.sum_apply, Matrix.vecMulVec_apply] using (congrFun₂ e ⟨a, ha⟩ ⟨b, hb⟩).symm⟩
variable [HF]
lemma pair_lt {g a} (hg : g ∈ range 4) (ha : a ∈ range (pn g)) : pI g a < MM ∧ pJ g a < MM ∧ irr (pI g a) (pJ g a) = g ∧ irr (pJ g a) (pI g a) = g := by
  simpa only [irr_s (pJ g a), and_self] using f_pairs.2.1 g (mem_range.1 hg) a (mem_range.1 ha)
lemma pair_sum (F) : S2 F = ∑ g ∈ range 4, ∑ a ∈ range (pn g), xv F g 0 a := by
  trans S2 fun p q => ∑ g ∈ range 4, ∑ a ∈ range (pn g), tw (pI g a) (pJ g a) / 2 * ((if (pI g a, pJ g a) = (p, q) then F p q else 0) + if (pJ g a, pI g a) = (p, q) then F p q else 0)
  --> ⊢ S2 F = S2 fun p q => ∑ g ∈ range 4, ∑ a ∈ range (pn g), tw (pI g a) (pJ g a) / 2 * ((if (pI g a, pJ g a) = (p, q) then F p q else 0) + if (pJ g a, pI g a) = (p, q) then F p q else 0)
  · refine S2_cg fun p hp q hq => ?_
    --> p : ℕ;  hp : p < MM;  q : ℕ;  hq : q < MM
    --> ⊢ F p q = ∑ g ∈ range 4, ∑ a ∈ range (pn g), tw (pI g a) (pJ g a) / 2 * ((if (pI g a, pJ g a) = (p, q) then F p q else 0) + if (pJ g a, pI g a) = (p, q) then F p q else 0)
    have := congrArg (fun n : ℕ => n * (F p q / 2)) (f_pairs.2.2 p hp q hq)
    --> this : ↑(∑ g ∈ range 4, ∑ a ∈ range (pn g), (if pI g a = pJ g a then 1 else 2) * ((if pI g a = p ∧ pJ g a = q then 1 else 0) + if pJ g a = p ∧ pI g a = q then 1 else 0)) * (F p q / 2) = ↑2 * (F p q / 2)
    refine Eq.trans (by push_cast; ring) (this.symm.trans ?_)
    --> ⊢ ↑(∑ g ∈ range 4, ∑ a ∈ range (pn g), (if pI g a = pJ g a then 1 else 2) * ((if pI g a = p ∧ pJ g a = q then 1 else 0) + if pJ g a = p ∧ pI g a = q then 1 else 0)) * (F p q / 2) = …
    simp only [Nat.cast_sum, sum_mul, Nat.cast_mul, tw, Prod.mk.injEq]; scg g hg; scg a ha; clear this; /-> g : ℕ;  hg : g ∈ range 4;  a : ℕ;  ha : a ∈ range (pn g)  ⊢ ↑(if pI g a = pJ g a then 1 else 2) * ↑… * (F p q / 2) = ↑(if pI g a = pJ g a then 1 else 2) / 2 * ((if pI g a = p ∧ pJ g a = q then F p q else 0) + if pJ g a = p ∧ pI g a = q then F p q else 0) -/ split_ifs <;> push_cast <;> ring
  --> ⊢ (S2 fun p q => ∑ g ∈ range 4, ∑ a ∈ range (pn g), tw (pI g a) (pJ g a) / 2 * ((if (pI g a, pJ g a) = (p, q) then F p q else 0) + if (pJ g a, pI g a) = (p, q) then F p q else 0)) = …
  · simp only [S2_sum, S2_mul]; scg g hg; scg a ha
    --> g : ℕ;  hg : g ∈ range 4;  a : ℕ;  ha : a ∈ range (pn g)
    --> ⊢ (tw (pI g a) (pJ g a) / 2 * S2 fun i j => (if (pI g a, pJ g a) = (i, j) then F i j else 0) + if (pJ g a, pI g a) = (i, j) then F i j else 0) = xv F g 0 a
    simp only [S2, Prod.mk.eta, sum_add_distrib, sum_ite_eq]; simp [pair_lt hg ha, xv]; /-> ⊢ tw (pI g a) (pJ g a) / 2 * (F (pI g a) (pJ g a) + F (pJ g a) (pI g a)) = tw (pI g a) (pJ g a) * ((F (pI g a) (pJ g a) + F (pJ g a) (pI g a)) / 2) -/ ring
lemma pair_g {g} (hg : g ∈ range 4) (F) (h : ∀ i < MM, ∀ j < MM, irr i j ≠ g → F i j = 0) : S2 F = ∑ a ∈ range (pn g), xv F g 0 a :=
  (pair_sum F).trans (sum_eq_single_of_mem g hg fun k hk n => sum_eq_zero fun a ha => by simp [xv, h, pair_lt hk ha, n])
lemma Q4_dec {T} (s : ∀ i j k l, T i j k l = T j i l k) (z : ∀ i < MM, ∀ j < MM, ∀ k < MM, ∀ l < MM, irr k l ≠ irr i j → T i j k l = 0) (Y) :
    Q4 T Y = ∑ g ∈ range 4, ∑ e ∈ range 2, ∑ a ∈ range (pn g), ∑ b ∈ range (pn g), xv Y g e a * blk T g e a b * xv Y g e b := by
  rw [Q4, pair_sum]; scg g hg; rw [sum_comm]; scg a ha
  --> g : ℕ;  hg : g ∈ range 4;  a : ℕ;  ha : a ∈ range (pn g)
  --> ⊢ xv (fun i j => Y i j * S2 fun k l => Y k l * T i j k l) g 0 a = ∑ x ∈ range 2, ∑ b ∈ range (pn g), xv Y g x a * blk T g x a b * xv Y g x b
  obtain ⟨h1, h2, h3, h4⟩ := pair_lt hg ha
  --> h1 : pI g a < MM;  h2 : pJ g a < MM;  h3 : irr (pI g a) (pJ g a) = g;  h4 : irr (pJ g a) (pI g a) = g
  rw [xv, pair_g hg _ fun i hi j hj n => by rw [z _ h1 _ h2 i hi j hj (by rwa [h3]), mul_zero], pair_g hg _ fun i hi j hj n => by rw [z _ h2 _ h1 i hi j hj (by rwa [h4]), mul_zero]]
  --> ⊢ tw (pI g a) (pJ g a) * ((Y (pI g a) (pJ g a) * ∑ a_1 ∈ range (pn g), xv (fun k l => Y k l * T (pI g a) (pJ g a) k l) g 0 a_1 + sg 0 * (Y (pJ g a) (pI g a) * ∑ a_1 ∈ range (pn g), xv (fun k l => Y k l * T (pJ g a) (pI g a) k l) g 0 a_1)) / 2) = …
  simp only [mul_sum, ← sum_add_distrib, sum_div]; rw [sum_comm]; scg b hb; simp [xv, blk, sum_range_succ, s (pJ g a)]; /-> b : ℕ;  hb : b ∈ range (pn g)  ⊢ (long) -/ ring
lemma eri_eq (i j k l) : eri i j k l = ∑ t ∈ range (gl iS), gc iS t * tb3 (gt iS t) (pp 1 i j) (pp 1 k l) := by
  simp only [eri]; scg t ht; simp only [tb3_pp, ← TT2_eq _ _ (gt_nn _ _), Fin.prod_univ_three]; /-> t : ℕ;  ht : t ∈ range (gl iS)  ⊢ (long) -/ rfl
lemma eri_a (i j k l) : eri i j k l = eri k l i j := by simp only [eri_eq, tb3_s (gt_nn _ _) (pp_ni 1 i j) (pp_ni 1 k l)]
lemma eri_b (i j k l) : eri i j k l = eri j i l k := by simp only [eri_eq, pp_s 1 i j, pp_s 1 k l]
lemma eri_z {i j k l} (hi : i < MM) (hj : j < MM) (hk : k < MM) (hl : l < MM) (n : irr i j ≠ irr k l) : eri i j k l = 0 := by
  obtain ⟨d, hd, e⟩ : ∃ d : Fin 3, d.val < 2 ∧ (par 1 i d + par 1 j d + (par 1 k d + par 1 l d)) % 2 = 1 := by
    by_contra! h; have a := h 0; have b := h 1; simp at a b; unfold irr at n; /-> n : (par 1 i 0 + par 1 j 0) % 2 + 2 * ((par 1 i 1 + par 1 j 1) % 2) ≠ (par 1 k 0 + par 1 l 0) % 2 + 2 * ((par 1 k 1 + par 1 l 1) % 2);  h : ∀ (d : Fin 3), ↑d < 2 → (par 1 i ↑d + par 1 j ↑d + (par 1 k ↑d + par 1 l ↑d)) % 2 ≠ 1;  a : (par 1 i 0 + par 1 j 0 + (par 1 k 0 + par 1 l 0)) % 2 = 0;  b : (par 1 i 1 + par 1 j 1 + (par 1 k 1 + par 1 l 1)) % 2 = 0  ⊢ False -/ omega
  replace e := sg_odd e; simp only [sg_add] at e
  --> e : sg (par 1 i ↑d) * sg (par 1 j ↑d) * (sg (par 1 k ↑d) * sg (par 1 l ↑d)) = -1
  rw [eri_eq]; refine sum_eq_zero fun t _ => ?_
  --> t : ℕ;  x✝ : t ∈ range (gl iS)  ⊢ gc iS t * tb3 (gt iS t) (pp 1 i j) (pp 1 k l) = 0
  rw [tb3_pp]; refine mul_eq_zero_of_right _ (prod_eq_zero (mem_univ d) (odd_int fun x => ?_))
  --> x : ℝ  ⊢ (long)
  rw [← integral_neg, ← integral_neg_eq_self]; congr 1; ext y
  --> y : ℝ
  --> ⊢ rexp (-gt iS t * (-x - -y) ^ 2) * ((fun z => ky (3 * 1 + ↑d) (pk 1 i ↑d) 0 0 z * ky (3 * 1 + ↑d) (pk 1 j ↑d) 0 0 z) (-x) * (fun z => ky (3 * 1 + ↑d) (pk 1 k ↑d) 0 0 z * ky (3 * 1 + ↑d) (pk 1 l ↑d) 0 0 z) (-y)) = -(rexp (-gt iS t * (x - y) ^ 2) * ((fun z => ky (3 * 1 + ↑d) (pk 1 i ↑d) 0 0 z * ky (3 * 1 + ↑d) (pk 1 j ↑d) 0 0 z) x * (fun z => ky (3 * 1 + ↑d) (pk 1 k ↑d) 0 0 z * ky (3 * 1 + ↑d) (pk 1 l ↑d) 0 0 z) y))
  simp only [fun i h => ky_par (i := i) f_par.2.1 h hd zero_le_two, show fn 1 = MM from rfl, hi, hj, hk, hl, add_zero, ← neg_sub', neg_sq]
  rw [neg_eq_neg_one_mul (exp _ * _), ← e]; ring
lemma CH_s (e k p q) : CH e k q p = sg e * CH e k p q := by
  simp only [CH, cn, cs, max_comm q, min_comm q, ← mul_assoc, mul_add (sg e), sg_sq]; /-> ⊢ (csd e q p + sg e * csd e p q) * (↑(cq0 e (max p q) (min p q) k + 256 * cq1 e (max p q) (min p q) k) - 32896) = (sg e * csd e p q + 1 * csd e q p) * (↑(cq0 e (max p q) (min p q) k + 256 * cq1 e (max p q) (min p q) k) - 32896) -/ ring
lemma CH2_eq (e k) {i j} (hi : i < MM) (hj : j < MM) : CH2 e k i j = S2 fun p q => CO p i * CO q j * CH e k p q := by
  have B {i} (hi : i < MM) (f : ℕ → ℝ) := blk_sum (n := MM) (ite10.1 f_par.2.2.2.1 i hi).1 (fun p => CO p i * f p) fun j a b => by
    --> hi✝ : i✝ < MM;  hj : j✝ < MM;  f : ℕ → ℝ;  a : j < MM;  b : ¬(blo 1 i ≤ j ∧ j < blo 1 i + bln 1 i)
    --> ⊢ CO j i * f j = 0
    simp [CO, (((ite10.1 f_par.2.2.2.1 i hi).2 j a).resolve_right b).symm]
  --> B : ∀ {i : ℕ}, i < MM → ∀ (f : ℕ → ℝ), ∑ j ∈ range (bln 1 i), CO (blo 1 i + j) i * f (blo 1 i + j) = ∑ j ∈ range MM, CO j i * f j
  rw [CH2, B hi, S2, sum_product]; scg p hp; rw [CH1, B hj, mul_sum]; /-> p : ℕ;  hp : p ∈ range MM  ⊢ ∑ i_1 ∈ range MM, CO p i * (CO i_1 j * CH e k p i_1) = ∑ y ∈ range MM, CO (p, y).1 i * CO (p, y).2 j * CH e k (p, y).1 (p, y).2 -/ sr
lemma Om_ok (m n : ℕ → ℕ → ℝ) (hm : ∀ p q, m p q = S2 fun i j => CO p i * CO q j * n i j) {U : ℝ}
    (h : ∀ Y, 4 * S2 (fun i j => Y i j * n i j) ≤ 4 * Q4 (fun i j k l => eri i k j l) Y + U) : Q4 Om m ≤ 2 * dl * S2 (fun p q => m p q ^ 2) + U / 2 := by
  obtain ⟨u, hu⟩ : ∃ u : ℕ → ℕ → ℕ → ℝ, ∀ g e k, ∑ a ∈ range (pn g), xv m g e a * CH e k (pI g a) (pJ g a) = u g e k := ⟨_, fun _ _ _ => rfl⟩
  have h1 : Q4 Om m ≤ ∑ g ∈ range 4, ∑ e ∈ range 2, (∑ a ∈ range (pn g), dl * xv m g e a ^ 2 + ∑ k ∈ range (cr e g), u g e k ^ 2) := by
    rw [Q4_dec (fun i j k l => by simp only [Om, add_comm]) fun i _ j _ k _ l _ n => by
      --> hm : ∀ (p q : ℕ), m p q = S2 fun i j => CO p i * CO q j * n✝ i j
      --> h : ∀ (Y : ℕ → ℕ → ℝ), (4 * S2 fun i j => Y i j * n✝ i j) ≤ 4 * Q4 (fun i j k l => eri i k j l) Y + U
      --> i : ℕ;  x✝³ : i < MM;  j : ℕ;  x✝² : j < MM;  k : ℕ;  x✝¹ : k < MM;  l : ℕ;  x✝ : l < MM
      --> n : irr k l ≠ irr i j  ⊢ Om i j k l = 0
      have Z t p q r s (h : irr p q ≠ irr r s) : XX t p q r s = 0 := if_neg (h ·.2.2)
      rw [Om, Om0, Om0, Z, Z, Z, Z, Z, Z]; /-> ⊢ (0 - 0 - 2 * 0 + (0 - 0 - 2 * 0)) / 2 = 0 -/ simp
      --> ⊢ irr k j ≠ irr i l
      all_goals clear * - n; unfold irr at *; omega]
    --> ⊢ ∑ g ∈ range 4, ∑ e ∈ range 2, ∑ a ∈ range (pn g), ∑ b ∈ range (pn g), xv m g e a * blk Om g e a b * xv m g e b ≤ …
    refine sum_le_sum fun g hg => sum_le_sum fun e he => ?_
    --> g : ℕ;  hg : g ∈ range 4;  e : ℕ;  he : e ∈ range 2  ⊢ … ≤ … + ∑ k ∈ range (cr e g), u g e k ^ 2
    have := ((f_Om e (mem_range.1 he) g (mem_range.1 hg)).cg (N := fun a b => (if a = b then dl else 0) - (blk Om g e a b - ∑ k ∈ range (cr e g), CH e k (pI g a) (pJ g a) * CH e k (pI g b) (pJ g b))) fun a _ b _ => by
      --> a : ℕ;  x✝¹ : a < pn g;  b : ℕ;  x✝ : b < pn g
      --> ⊢ (if a = b then dl else 0) + CC e g a b - (Om (pI g a) (pJ g a) (pI g b) (pJ g b) + sg e * Om (pI g a) (pJ g a) (pJ g b) (pI g b)) / 2 = (if a = b then dl else 0) - (blk Om g e a b - ∑ k ∈ range (cr e g), CH e k (pI g a) (pJ g a) * CH e k (pI g b) (pJ g b))
      rw [← sub_sub_eq_add_sub]; congr 2; simp only [CC, CNS, CN, CH]
      --> ⊢ cs e (pI g a) (pJ g a) * cs e (pI g b) (pJ g b) * (↑(∑ k ∈ range (cr e g), cn e (pI g a) (pJ g a) k * cn e (pI g b) (pJ g b) k + cr e g * 32896 * 32896) - ↑(32896 * (∑ k ∈ range (cr e g), cn e (pI g a) (pJ g a) k + ∑ k ∈ range (cr e g), cn e (pI g b) (pJ g b) k))) = ∑ k ∈ range (cr e g), cs e (pI g a) (pJ g a) * (↑(cn e (pI g a) (pJ g a) k) - 32896) * (cs e (pI g b) (pJ g b) * (↑(cn e (pI g b) (pJ g b) k) - 32896))
      induction cr e g with
      --> ⊢ … * (↑(∑ k ∈ range 0, … + 0 * 32896 * 32896) - ↑(32896 * (∑ k ∈ range 0, cn e (pI g a) (pJ g a) k + ∑ k ∈ range 0, cn e (pI g b) (pJ g b) k))) = ∑ k ∈ range 0, …
      | zero => simp
      --> hm : ∀ (p q : ℕ), m p q = S2 fun i j => CO p i * CO q j * n✝ i j
      --> h : ∀ (Y : ℕ → ℕ → ℝ), (4 * S2 fun i j => Y i j * n✝ i j) ≤ 4 * Q4 (fun i j k l => eri i k j l) Y + U
      --> n : ℕ
      --> ih : cs e (pI g a) (pJ g a) * cs e (pI g b) (pJ g b) * (↑(∑ k ∈ range n, cn e (pI g a) (pJ g a) k * cn e (pI g b) (pJ g b) k + n * 32896 * 32896) - ↑(32896 * (∑ k ∈ range n, cn e (pI g a) (pJ g a) k + ∑ k ∈ range n, cn e (pI g b) (pJ g b) k))) = ∑ k ∈ range n, cs e (pI g a) (pJ g a) * (↑(cn e (pI g a) (pJ g a) k) - 32896) * (cs e (pI g b) (pJ g b) * (↑(cn e (pI g b) (pJ g b) k) - 32896))
      --> ⊢ … * (↑(∑ k ∈ range (n + 1), … + (n + 1) * 32896 * 32896) - ↑(32896 * (∑ k ∈ range (n + 1), cn e (pI g a) (pJ g a) k + ∑ k ∈ range (n + 1), cn e (pI g b) (pJ g b) k))) = ∑ k ∈ range (n + 1), …
      | succ n ih => simp only [sum_range_succ, ← ih]; push_cast; ring).dg (xv m g e)
    --> this : ∑ i ∈ range (pn g), ∑ j ∈ range (pn g), xv m g e i * (blk Om g e i j - ∑ k ∈ range (cr e g), CH e k (pI g i) (pJ g i) * CH e k (pI g j) (pJ g j)) * xv m g e j ≤ ∑ i ∈ range (pn g), dl * xv m g e i ^ 2
    simp only [mul_sub, sub_mul, sum_sub_distrib, gram_sum, hu, ← sq] at this; /-> this : ∑ x ∈ range (pn g), ∑ x_1 ∈ range (pn g), xv m g e x * blk Om g e x x_1 * xv m g e x_1 - ∑ x ∈ range (cr e g), u g e x ^ 2 ≤ … -/ linarith only [this]
  have h2 : ∑ g ∈ range 4, ∑ e ∈ range 2, ∑ a ∈ range (pn g), xv m g e a ^ 2 ≤ 2 * S2 fun p q => m p q ^ 2 := by
    rw [pair_sum, mul_sum]; gcongr with g; rw [sum_comm, mul_sum]; gcongr with a
    --> g : ℕ;  a✝¹ : g ∈ range 4;  a : ℕ;  a✝ : a ∈ range (pn g)
    --> ⊢ ∑ x ∈ range 2, xv m g x a ^ 2 ≤ 2 * xv (fun p q => m p q ^ 2) g 0 a
    simp only [xv, sum_range_succ, sum_range_zero, tw]; generalize m (pI g a) _ = x, m (pJ g a) _ = y
    --> x y : ℝ
    --> ⊢ 0 + (↑(if pI g a = pJ g a then 1 else 2) * ((x + sg 0 * y) / 2)) ^ 2 + (↑(if pI g a = pJ g a then 1 else 2) * ((x + sg 1 * y) / 2)) ^ 2 ≤ 2 * (↑(if pI g a = pJ g a then 1 else 2) * ((x ^ 2 + sg 0 * y ^ 2) / 2))
    split_ifs <;> simp <;> linarith only [sq_nonneg x, sq_nonneg y]
  obtain ⟨Y, hY⟩ : ∃ Y : ℕ → ℕ → ℝ, ∀ i j, Y i j = ∑ g ∈ range 4, ∑ e ∈ range 2, ∑ k ∈ range (cr e g), u g e k * if irr i j = g then CH2 e k i j else 0 := ⟨_, fun _ _ => rfl⟩
  have h3 : S2 (fun i j => Y i j * n i j) = ∑ g ∈ range 4, ∑ e ∈ range 2, ∑ k ∈ range (cr e g), u g e k ^ 2 := by
    simp only [hY, sum_mul, S2_sum, mul_assoc, S2_mul, sq]; scg g hg; scg e he; scg k hk; congr 1
    --> g : ℕ;  hg : g ∈ range 4;  e : ℕ;  he : e ∈ range 2;  k : ℕ;  hk : k ∈ range (cr e g)
    --> ⊢ (S2 fun i j => (if irr i j = g then CH2 e k i j else 0) * n i j) = u g e k
    trans S2 fun p q => (if irr p q = g then CH e k p q else 0) * m p q
    --> ⊢ … = S2 fun p q => (if irr p q = g then CH e k p q else 0) * m p q
    · simp only [hm]; refine Eq.trans (S2_cg (G := fun i j => (S2 fun p q => (if irr p q = g then CH e k p q else 0) * (CO p i * CO q j)) * n i j) fun i hi j hj => ?_) (sum_sw ..).symm
      --> i : ℕ;  hi : i < MM;  j : ℕ;  hj : j < MM  ⊢ … = (S2 fun p q => … * (CO p i * CO q j)) * n i j
      rw [← boole_mul, CH2_eq e k hi hj, ← S2_mul]; congr 2; ext p q
      --> p q : ℕ  ⊢ (if irr i j = g then 1 else 0) * (CO p i * CO q j * CH e k p q) = …
      by_cases c : sy 1 p = sy 1 i ∧ sy 1 q = sy 1 j
      --> c : sy 1 p = sy 1 i ∧ sy 1 q = sy 1 j
      · rw [show irr p q = irr i j by have := par_lt 1 p 0; have := par_lt 1 q 0; have := par_lt 1 i 0; have := par_lt 1 j 0; unfold sy at c; unfold irr; omega]; /-> ⊢ … = (if irr i j = g then CH e k p q else 0) * (CO p i * CO q j) -/ split_ifs <;> ring
      --> c : ¬(sy 1 p = sy 1 i ∧ sy 1 q = sy 1 j)
      · rcases not_and_or.1 c with c | c <;> simp [CO, c]
    --> ⊢ (S2 fun p q => (if irr p q = g then CH e k p q else 0) * m p q) = u g e k
    · rw [pair_g hg _ (by simp +contextual), ← hu]; scg a ha; simp [xv, pair_lt hg ha, CH_s e k (pI g a) (pJ g a)]; /-> a : ℕ;  ha : a ∈ range (pn g)  ⊢ tw (pI g a) (pJ g a) * ((CH e k (pI g a) (pJ g a) * m (pI g a) (pJ g a) + sg e * CH e k (pI g a) (pJ g a) * m (pJ g a) (pI g a)) / 2) = tw (pI g a) (pJ g a) * ((m (pI g a) (pJ g a) + sg e * m (pJ g a) (pI g a)) / 2) * CH e k (pI g a) (pJ g a) -/ ring
  have h4 : Q4 (fun i j k l => eri i k j l) Y ≤ ∑ g ∈ range 4, ∑ e ∈ range 2, 1 / 2 * ∑ k ∈ range (cr e g), 1 * u g e k ^ 2 := by
    rw [Q4_dec (fun _ _ _ _ => eri_a ..) fun i hi j hj k hk l hl n => eri_z hi hk hj hl fun h => n (irr_x h).symm]
    --> ⊢ ∑ g ∈ range 4, ∑ e ∈ range 2, ∑ a ∈ range (pn g), ∑ b ∈ range (pn g), xv Y g e a * blk (fun x x_1 x_2 x_3 => eri x x_2 x_1 x_3) g e a b * xv Y g e b ≤ …
    refine sum_le_sum fun g hg => sum_le_sum fun e he => le_of_eq_of_le ?_ (mul_le_mul_of_nonneg_left ((f_S e (mem_range.1 he) g (mem_range.1 hg)).dg (u g e)) (by simp))
    --> g : ℕ;  hg : g ∈ range 4;  e : ℕ;  he : e ∈ range 2
    --> ⊢ … = 1 / 2 * ∑ i ∈ range (cr e g), ∑ j ∈ range (cr e g), (u g e i * ∑ a ∈ range (pn g), CX e g i a * SX e g a j) * u g e j
    have A a (ha : a ∈ range (pn g)) : ∑ k ∈ range (cr e g), u g e k * CX e g k a = xv Y g e a := by
      obtain ⟨a1, a2, a3, a4⟩ := pair_lt hg ha
      --> a1 : pI g a < MM;  a2 : pJ g a < MM;  a3 : irr (pI g a) (pJ g a) = g;  a4 : irr (pJ g a) (pI g a) = g
      have s e k : CH2 e k (pJ g a) (pI g a) = sg e * CH2 e k (pI g a) (pJ g a) := by
        rw [CH2_eq e k a1 a2, CH2_eq e k a2 a1, ← S2_mul, S2, S2, sum_product, sum_product_right]; scg p hp; scg q hq; simp only [CH_s e k q p]; /-> p : ℕ;  hp : p ∈ range MM;  q : ℕ;  hq : q ∈ range MM  ⊢ CO p (pJ g a) * CO q (pI g a) * (sg e * CH e k q p) = sg e * (CO q (pI g a) * CO p (pJ g a) * CH e k q p) -/ ring
      simp only [xv, hY, a3, a4, mul_ite, mul_zero, sum_ite_irrel, sum_const_zero, sum_ite_eq, hg, if_true, s, CX]
      --> ⊢ ∑ k ∈ range (cr e g), u g e k * (tw (pI g a) (pJ g a) * CH2 e k (pI g a) (pJ g a)) = tw (pI g a) (pJ g a) * ((∑ x ∈ range 2, ∑ x_1 ∈ range (cr x g), u g x x_1 * CH2 x x_1 (pI g a) (pJ g a) + sg e * ∑ x ∈ range 2, ∑ x_1 ∈ range (cr x g), u g x x_1 * (sg x * CH2 x x_1 (pI g a) (pJ g a))) / 2)
      simp only [sum_range_succ, sum_range_zero, mul_left_comm (u _ _ _), ← mul_sum]
      --> ⊢ tw (pI g a) (pJ g a) * ∑ i ∈ range (cr e g), u g e i * CH2 e i (pI g a) (pJ g a) = tw (pI g a) (pJ g a) * ((0 + ∑ x ∈ range (cr 0 g), u g 0 x * CH2 0 x (pI g a) (pJ g a) + ∑ x ∈ range (cr 1 g), u g 1 x * CH2 1 x (pI g a) (pJ g a) + sg e * (0 + sg 0 * ∑ i ∈ range (cr 0 g), u g 0 i * CH2 0 i (pI g a) (pJ g a) + sg 1 * ∑ i ∈ range (cr 1 g), u g 1 i * CH2 1 i (pI g a) (pJ g a))) / 2)
      rw [mem_range] at he; clear * - he; /-> he : e < 2 -/ interval_cases e <;> simp only [sg0, sg1] <;> ring
    rw [gram_sum, ← tri_sum _ _ fun a b => by simp only [blk]; rw [eri_b (pI g b) (pI g a), eri_b (pI g b) (pJ g a), eri_a (pJ g a)]; ring, mul_sum]; scg a ha
    --> a : ℕ;  ha : a ∈ range (pn g)
    --> ⊢ ∑ j ∈ range (a + 1), tw a j * (xv Y g e a * blk … g e a j * xv Y g e j) = 1 / 2 * ((∑ i ∈ range (cr e g), u g e i * CX e g i a) * ∑ j ∈ range (cr e g), u g e j * SX e g a j)
    rw [A a ha, sum_congr (s₁ := range (cr e g)) rfl fun l hl => by rw [SX, if_pos ⟨mem_range.1 ha, mem_range.1 hl⟩]]
    --> ⊢ … = 1 / 2 * (xv Y g e a * ∑ l ∈ range (cr e g), u g e l * ∑ b ∈ range (a + 1), SS e g a b * CX e g l b)
    simp only [mul_comm (SS _ _ _ _)]; rw [sum_sw, mul_sum, mul_sum]; scg b hb; rw [mem_range] at ha hb
    --> ha : a < pn g;  b : ℕ;  hb : b < a + 1
    --> ⊢ tw a b * (xv Y g e a * blk … g e a b * xv Y g e b) = 1 / 2 * (xv Y g e a * ((∑ q ∈ range (cr e g), u g e q * CX e g q b) * SS e g a b))
    rw [A b (mem_range.2 (by omega))]; simp [SS, SE, blk, ha, show b ≤ a by omega, show ¬a < b by omega]; /-> ⊢ tw a b * (xv Y g e a * ((eri (pI g a) (pI g b) (pJ g a) (pJ g b) + sg e * eri (pI g a) (pJ g b) (pJ g a) (pI g b)) / 2) * xv Y g e b) = 2⁻¹ * (xv Y g e a * (xv Y g e b * (tw a b * (eri (pI g a) (pI g b) (pJ g a) (pJ g b) + sg e * eri (pI g a) (pJ g b) (pJ g a) (pI g b))))) -/ ring
  simp only [sum_add_distrib, ← mul_sum] at h1 h4
  --> h1 : Q4 Om m ≤ dl * ∑ i ∈ range 4, ∑ i_1 ∈ range 2, ∑ i_2 ∈ range (pn i), xv m i i_1 i_2 ^ 2 + ∑ x ∈ range 4, ∑ x_1 ∈ range 2, ∑ k ∈ range (cr x_1 x), u x x_1 k ^ 2
  --> h4 : Q4 (fun i j k l => eri i k j l) Y ≤ 1 / 2 * (1 * ∑ i ∈ range 4, ∑ i_1 ∈ range 2, ∑ i_2 ∈ range (cr i_1 i), u i i_1 i_2 ^ 2)
  linear_combination h1 + mul_le_mul_of_nonneg_left h2 f_pairs.1 + h Y / 2 + 2 * h4 - 2 * h3
lemma X_ok {t} (ht : t < 2) (G : Fin MM × Fin MM → Fin MM × Fin MM → ℝ) (L : Fin MM × Fin MM → ℝ) (z : ℝ) (h : ∀ f (c : ℝ), 0 ≤ MB.q2 G f + 2 * c * ∑ α, f α * L α + z * c ^ 2) :
    0 ≤ ∑ α : Fin MM × Fin MM, ∑ β : Fin MM × Fin MM, XX t α.1 α.2 β.1 β.2 * G α β +
      2 * ∑ α : Fin MM × Fin MM, (if gp α.1 α.2 < gn (irr α.1 α.2) ∧ irr α.1 α.2 = 0 then XS t 0 (gp α.1 α.2) (gn 0) else 0) * L α + z * XS t 0 (gn 0) (gn 0) := by
  have K g (hg : g ∈ range 4) : 0 ≤ ∑ α : Fin MM × Fin MM, (if irr α.1 α.2 = g then ∑ β : Fin MM × Fin MM, XX t α.1 α.2 β.1 β.2 * G α β +
      2 * ((if gp α.1 α.2 < gn (irr α.1 α.2) ∧ irr α.1 α.2 = 0 then XS t 0 (gp α.1 α.2) (gn 0) else 0) * L α) else 0) + if 0 = g then z * XS t 0 (gn 0) (gn 0) else 0 := by
    obtain ⟨m, v, e⟩ := (f_X t ht g (mem_range.1 hg)).fac fun i j => by simp only [XS, max_comm, min_comm]
    --> m : ℕ;  v : Fin m → ℕ → ℝ;  e : ∀ a < gn g + 1, ∀ b < gn g + 1, ∑ k, v k a * v k b = XS t g a b
    obtain ⟨w, hw⟩ : ∃ w : Fin MM × Fin MM → ℝ, ∀ α, w α = if irr α.1 α.2 = g ∧ gp α.1 α.2 < gn g then 1 else 0 := ⟨_, fun _ => rfl⟩
    obtain ⟨c, hc⟩ : ∃ c : ℝ, c = if 0 = g then 1 else 0 := ⟨_, rfl⟩
    refine (sum_nonneg (s := univ) fun k _ => h (fun α => w α * v k (gp α.1 α.2)) (c * v k (gn g))).trans_eq ?_
    --> ⊢ ∑ i, ((MB.q2 G fun α => w α * v i (gp ↑α.1 ↑α.2)) + 2 * (c * v i (gn g)) * ∑ α, w α * v i (gp ↑α.1 ↑α.2) * L α + z * (c * v i (gn g)) ^ 2) = …
    clear h; rw [sum_add_distrib]; congr 1
    swap; split_ifs at hc ⊢ with k
    --> k : 0 = g;  hc : c = 1  ⊢ ∑ x, z * (c * v x (gn g)) ^ 2 = z * XS t 0 (gn 0) (gn 0)
    · subst k; /-> hg : 0 ∈ range 4;  e : ∀ a < gn 0 + 1, ∀ b < gn 0 + 1, ∑ k, v k a * v k b = XS t 0 a b;  hw : ∀ (α : Fin MM × Fin MM), w α = if irr ↑α.1 ↑α.2 = 0 ∧ gp ↑α.1 ↑α.2 < gn 0 then 1 else 0  ⊢ ∑ x, z * (c * v x (gn 0)) ^ 2 = z * XS t 0 (gn 0) (gn 0) -/ simp [hc, ← mul_sum, sq, e]
    --> k : ¬0 = g;  hc : c = 0  ⊢ ∑ x, z * (c * v x (gn g)) ^ 2 = 0
    · simp [hc]
    --> ⊢ ∑ x, ((MB.q2 G fun α => w α * v x (gp ↑α.1 ↑α.2)) + 2 * (c * v x (gn g)) * ∑ α, w α * v x (gp ↑α.1 ↑α.2) * L α) = ∑ α, …
    simp only [MB.q2, mul_sum, ← sum_add_distrib]; rw [sum_comm]; scg α ha; rw [sum_add_distrib, sum_comm]
    --> α : Fin MM × Fin MM;  ha : α ∈ univ
    --> ⊢ ∑ y, ∑ x, w α * v x (gp ↑α.1 ↑α.2) * G α y * (w y * v x (gp ↑y.1 ↑y.2)) + ∑ x, 2 * (c * v x (gn g)) * (w α * v x (gp ↑α.1 ↑α.2) * L α) = …
    by_cases a : irr α.1 α.2 = g; swap; /-> a : ¬irr ↑α.1 ↑α.2 = g -/ simp [hw α, a]
    --> a : irr ↑α.1 ↑α.2 = g
    by_cases b : gp α.1 α.2 < gn g; swap; /-> b : ¬gp ↑α.1 ↑α.2 < gn g -/ simp [hw α, a, b, XX]
    --> b : gp ↑α.1 ↑α.2 < gn g
    simp only [hw α, a, b, and_self, if_true, one_mul, XX, true_and]; congr 1
    --> ⊢ ∑ x, ∑ x_1, v x_1 (gp ↑α.1 ↑α.2) * G α x * (w x * v x_1 (gp ↑x.1 ↑x.2)) = ∑ x, (if gp ↑x.1 ↑x.2 < gn (irr ↑x.1 ↑x.2) ∧ g = irr ↑x.1 ↑x.2 then XS t g (gp ↑α.1 ↑α.2) (gp ↑x.1 ↑x.2) else 0) * G α x
    · scg β hb; rw [hw]; split_ifs with p q q
      --> β : Fin MM × Fin MM;  hb : β ∈ univ;  p : irr ↑β.1 ↑β.2 = g ∧ gp ↑β.1 ↑β.2 < gn g
      --> q : gp ↑β.1 ↑β.2 < gn (irr ↑β.1 ↑β.2) ∧ g = irr ↑β.1 ↑β.2
      --> ⊢ ∑ x, v x (gp ↑α.1 ↑α.2) * G α β * (1 * v x (gp ↑β.1 ↑β.2)) = XS t g (gp ↑α.1 ↑α.2) (gp ↑β.1 ↑β.2) * G α β
      · rw [← e _ (by omega) _ (by omega), sum_mul]; /-> ⊢ … = ∑ i, v i (gp ↑α.1 ↑α.2) * v i (gp ↑β.1 ↑β.2) * G α β -/ sr
      --> β : Fin MM × Fin MM;  hb : β ∈ univ;  p : irr ↑β.1 ↑β.2 = g ∧ gp ↑β.1 ↑β.2 < gn g
      --> q : ¬(gp ↑β.1 ↑β.2 < gn (irr ↑β.1 ↑β.2) ∧ g = irr ↑β.1 ↑β.2)
      --> ⊢ ∑ x, v x (gp ↑α.1 ↑α.2) * G α β * (1 * v x (gp ↑β.1 ↑β.2)) = 0 * G α β
      · exact (q ⟨p.1.symm ▸ p.2, p.1.symm⟩).elim
      --> β : Fin MM × Fin MM;  hb : β ∈ univ;  p : ¬(irr ↑β.1 ↑β.2 = g ∧ gp ↑β.1 ↑β.2 < gn g)
      --> q : gp ↑β.1 ↑β.2 < gn (irr ↑β.1 ↑β.2) ∧ g = irr ↑β.1 ↑β.2
      --> ⊢ ∑ x, v x (gp ↑α.1 ↑α.2) * G α β * (0 * v x (gp ↑β.1 ↑β.2)) = XS t g (gp ↑α.1 ↑α.2) (gp ↑β.1 ↑β.2) * G α β
      · exact (p ⟨q.2.symm, q.2.symm ▸ q.1⟩).elim
      --> β : Fin MM × Fin MM;  hb : β ∈ univ;  p : ¬(irr ↑β.1 ↑β.2 = g ∧ gp ↑β.1 ↑β.2 < gn g)
      --> q : ¬(gp ↑β.1 ↑β.2 < gn (irr ↑β.1 ↑β.2) ∧ g = irr ↑β.1 ↑β.2)
      --> ⊢ ∑ x, v x (gp ↑α.1 ↑α.2) * G α β * (0 * v x (gp ↑β.1 ↑β.2)) = 0 * G α β
      · simp
    --> ⊢ ∑ x, 2 * (c * v x (gn g)) * (v x (gp ↑α.1 ↑α.2) * L α) = 2 * ((if g = 0 then XS t 0 (gp ↑α.1 ↑α.2) (gn 0) else 0) * L α)
    · rcases eq_or_ne g 0 with rfl | k
      --> hg : 0 ∈ range 4;  e : ∀ a < gn 0 + 1, ∀ b < gn 0 + 1, ∑ k, v k a * v k b = XS t 0 a b
      --> hw : ∀ (α : Fin MM × Fin MM), w α = if irr ↑α.1 ↑α.2 = 0 ∧ gp ↑α.1 ↑α.2 < gn 0 then 1 else 0
      --> hc : c = if 0 = 0 then 1 else 0;  a : irr ↑α.1 ↑α.2 = 0;  b : gp ↑α.1 ↑α.2 < gn 0
      --> ⊢ ∑ x, 2 * (c * v x (gn 0)) * (v x (gp ↑α.1 ↑α.2) * L α) = 2 * ((if 0 = 0 then XS t 0 (gp ↑α.1 ↑α.2) (gn 0) else 0) * L α)
      · rw [hc, if_pos rfl, if_pos rfl, ← e _ (by omega) _ (by omega), sum_mul, mul_sum]; /-> ⊢ ∑ x, 2 * (1 * v x (gn 0)) * (v x (gp ↑α.1 ↑α.2) * L α) = ∑ i, 2 * (v i (gp ↑α.1 ↑α.2) * v i (gn 0) * L α) -/ sr
      --> k : g ≠ 0
      · simp [hc, k, k.symm]
  refine (sum_nonneg K).trans_eq ?_
  --> ⊢ ∑ i ∈ range 4, ((∑ α, if irr ↑α.1 ↑α.2 = i then … + 2 * (… * L α) else 0) + if 0 = i then z * XS t 0 (gn 0) (gn 0) else 0) = ∑ α, ∑ β, XX t ↑α.1 ↑α.2 ↑β.1 ↑β.2 * G α β + 2 * ∑ α, (if gp ↑α.1 ↑α.2 < gn (irr ↑α.1 ↑α.2) ∧ irr ↑α.1 ↑α.2 = 0 then XS t 0 (gp ↑α.1 ↑α.2) (gn 0) else 0) * L α + z * XS t 0 (gn 0) (gn 0)
  rw [sum_add_distrib, sum_comm]; /-> ⊢ ((∑ y, ∑ x ∈ range 4, if irr ↑y.1 ↑y.2 = x then ∑ β, XX t ↑y.1 ↑y.2 ↑β.1 ↑β.2 * G y β + 2 * ((if gp ↑y.1 ↑y.2 < gn (irr ↑y.1 ↑y.2) ∧ irr ↑y.1 ↑y.2 = 0 then XS t 0 (gp ↑y.1 ↑y.2) (gn 0) else 0) * L y) else 0) + ∑ x ∈ range 4, if 0 = x then z * XS t 0 (gn 0) (gn 0) else 0) = … -/ simp only [sum_ite_eq, mem_range, irr_lt, if_true, Nat.ofNat_pos, sum_add_distrib, ← mul_sum]
lemma ao_gram (c : ℕ → ℝ) : ip 1 (∑ p ∈ range MM, c p • ao p) (∑ p ∈ range MM, c p • ao p) ≤ ∑ p ∈ range MM, c p ^ 2 := by
  rw [bil_sum]; /-> ⊢ ∑ i ∈ range MM, ∑ j ∈ range MM, c i * ((ip 1) (ao i)) (ao j) * c j ≤ ∑ p ∈ range MM, c p ^ 2 -/ simpa only [ao, bil_sum', SAC, POT_eq (fun _ => 0) f_gram.1, cv0, gw1, pot_eq, one_mul] using f_gram.2.dg c
end
end
section
open MeasureTheory Real Finset Function Numerics
noncomputable section
variable [HF]
lemma S2I {F : ℕ → ℕ → V × V → ℝ} {v : ℕ → ℕ → ℝ} (Y : ℕ → ℕ → ℝ) (h : ∀ i j, HasI volume (F i j) (v i j)) : HasI volume (fun z => S2 fun i j => Y i j * F i j z) (S2 fun i j => Y i j * v i j) := by
  unfold S2; /-> ⊢ HasI volume (fun z => ∑ α ∈ range MM ×ˢ range MM, (fun i j => Y i j * F i j z) α.1 α.2) (∑ α ∈ range MM ×ˢ range MM, (fun i j => Y i j * v i j) α.1 α.2) -/ exact HasI.sum _ fun α _ => (h α.1 α.2).mul (Y α.1 α.2)
lemma eriI (i j k l : ℕ) : HasI volume (fun z : V × V => gs iS (sq3 (z.1 - z.2)) * (vl (pr 1 0 i) z.1 * vl (pr 1 0 j) z.2) * (vl (pr 1 0 k) z.1 * vl (pr 1 0 l) z.2)) (eri i k j l) :=
  (HasI.sum (range (gl iS)) fun t _ => (tb3I (gt_nn iS t) (pp_ni 1 i k).2 (pp_ni 1 j l).2).mul (gc iS t)).cg (fun z => by
    --> ⊢ ∑ i_1 ∈ range (gl iS), gc iS i_1 * (rexp (-gt iS i_1 * sq3 (z.1 - z.2)) * (pp 1 i k z.1 * pp 1 j l z.2)) = gs iS (sq3 (z.1 - z.2)) * (↑(vl (pr 1 0 i)) z.1 * ↑(vl (pr 1 0 j)) z.2) * (↑(vl (pr 1 0 k)) z.1 * ↑(vl (pr 1 0 l)) z.2)
    simp only [gs, sum_mul, pp]; exact sum_congr rfl fun _ _ => by ring) (eri_eq i k j l).symm
lemma S2_sq (Y F : ℕ → ℕ → ℝ) (g : ℝ) : (S2 fun i j => Y i j * S2 fun k l => Y k l * (g * F i j * F k l)) = g * (S2 fun i j => Y i j * F i j) ^ 2 := by
  simp only [S2, sq, sum_mul_sum]; simp only [mul_sum]; /-> ⊢ ∑ x ∈ range MM ×ˢ range MM, ∑ i ∈ range MM ×ˢ range MM, Y x.1 x.2 * (Y i.1 i.2 * (g * F x.1 x.2 * F i.1 i.2)) = ∑ x ∈ range MM ×ˢ range MM, ∑ i ∈ range MM ×ˢ range MM, g * (Y x.1 x.2 * F x.1 x.2 * (Y i.1 i.2 * F i.1 i.2)) -/ exact sum_congr rfl fun _ _ => sum_congr rfl fun _ _ => by ring
lemma S2_r (Y F : ℕ → ℕ → ℝ) (g : ℝ) : (S2 fun i j => Y i j * (F i j * g)) = (S2 fun i j => Y i j * F i j) * g := by
  simp only [S2, sum_mul, mul_assoc]
lemma Om_f (f : V × V → ℝ) (nf : Ni f) (m : ℕ → ℕ → ℝ) (hm : ∀ p q, ∫ z : V × V, ao p z.1 * ao q z.2 * f z = m p q) :
    Q4 Om m - 2 * dl * S2 (fun p q => m p q ^ 2) ≤ ∫ z : V × V, (dU + gs iU (sq3 (z.1 - z.2))) / 2 * f z ^ 2 := by
  have N (a b : LS) : Bd fun z : V × V => a z.1 * b z.2 := (a.n.1.comp continuous_fst).mul (b.n.1.comp continuous_snd)
  obtain ⟨n, I⟩ : ∃ n : ℕ → ℕ → ℝ, ∀ i j, HasI volume (fun z : V × V => vl (pr 1 0 i) z.1 * vl (pr 1 0 j) z.2 * f z) (n i j) := ⟨_, fun i j => ((N (vl (pr 1 0 i)) (vl (pr 1 0 j))).ni nf).2.hi⟩
  have B : Bd fun z : V × V => gs iU (sq3 (z.1 - z.2)) := gs_bd iU (s := fun z : V × V => sq3 (z.1 - z.2)) (fun _ => sq3_nn _) (sq3_c.comp (continuous_fst.sub continuous_snd))
  have U : Integrable fun z : V × V => (dU + gs iU (sq3 (z.1 - z.2))) / 2 * f z ^ 2 := by
    simpa only [div_eq_mul_inv] using (((Bd.const dU).add B).mul (Bd.const 2⁻¹)).int nf.sq.2
  have := Om_ok m n (fun p q => ?_) (U := 2 * ∫ z : V × V, (dU + gs iU (sq3 (z.1 - z.2))) / 2 * f z ^ 2) fun Y => ?_
  --> this : Q4 Om m ≤ (2 * dl * S2 fun p q => m p q ^ 2) + (2 * ∫ (z : V × V), (dU + gs iU (sq3 (z.1 - z.2))) / 2 * f z ^ 2) / 2
  · linarith only [this]
  --> p q : ℕ  ⊢ m p q = S2 fun i j => CO p i * CO q j * n i j
  · rw [← hm]; refine ((S2I (fun i j => CO p i * CO q j) I).cg (fun z => ?_) rfl).2
    --> z : V × V
    --> ⊢ (S2 fun i j => CO p i * CO q j * (↑(vl (pr 1 0 i)) z.1 * ↑(vl (pr 1 0 j)) z.2 * f z)) = ↑(ao p) z.1 * ↑(ao q) z.2 * f z
    simp only [ao, LS.sum_a, LS.smul_a, S2, sum_product, sum_mul_sum]; simp only [sum_mul]; /-> ⊢ ∑ x ∈ range MM, ∑ x_1 ∈ range MM, CO p x * CO q x_1 * (↑(vl (pr 1 0 x)) z.1 * ↑(vl (pr 1 0 x_1)) z.2 * f z) = ∑ x ∈ range MM, ∑ i ∈ range MM, CO p x * ↑(vl (pr 1 0 x)) z.1 * (CO q i * ↑(vl (pr 1 0 i)) z.2) * f z -/ exact sum_congr rfl fun _ _ => sum_congr rfl fun _ _ => by ring
  --> Y : ℕ → ℕ → ℝ  ⊢ (4 * S2 fun i j => Y i j * n i j) ≤ 4 * Q4 (fun i j k l => eri i k j l) Y + 2 * …
  unfold Q4; refine ((S2I Y I).mul 4).le (((S2I Y fun i j => S2I Y (eriI i j)).mul 4).add (U.hi.mul 2)) fun z => ?_
  --> z : V × V
  --> ⊢ (4 * S2 fun i j => Y i j * (↑(vl (pr 1 0 i)) z.1 * ↑(vl (pr 1 0 j)) z.2 * f z)) ≤ (4 * S2 fun i j => Y i j * S2 fun i_1 j_1 => Y i_1 j_1 * (gs iS (sq3 (z.1 - z.2)) * (↑(vl (pr 1 0 i)) z.1 * ↑(vl (pr 1 0 j)) z.2) * (↑(vl (pr 1 0 i_1)) z.1 * ↑(vl (pr 1 0 j_1)) z.2))) + 2 * ((dU + gs iU (sq3 (z.1 - z.2))) / 2 * f z ^ 2)
  have := (rinv_ok f_U.2).amg (sq3_nn (z.1 - z.2)) (2 * S2 fun i j => Y i j * (vl (pr 1 0 i) z.1 * vl (pr 1 0 j) z.2)) (f z)
  --> this : 2 * ((2 * S2 fun i j => Y i j * (↑(vl (pr 1 0 i)) z.1 * ↑(vl (pr 1 0 j)) z.2)) * f z) ≤ gs iS (sq3 (z.1 - z.2)) * ((2 * S2 fun i j => Y i j * (↑(vl (pr 1 0 i)) z.1 * ↑(vl (pr 1 0 j)) z.2)) * (2 * S2 fun i j => Y i j * (↑(vl (pr 1 0 i)) z.1 * ↑(vl (pr 1 0 j)) z.2))) + (dU + gs iU (sq3 (z.1 - z.2))) * (f z * f z)
  rw [S2_sq Y fun i j => vl (pr 1 0 i) z.1 * vl (pr 1 0 j) z.2, S2_r Y fun i j => vl (pr 1 0 i) z.1 * vl (pr 1 0 j) z.2]; /-> ⊢ 4 * ((S2 fun i j => Y i j * …) * f z) ≤ 4 * (gs iS (sq3 (z.1 - z.2)) * (S2 fun i j => Y i j * (↑(vl (pr 1 0 i)) z.1 * ↑(vl (pr 1 0 j)) z.2)) ^ 2) + … -/ linarith only [this]
lemma Om_q (m : ℕ → ℕ → ℝ) : MB.q2 (fun α β : Fin MM × Fin MM => Om α.1 α.2 β.1 β.2 - if α = β then 2 * dl else 0) (fun α => m α.1 α.2) = Q4 Om m - 2 * dl * S2 (fun p q => m p q ^ 2) := by
  have E F : S2 F = ∑ α : Fin MM × Fin MM, F α.1 α.2 := by simp only [S2, sum_product, sum_range, Fintype.sum_prod_type]
  simp only [MB.q2, Q4, E, mul_sub, sub_mul, sum_sub_distrib, mul_ite, ite_mul, mul_zero, zero_mul, sum_ite_eq, mem_univ, if_true, mul_sum]; /-> ⊢ ∑ x, ∑ x_1, m ↑x.1 ↑x.2 * Om ↑x.1 ↑x.2 ↑x_1.1 ↑x_1.2 * m ↑x_1.1 ↑x_1.2 - ∑ x, m ↑x.1 ↑x.2 * (2 * dl) * m ↑x.1 ↑x.2 = ∑ α, ∑ i, m ↑α.1 ↑α.2 * (m ↑i.1 ↑i.2 * Om ↑α.1 ↑α.2 ↑i.1 ↑i.2) - ∑ i, 2 * dl * m ↑i.1 ↑i.2 ^ 2 -/ refine congrArg₂ _ ?_ ?_ <;> sr
theorem cert_ok {ψ} (h : St ψ) (no : ∫ x, ψ x ^ 2 = 1) : ∃ γ : Fin MM → Fin MM → ℝ,
    (∀ p q : Fin MM, HasI volume (fun x => ∑ i, rho (x i) * ((∫ y, ao p y * ψ (update x i y)) * ∫ y, ao q y * ψ (update x i y))) (γ p q)) ∧
    ∑ p : Fin MM, ∑ q : Fin MM, JJ p q * γ p q - XS 0 0 (gn 0) (gn 0) - 684 * dl ≤ ∑ i, ∑ j ∈ univ.erase i, ∫ x, (dU + gs iU (sq3 (x i - x j))) / 2 * ψ x ^ 2 := by
  obtain ⟨γ, Γ, R, I, K⟩ := MB.main (fun p : Fin MM => ao p) (fun c => by simpa only [sum_range, Fin.is_lt, dite_true] using ao_gram fun i => if h : i < MM then c ⟨i, h⟩ else 0) h no
  --> γ : Fin MM → Fin MM → ℝ;  Γ : Fin MM → Fin MM → Fin MM → Fin MM → ℝ;  R : MB.Rep γ Γ
  --> I : ∀ (p q : Fin MM), HasI volume (fun x => ∑ i, rho (x i) * ((∫ (y : V), ↑(ao ↑p) y * ψ (update x i y)) * ∫ (y : V), ↑(ao ↑q) y * ψ (update x i y))) (γ p q)
  --> K : ∀ (O : Fin MM × Fin MM → Fin MM × Fin MM → ℝ) (U : V × V → ℝ), Continuous U → (∀ (f : V × V → ℝ), Ni f → (MB.q2 O fun α => ∫ (z : V × V), ↑(ao ↑α.1) z.1 * ↑(ao ↑α.2) z.2 * f z) ≤ ∫ (z : V × V), U z * f z ^ 2) → ∑ α, ∑ β, O α β * Γ α.1 α.2 β.1 β.2 ≤ ∑ i, ∑ j ∈ univ.erase i, ∫ (x : X), U (x i, x j) * ψ x ^ 2
  refine ⟨γ, I, le_trans ?_ (K (fun α β => Om α.1 α.2 β.1 β.2 - if α = β then 2 * dl else 0) (fun z => (dU + gs iU (sq3 (z.1 - z.2))) / 2) (by fun_prop) fun f nf => ?_)⟩ <;> clear I K
  --> ⊢ … ≤ ∑ α, ∑ β, (Om ↑α.1 ↑α.2 ↑β.1 ↑β.2 - if α = β then 2 * dl else 0) * Γ α.1 α.2 β.1 β.2
  · have a := X_ok two_pos (fun α β => (if α.1 = β.1 then γ α.2 β.2 else 0) + Γ α.2 β.1 α.1 β.2) (fun α => γ α.1 α.2) 1 fun f c => (R.s f c).trans_eq (by simp only [one_mul, MB.q2, mul_add, add_mul, sum_add_distrib])
    --> a : 0 ≤ ∑ α, ∑ β, XX 0 ↑α.1 ↑α.2 ↑β.1 ↑β.2 * ((if α.1 = β.1 then γ α.2 β.2 else 0) + Γ α.2 β.1 α.1 β.2) + 2 * ∑ α, (if gp ↑α.1 ↑α.2 < gn (irr ↑α.1 ↑α.2) ∧ irr ↑α.1 ↑α.2 = 0 then XS 0 0 (gp ↑α.1 ↑α.2) (gn 0) else 0) * γ α.1 α.2 + 1 * XS 0 0 (gn 0) (gn 0)
    have b := X_ok one_lt_two (fun α β => 3 * (if α.1 = β.1 then γ α.2 β.2 else 0) - Γ α.2 β.1 α.1 β.2 - 2 * Γ α.2 β.1 β.2 α.1) 0 0 fun f c => (R.t f).trans_eq (by
      --> f : Fin MM × Fin MM → ℝ;  c : ℝ
      --> ⊢ 3 * MB.q2 (fun α β => if α.1 = β.1 then γ α.2 β.2 else 0) f - MB.q2 (fun α β => Γ α.2 β.1 α.1 β.2) f - 2 * MB.q2 (fun α β => Γ α.2 β.1 β.2 α.1) f = MB.q2 (fun α β => (3 * if α.1 = β.1 then γ α.2 β.2 else 0) - Γ α.2 β.1 α.1 β.2 - 2 * Γ α.2 β.1 β.2 α.1) f + 2 * c * ∑ α, f α * 0 α + 0 * c ^ 2
      simp only [Pi.zero_apply, mul_zero, zero_mul, sum_const_zero, add_zero, MB.q2, mul_sum, ← sum_sub_distrib]; /-> ⊢ ∑ x, ∑ x_1, (3 * ((f x * if x.1 = x_1.1 then γ x.2 x_1.2 else 0) * f x_1) - f x * Γ x.2 x_1.1 x.1 x_1.2 * f x_1 - 2 * (f x * Γ x.2 x_1.1 x_1.2 x.1 * f x_1)) = ∑ x, ∑ x_1, f x * ((3 * if x.1 = x_1.1 then γ x.2 x_1.2 else 0) - Γ x.2 x_1.1 x.1 x_1.2 - 2 * Γ x.2 x_1.1 x_1.2 x.1) * f x_1 -/ sr)
    --> b : 0 ≤ ∑ α, ∑ β, XX 1 ↑α.1 ↑α.2 ↑β.1 ↑β.2 * ((3 * if α.1 = β.1 then γ α.2 β.2 else 0) - Γ α.2 β.1 α.1 β.2 - 2 * Γ α.2 β.1 β.2 α.1) + 2 * ∑ α, (if gp ↑α.1 ↑α.2 < gn (irr ↑α.1 ↑α.2) ∧ irr ↑α.1 ↑α.2 = 0 then XS 1 0 (gp ↑α.1 ↑α.2) (gn 0) else 0) * 0 α + 0 * XS 1 0 (gn 0) (gn 0)
    have s2 (F : Fin MM → Fin MM → Fin MM → ℝ) : ∑ p, ∑ q, ∑ r, F p q r = ∑ q, ∑ r, ∑ p, F p q r := sum_comm.trans (sum_congr rfl fun _ _ => sum_comm)
    have c := (s2 fun p q r => ∑ s : Fin MM, XX 1 p q r s * Γ q r s p).trans (sum_congr rfl fun _ _ => sum_congr rfl fun _ _ => sum_comm)
    --> c : ∑ p, ∑ q, ∑ r, ∑ s, XX 1 ↑p ↑q ↑r ↑s * Γ q r s p = ∑ x, ∑ x_1, ∑ y, ∑ x_2, XX 1 ↑x_2 ↑x ↑x_1 ↑y * Γ x x_1 y x_2
    have d t := s2 fun p q r => ∑ s : Fin MM, XX t p q r s * Γ q r p s
    --> d : ∀ (t : ℕ), ∑ p, ∑ q, ∑ r, ∑ s, XX t ↑p ↑q ↑r ↑s * Γ q r p s = ∑ q, ∑ r, ∑ p, ∑ s, XX t ↑p ↑q ↑r ↑s * Γ q r p s
    have e t := s2 fun p q s => XX t p q p s * γ q s
    --> e : ∀ (t : ℕ), ∑ p, ∑ q, ∑ r, XX t ↑p ↑q ↑p ↑r * γ q r = ∑ q, ∑ r, ∑ p, XX t ↑p ↑q ↑p ↑r * γ q r
    have g : ∑ q : Fin MM, ∑ r : Fin MM, ∑ p : Fin MM, ∑ s : Fin MM, Om q r p s * Γ q r p s = ∑ q : Fin MM, ∑ r : Fin MM, ∑ p : Fin MM, ∑ s : Fin MM, Om0 q r p s * Γ q r p s := by
      simp only [Om, div_mul_eq_mul_div, ← sum_div, add_mul, sum_add_distrib]; rw [div_eq_iff two_ne_zero, mul_two, add_right_inj]
      --> ⊢ ∑ x, ∑ x_1, ∑ x_2, ∑ x_3, Om0 ↑x_1 ↑x ↑x_3 ↑x_2 * Γ x x_1 x_2 x_3 = …
      rw [sum_comm]; scg q hq; scg r hr; rw [sum_comm]; scg p hp; scg s hs; /-> q : Fin MM;  hq : q ∈ univ;  r : Fin MM;  hr : r ∈ univ;  p : Fin MM;  hp : p ∈ univ;  s : Fin MM;  hs : s ∈ univ  ⊢ Om0 ↑q ↑r ↑p ↑s * Γ r q s p = Om0 ↑q ↑r ↑p ↑s * Γ q r p s -/ rw [R.y]
    simp only [sub_mul, sum_sub_distrib, ite_mul, zero_mul, sum_ite_eq, mem_univ, if_true, ← mul_sum]
    --> ⊢ … ≤ ∑ x, ∑ x_1, Om ↑x.1 ↑x.2 ↑x_1.1 ↑x_1.2 * Γ x.1 x.2 x_1.1 x_1.2 - 2 * dl * ∑ i, Γ i.1 i.2 i.1 i.2
    simp only [Fintype.sum_prod_type, g, ← XV.eq_1] at a b ⊢
    --> a : 0 ≤ ∑ x, ∑ x_1, ∑ x_2, ∑ x_3, XX 0 ↑x ↑x_1 ↑x_2 ↑x_3 * ((if x = x_2 then γ x_1 x_3 else 0) + Γ x_1 x_2 x x_3) + 2 * ∑ x, ∑ x_1, XV ↑x ↑x_1 * γ x x_1 + 1 * XS 0 0 (gn 0) (gn 0)
    --> b : 0 ≤ ∑ x, ∑ x_1, ∑ x_2, ∑ x_3, XX 1 ↑x ↑x_1 ↑x_2 ↑x_3 * ((3 * if x = x_2 then γ x_1 x_3 else 0) - Γ x_1 x_2 x x_3 - 2 * Γ x_1 x_2 x_3 x) + 2 * ∑ x, ∑ x_1, (if gp ↑x ↑x_1 < gn (irr ↑x ↑x_1) ∧ irr ↑x ↑x_1 = 0 then XS 1 0 (gp ↑x ↑x_1) (gn 0) else 0) * 0 (x, x_1) + 0 * XS 1 0 (gn 0) (gn 0)
    --> ⊢ … ≤ ∑ q, ∑ r, ∑ p, ∑ s, Om0 ↑q ↑r ↑p ↑s * Γ q r p s - 2 * dl * ∑ x, ∑ x_1, Γ x x_1 x x_1
    simp only [Om0, JJ, sum_range (n := MM), mul_add, add_mul, mul_sub, sub_mul, neg_mul, sum_neg_distrib, sum_add_distrib, sum_sub_distrib, mul_left_comm (XX _ _ _ _ _), mul_assoc, sum_mul, ← mul_sum] at a b ⊢
    --> a : 0 ≤ (∑ x, ∑ x_1, ∑ x_2, ∑ x_3, XX 0 ↑x ↑x_1 ↑x_2 ↑x_3 * if x = x_2 then γ x_1 x_3 else 0) + ∑ x, ∑ x_1, ∑ x_2, ∑ x_3, XX 0 ↑x ↑x_1 ↑x_2 ↑x_3 * Γ x_1 x_2 x x_3 + … + 1 * XS 0 0 (gn 0) (gn 0)
    --> b : 0 ≤ (3 * ∑ i, ∑ i_1, ∑ i_2, ∑ i_3, XX 1 ↑i ↑i_1 ↑i_2 ↑i_3 * if i = i_2 then γ i_1 i_3 else 0) - ∑ x, ∑ x_1, ∑ x_2, ∑ x_3, XX 1 ↑x ↑x_1 ↑x_2 ↑x_3 * Γ x_1 x_2 x x_3 - 2 * ∑ i, ∑ i_1, ∑ i_2, ∑ i_3, XX 1 ↑i ↑i_1 ↑i_2 ↑i_3 * Γ i_1 i_2 i_3 i + … + 0 * XS 1 0 (gn 0) (gn 0)
    --> ⊢ (long)
    simp only [mul_ite, mul_zero, sum_ite_irrel, sum_const_zero, sum_ite_eq, mem_univ, if_true, Pi.zero_apply] at a b
    --> a : 0 ≤ ∑ x, ∑ x_1, ∑ x_2, XX 0 ↑x ↑x_1 ↑x ↑x_2 * γ x_1 x_2 + … + … + 1 * XS 0 0 (gn 0) (gn 0)
    --> b : 0 ≤ 3 * ∑ x, ∑ x_1, ∑ x_2, XX 1 ↑x ↑x_1 ↑x ↑x_2 * γ x_1 x_2 - … - … + 0 + 0 * XS 1 0 (gn 0) (gn 0)
    --> ⊢ (long)
    linarith only [a, b, c, d 0, d 1, e 0, e 1, mul_le_mul_of_nonneg_left R.n f_pairs.1]
  --> f : V × V → ℝ;  nf : Ni f
  --> ⊢ (MB.q2 (fun α β => Om ↑α.1 ↑α.2 ↑β.1 ↑β.2 - if α = β then 2 * dl else 0) fun α => ∫ (z : V × V), ↑(ao ↑α.1) z.1 * ↑(ao ↑α.2) z.2 * f z) ≤ ∫ (z : V × V), (dU + gs iU (sq3 (z.1 - z.2))) / 2 * f z ^ 2
  exact (Om_q fun p q => ∫ z : V × V, ao p z.1 * ao q z.2 * f z).trans_le (Om_f f nf _ fun _ _ => rfl)
end
end
section
open MeasureTheory Real Finset Function Numerics
noncomputable section
def uf (a : ℕ) : H := ∑ i ∈ range NU, UO a i • pr 2 0 i
def uE (t : ℝ) (a b : Fin 19) : ℝ := tb3 t (fun x => vl (uf a) x * vl (uf a) x) (fun x => vl (uf b) x * vl (uf b) x) -
  if a.val / 10 = b.val / 10 then tb3 t (fun x => vl (uf a) x * vl (uf b) x) (fun x => vl (uf a) x * vl (uf b) x) else 0
lemma uf_a (a x) : vl (uf a) x = ∑ i ∈ range NU, UO a i * vl (pr 2 0 i) x := by simp [uf]
lemma uf_1 (B : LinearMap.BilinForm ℝ H) : ∑ a : Fin 19, B (uf a) (uf a) = ∑ i ∈ range NU, ∑ j ∈ range NU, UT i j * B (pr 2 0 i) (pr 2 0 j) := by
  simp only [uf, bil_sum, UT, UD, sum_range (n := 19), ← sum_add_distrib, sum_mul]; rw [sum_comm]; scg i hi; rw [sum_comm]; scg j hj; scg a ha
  --> i : ℕ;  hi : i ∈ range NU;  j : ℕ;  hj : j ∈ range NU;  a : Fin 19;  ha : a ∈ univ
  --> ⊢ UO (↑a) i * (B (pr 2 0 i)) (pr 2 0 j) * UO (↑a) j = ((if ↑a / 10 = 0 then UO (↑a) i * UO (↑a) j else 0) + if ↑a / 10 = 1 then UO (↑a) i * UO (↑a) j else 0) * (B (pr 2 0 i)) (pr 2 0 j)
  rcases (by omega : a.val / 10 = 0 ∨ a.val / 10 = 1) with h | h <;> rw [h] <;> norm_num <;> ring
variable [HF]
lemma uf_o (a b : Fin 19) (h : a.val / 10 = b.val / 10) : pot 1 (uf a) (uf b) = if a = b then 1 else 0 := by
  obtain ⟨e, he⟩ : ∃ e, b.val / 10 = e := ⟨_, rfl⟩
  obtain ⟨u, hu⟩ : ∃ u : ℕ → H, ∀ k, u k = ∑ i ∈ range NU, uo e k i • pr 2 0 i := ⟨_, fun _ => rfl⟩
  obtain ⟨g, hg⟩ : ∃ g : ℕ → ℕ → H, ∀ n a, g n a = ∑ k ∈ range 10, GS n e a k • u k := ⟨_, fun _ _ => rfl⟩
  have G n a b : ∑ k ∈ range 10, GS n e a k * ∑ l ∈ range 10, GS n e b l * UG e k l = pot 1 (g n a) (g n b) := by
    simp only [hg, hu, bil_sum', UG, US, POT_eq (fun _ => 0) f_ub.2.2.1, cv0, gw1]
  have S n a : g (n + 1) a = if a < n + 1 then g n a else g n a - (pot 1 (g n a) (g n n) / pot 1 (g n n) (g n n)) • g n n := by
    rw [hg]; simp only [GS.eq_1 (n + 1), Nat.add_sub_cancel, G, n.succ_ne_zero, if_false]; generalize pot 1 (g n a) (g n n) / pot 1 (g n n) (g n n) = c
    --> c : ℝ
    --> ⊢ ∑ x ∈ range 10, (if a < n + 1 then GS n e a x else GS n e a x - c * GS n e n x) • u x = if a < n + 1 then g n a else g n a - c • g n n
    split_ifs <;> simp only [hg, sub_smul, mul_smul, smul_sum, sum_sub_distrib]
  have F a n (h : a ≤ n) : g n a = g a a := by
    induction n, h using Nat.le_induction with
    --> h : ↑a✝ / 10 = ↑b / 10  ⊢ g a a = g a a
    | base => rfl
    --> k : g n a = g a a  ⊢ g (n + 1) a = g a a
    | succ n h k => rw [S, if_pos (by omega), k]
  have P a (h : a < 10) : 0 < pot 1 (g 10 a) (g 10 a) := G .. ▸ f_gn e (by omega) a h
  have O n : n ≤ 10 → ∀ b < n, ∀ a > b, pot 1 (g n a) (g n b) = 0 := by
    induction n with
    --> ⊢ 0 ≤ 10 → ∀ b < 0, ∀ a > b, ((pot 1) (g 0 a)) (g 0 b) = 0
    | zero => simp
    | succ n k =>
      --> k : n ≤ 10 → ∀ b < n, ∀ a > b, ((pot 1) (g n a)) (g n b) = 0
      --> ⊢ n + 1 ≤ 10 → ∀ b < n + 1, ∀ a > b, ((pot 1) (g (n + 1) a)) (g (n + 1) b) = 0
      intro l b hb a ha; replace k := k (by omega); rw [S n b, if_pos hb, S]
      --> h : ↑a✝ / 10 = ↑b✝ / 10;  he : ↑b✝ / 10 = e;  l : n + 1 ≤ 10;  b : ℕ;  hb : b < n + 1;  a : ℕ
      --> ha : a > b;  k : ∀ b < n, ∀ a > b, ((pot 1) (g n a)) (g n b) = 0
      --> ⊢ ((pot 1) (if a < n + 1 then g n a else g n a - (((pot 1) (g n a)) (g n n) / ((pot 1) (g n n)) (g n n)) • g n n)) (g n b) = 0
      rcases Nat.lt_succ_iff_lt_or_eq.1 hb with c | rfl
      --> c : b < n
      · split_ifs <;> simp [k b c a ha, k b c n c]
      --> l : b + 1 ≤ 10;  hb : b < b + 1;  k : ∀ b_1 < b, ∀ a > b_1, ((pot 1) (g b a)) (g b b_1) = 0
      --> ⊢ ((pot 1) (if a < b + 1 then g b a else g b a - (((pot 1) (g b a)) (g b b) / ((pot 1) (g b b)) (g b b)) • g b b)) (g b b) = 0
      · have := P b l; rw [F b 10 (by omega)] at this; rw [if_neg (by omega)]; /-> this : 0 < ((pot 1) (g b b)) (g b b)  ⊢ ((pot 1) (g b a - (((pot 1) (g b a)) (g b b) / ((pot 1) (g b b)) (g b b)) • g b b)) (g b b) = 0 -/ simp [this.ne']
  have U a (h : a / 10 = e) : uf a = (√(pot 1 (g 10 (a % 10)) (g 10 (a % 10))))⁻¹ • g 10 (a % 10) := by
    rw [← G, ← GN]; simp only [uf, UO, h, hg, hu, smul_sum, sum_div, sum_smul]; rw [sum_comm]; scg k hk; scg i hi; /-> k : ℕ;  hk : k ∈ range 10;  i : ℕ;  hi : i ∈ range NU  ⊢ (GS 10 e (a % 10) k * uo e k i / √(GN e (a % 10))) • pr 2 0 i = (√(GN e (a % 10)))⁻¹ • GS 10 e (a % 10) k • uo e k i • pr 2 0 i -/ module
  rw [U a (h.trans he), U b he]; simp only [map_smul, LinearMap.smul_apply, smul_eq_mul]; split_ifs with c
  --> c : a = b
  --> ⊢ (√(((pot 1) (g 10 (↑b % 10))) (g 10 (↑b % 10))))⁻¹ * ((√(((pot 1) (g 10 (↑a % 10))) (g 10 (↑a % 10))))⁻¹ * ((pot 1) (g 10 (↑a % 10))) (g 10 (↑b % 10))) = 1
  · subst c; have := P (a % 10) (by omega); field_simp; /-> h : ↑a / 10 = ↑a / 10;  he : ↑a / 10 = e;  this : 0 < ((pot 1) (g 10 (↑a % 10))) (g 10 (↑a % 10))  ⊢ ((pot 1) (g 10 (↑a % 10))) (g 10 (↑a % 10)) = √(((pot 1) (g 10 (↑a % 10))) (g 10 (↑a % 10))) ^ 2 -/ rw [sq_sqrt this.le]
  --> c : ¬a = b
  --> ⊢ (√(((pot 1) (g 10 (↑b % 10))) (g 10 (↑b % 10))))⁻¹ * ((√(((pot 1) (g 10 (↑a % 10))) (g 10 (↑a % 10))))⁻¹ * ((pot 1) (g 10 (↑a % 10))) (g 10 (↑b % 10))) = 0
  rcases (by omega : a.val % 10 < b % 10 ∨ b.val % 10 < a % 10) with k | k
  --> k : ↑a % 10 < ↑b % 10
  · rw [pot_s 1 (g 10 (a % 10)) (g 10 (b % 10)), O 10 le_rfl _ (by omega) _ k]; /-> ⊢ (√(((pot 1) (g 10 (↑b % 10))) (g 10 (↑b % 10))))⁻¹ * ((√(((pot 1) (g 10 (↑a % 10))) (g 10 (↑a % 10))))⁻¹ * 0) = 0 -/ simp
  --> k : ↑b % 10 < ↑a % 10
  · rw [O 10 le_rfl _ (by omega) _ k]; simp
lemma uf_2 {t : ℝ} (t0 : 0 ≤ t) : ∑ a, ∑ b, uE t a b = UE2 t := by
  obtain ⟨e, he⟩ : ∃ e : ℕ → ℕ → ℕ → ℕ → ℝ, ∀ i j k l, e i j k l = tb3 t (pp 2 i j) (pp 2 k l) := ⟨_, fun _ _ _ _ => rfl⟩
  obtain ⟨S, hS⟩ : ∃ S : (ℕ → ℕ → ℕ → ℕ → ℝ) →ₗ[ℝ] ℝ, ∀ F, S F = ∑ i ∈ range NU, ∑ k ∈ range NU, ∑ j ∈ range NU, ∑ l ∈ range NU, F i j k l * e i j k l :=
    ⟨⟨⟨fun F => ∑ i ∈ range NU, ∑ k ∈ range NU, ∑ j ∈ range NU, ∑ l ∈ range NU, F i j k l * e i j k l, fun _ _ => by simp [add_mul, sum_add_distrib]⟩, fun _ _ => by simp [mul_sum, mul_assoc]⟩, fun _ => rfl⟩
  have T a b c d : tb3 t (fun x => vl (uf a) x * vl (uf b) x) (fun x => vl (uf c) x * vl (uf d) x) = S fun i j k l => UO a i * UO b j * UO c k * UO d l := by
    simp only [hS, he]
    --> ⊢ … = ∑ x ∈ range NU, ∑ x_1 ∈ range NU, ∑ x_2 ∈ range NU, ∑ x_3 ∈ range NU, UO a x * UO b x_2 * UO c x_1 * UO d x_3 * tb3 t (pp 2 x x_2) (pp 2 x_1 x_3)
    refine (tb3I t0 ((LS.n _).1.int (LS.n _).2) ((LS.n _).1.int (LS.n _).2)).un (HasI.sum _ fun i _ => HasI.sum _ fun k _ => HasI.sum _ fun j _ => HasI.sum _ fun l _ =>
      (tb3I t0 (pp_ni ..).2 (pp_ni ..).2).mul _) fun z => ?_
    --> z : V × V
    --> ⊢ rexp (-t * sq3 (z.1 - z.2)) * (↑(vl (uf a)) z.1 * ↑(vl (uf b)) z.1 * (↑(vl (uf c)) z.2 * ↑(vl (uf d)) z.2)) = ∑ i ∈ range NU, ∑ i_1 ∈ range NU, ∑ i_2 ∈ range NU, ∑ i_3 ∈ range NU, UO a i * UO b i_2 * UO c i_1 * UO d i_3 * (rexp (-t * sq3 (z.1 - z.2)) * (pp 2 i i_2 z.1 * pp 2 i_1 i_3 z.2))
    rw [mul_mul_mul_comm, mul_assoc (vl (uf a) z.1)]; simp only [uf_a, sum_mul]; simp only [mul_sum, pp]; sr
  have D e i j : UD e i j = UD e j i := by simp only [UD, mul_comm]
  have A : UE2 t = ∑ i ∈ range NU, ∑ k ∈ range (i + 1), tw i k * ∑ j ∈ range (i + 1), tw i j * ∑ l ∈ range (k + 1), tw k l * (UW i j k l * e i j k l) := by
    simp only [mul_sum]; scg i hi; scg k hk; scg j hj; scg l hl; rw [mem_range_succ_iff] at hk hj hl
    --> i : ℕ;  hi : i ∈ range NU;  k : ℕ;  hk : k ≤ i;  j : ℕ;  hj : j ≤ i;  l : ℕ;  hl : l ≤ k  ⊢ (long)
    rw [UWT, if_pos ⟨hj, hl, hk⟩]; refine Eq.trans (congrArg _ (?_ : _ = e i j k l)) (by ring)
    rw [he, tb3_pp]; simp only [← TT2_eq _ _ t0, Fin.prod_univ_three]; rfl
  have B : UE2 t = S UW := by
    have s1 i j k l : UW i j k l * e i j k l = UW k l i j * e k l i j := by
      rw [he, he, tb3_s t0 (pp_ni ..) (pp_ni ..)]; simp only [UW, D _ i k, D _ i l, D _ j k, D _ j l]; /-> ⊢ (UT i j * UT k l - (UD 0 k i * UD 0 l j + UD 1 k i * UD 1 l j + UD 0 l i * UD 0 k j + UD 1 l i * UD 1 k j) / 2) * tb3 t (pp 2 k l) (pp 2 i j) = (UT k l * UT i j - (UD 0 k i * UD 0 l j + UD 1 k i * UD 1 l j + UD 0 k j * UD 0 l i + UD 1 k j * UD 1 l i) / 2) * tb3 t (pp 2 k l) (pp 2 i j) -/ ring
    have s2 i j k l : UW i j k l * e i j k l = UW i j l k * e i j l k := by rw [he, he, pp_s 2 k l]; simp only [UW, UT, D _ k l]; /-> ⊢ ((UD 0 i j + UD 1 i j) * (UD 0 l k + UD 1 l k) - (UD 0 i k * UD 0 j l + UD 1 i k * UD 1 j l + UD 0 i l * UD 0 j k + UD 1 i l * UD 1 j k) / 2) * tb3 t (pp 2 i j) (pp 2 l k) = ((UD 0 i j + UD 1 i j) * (UD 0 l k + UD 1 l k) - (UD 0 i l * UD 0 j k + UD 1 i l * UD 1 j k + UD 0 i k * UD 0 j l + UD 1 i k * UD 1 j l) / 2) * tb3 t (pp 2 i j) (pp 2 l k) -/ ring
    rw [A, hS, tri_sum _ _ fun i k => by simp only [mul_sum]; rw [sum_comm]; scg l hl; scg j hj; rw [s1]; /-> i k l : ℕ;  hl : l ∈ range (k + 1);  j : ℕ;  hj : j ∈ range (i + 1)  ⊢ tw i j * (tw k l * (UW k l i j * e k l i j)) = tw k l * (tw i j * (UW k l i j * e k l i j)) -/ ring]
    --> ⊢ ∑ i ∈ range NU, ∑ j ∈ range NU, ∑ j_1 ∈ range (i + 1), tw i j_1 * ∑ l ∈ range (j + 1), tw j l * (UW i j_1 j l * e i j_1 j l) = ∑ i ∈ range NU, ∑ k ∈ range NU, ∑ j ∈ range NU, ∑ l ∈ range NU, UW i j k l * e i j k l
    refine Eq.trans ?_ ((tri_sum NU (fun i j => ∑ k ∈ range NU, ∑ l ∈ range NU, UW i j k l * e i j k l) fun i j => by scg k hk; scg l hl; rw [s1, s2, s1]).trans (scgr fun _ _ => sum_comm))
    --> ⊢ … = ∑ i ∈ range NU, ∑ j ∈ range (i + 1), tw i j * ∑ k ∈ range NU, …
    scg i hi; rw [sum_comm]; scg j hj; /-> i : ℕ;  hi : i ∈ range NU;  j : ℕ;  hj : j ∈ range (i + 1)  ⊢ ∑ x ∈ range NU, tw i j * ∑ l ∈ range (x + 1), tw x l * (UW i j x l * e i j x l) = … -/ rw [← mul_sum, tri_sum _ _ (s2 i j)]
  have C : UW = ∑ a : Fin 19, ∑ b : Fin 19, ((fun i j k l => UO a i * UO a j * UO b k * UO b l) - (if a.val / 10 = b.val / 10 then 1 / 2 else 0 : ℝ) •
      ((fun i j k l => UO a i * UO b j * UO a k * UO b l) + fun i j k l => UO a i * UO b j * UO b k * UO a l)) := by
    ext i j k l; simp only [Finset.sum_apply, UW, UT, UD, sum_range (n := 19), ← sum_add_distrib, sum_mul_sum, sum_div, ← sum_sub_distrib]; scg a ha; scg b hb
    --> i j k l : ℕ;  a : Fin 19;  ha : a ∈ univ;  b : Fin 19;  hb : b ∈ univ  ⊢ (long)
    rcases (by omega : a.val / 10 = 0 ∨ a.val / 10 = 1) with h | h <;> rcases (by omega : b.val / 10 = 0 ∨ b.val / 10 = 1) with h' | h' <;> rw [h, h'] <;> norm_num <;> ring
  rw [B, C]; simp only [map_sum, map_sub, map_smul, map_add, ← T]; scg a ha; scg b hb; rw [uE, funext fun x => mul_comm (vl (uf b) x) (vl (uf a) x), smul_eq_mul]; /-> a : Fin 19;  ha : a ∈ univ;  b : Fin 19;  hb : b ∈ univ  ⊢ (long) -/ split_ifs <;> ring
theorem upper {u : ℝ} (h : ∀ ψ, St ψ → ∫ x, ψ x ^ 2 = 1 → u ≤ En (cv uc) ψ) : u ≤ EUB := by
  have bw : Bd fun x => Pt (gs iGU) (gs iGL) (cv uc) x - u := by
    have k g (y : X → V) (c : Continuous y) := gs_bd g (s := fun x => sq3 (y x)) (fun _ => sq3_nn _) (sq3_c.comp c)
    --> k : ∀ (g : ℕ) (y : X → V), Continuous y → Bd fun x => gs g (sq3 (y x))
    exact (((((Bd.const _).mul (.sum _ fun i => .sum _ fun j => k _ _ (by fun_prop))).sub (.sum _ fun i => k _ _ (by fun_prop))).sub
      (.sum _ fun a => (Bd.const _).mul (.sum _ fun i => k _ _ (by fun_prop)))).add (.const _)).sub (.const _)
  have J ψ (s : St ψ) : u * ∫ x, ψ x ^ 2 ≤ En (cv uc) ψ := by
    rcases (s.n.sq.2.hi.nn fun _ => sq_nonneg _).eq_or_lt' with z | z
    --> z : ∫ (x : X), ψ x ^ 2 = 0
    · have : ψ = 0 := funext fun x => by
        --> x : X  ⊢ ψ x = 0 x
        simpa using congrFun ((s.n.sq.1.1.ae_eq_iff_eq _ continuous_zero).1 ((integral_eq_zero_iff_of_nonneg (fun _ => sq_nonneg _) s.n.sq.2).1 z)) x
      simp [this, En, pd]
    --> z : 0 < ∫ (x : X), ψ x ^ 2
    obtain ⟨t, ht⟩ : ∃ t : ℝ, t ^ 2 = (∫ x, ψ x ^ 2)⁻¹ := ⟨_, sq_sqrt (inv_pos.2 z).le⟩
    rw [← le_inv_mul_iff₀' z, ← ht, En, ← integral_const_mul]
    --> ⊢ u ≤ ∫ (a : X), t ^ 2 * (1 / 2 * ∑ i, ∑ d, pd i d ψ a ^ 2 + Pt (fun s => 1 / √s) (fun s => 1 / √s) (cv uc) a * ψ a ^ 2)
    refine (h (t • ψ) ⟨s.s.const_smul t, s.c.mul_left (f := fun _ => t), fun i j n e x => by simp [s.p i j n e x]⟩ (by simp [mul_pow, integral_const_mul, ht, z.ne'])).trans_eq ?_
    --> ⊢ En (cv uc) (t • ψ) = …
    unfold En; refine congrArg _ (funext fun x => ?_)
    --> x : X
    --> ⊢ 1 / 2 * ∑ i, ∑ d, pd i d (t • ψ) x ^ 2 + Pt (fun s => 1 / √s) (fun s => 1 / √s) (cv uc) x * (t • ψ) x ^ 2 = t ^ 2 * (1 / 2 * ∑ i, ∑ d, pd i d ψ x ^ 2 + Pt (fun s => 1 / √s) (fun s => 1 / √s) (cv uc) x * ψ x ^ 2)
    simp [pd, fderiv_const_smul_field, mul_pow, ← mul_sum]; /-> ⊢ 2⁻¹ * (t ^ 2 * ∑ i, ∑ i_1, (fderiv ℝ ψ x) (Pi.single i (Pi.single i_1 1)) ^ 2) + Pt (fun s => (√s)⁻¹) (fun s => (√s)⁻¹) (cv uc) x * (t ^ 2 * ψ x ^ 2) = t ^ 2 * (2⁻¹ * ∑ i, ∑ d, (fderiv ℝ ψ x) (Pi.single i (Pi.single d 1)) ^ 2 + Pt (fun s => (√s)⁻¹) (fun s => (√s)⁻¹) (cv uc) x * ψ x ^ 2) -/ ring
  have sm : ContDiff ℝ (⊤ : ℕ∞) (SD.D fun _ a => vl (uf a)) := by
    unfold SD.D; simp only [uf_a, pr, vl_mk, pq, LS.mk_a, Pi.zero_apply, ky0]
    --> ⊢ ContDiff ℝ ↑⊤ fun x => ∑ x_1 ∈ SD.G, SD.s x_1 * ∏ x_2, ∑ x_3 ∈ range NU, UO (↑(x_1 x_2)) x_3 * ∏ x_4, ∑ j ∈ range (kn (3 * 2 + ↑x_4) (pk 2 x_3 ↑x_4)), kw (3 * 2 + ↑x_4) (pk 2 x_3 ↑x_4) j * rexp (-la (3 * 2 + ↑x_4) (ki (3 * 2 + ↑x_4) (pk 2 x_3 ↑x_4) j) * (x x_2 x_4 - lc (3 * 2 + ↑x_4) (ki (3 * 2 + ↑x_4) (pk 2 x_3 ↑x_4) j)) ^ 2)
    exact .sum fun _ _ => contDiff_const.mul (contDiff_prod fun _ _ => .sum fun _ _ => contDiff_const.mul (contDiff_prod fun _ _ => by fun_prop))
  --> sm : ContDiff ℝ (↑⊤) (SD.D fun x a => vl (uf ↑a))
  have dd i d : pd i d (SD.D fun _ a => vl (uf a)) = _ := funext fun x => (pd_ld sm i d x).unique (SD.Dd (fun a => uf a) i d x)
  --> dd : ∀ (i : Fin 19) (d : Fin 3), pd i d (SD.D fun x a => vl (uf ↑a)) = SD.D fun k a => if k = i then (dr d) (uf ↑a) else vl (uf ↑a)
  have K := SD.cutoff bw ((1 + 9 * hu 2) / 2) (fun ψ s => by
    --> ψ : X → ℝ;  s : St ψ
    --> ⊢ 0 ≤ ∫ (x : X), (1 + 9 * hu 2) / 2 * ∑ i, ∑ d, pd i d ψ x ^ 2 + (Pt (gs iGU) (gs iGL) (cv uc) x - u) * ψ x ^ 2
    rw [(((PtI (gs iGU) (gs iGL) (cv uc) (1 + 9 * hu 2) s.tk (fun i j _ => (s.gi iGU fun x => x i - x j).hi) (fun c i => (s.gi iGL fun x => x i - c).hi) s.n.sq.2.hi).sub (s.n.sq.2.hi.mul u)).cg (fun _ => by ring) rfl).2]
    --> ⊢ 0 ≤ (1 + 9 * hu 2) * ∑ i, Tk ψ i + ((((1 / 2 * ∑ i, ∑ j ∈ univ.erase i, ∫ (x : X), gs iGU (sq3 (x i - x j)) * ψ x ^ 2) - ∑ i, ∫ (x : X), gs iGL (sq3 (x i - cv uc)) * ψ x ^ 2) - ∑ a ∈ range 3, ZN a * ∑ i, ∫ (x : X), gs iGL (sq3 (x i - cv (NC a))) * ψ x ^ 2) + NRp (cv uc) * ∫ (x : X), ψ x ^ 2) - u * ∫ (x : X), ψ x ^ 2
    have a := J ψ s; rw [En_eq s] at a
    --> a : u * ∫ (x : X), ψ x ^ 2 ≤ 1 * ∑ i, Tk ψ i + ((1 / 2 * ∑ i, ∑ j ∈ univ.erase i, ∫ (x : X), 1 / √(sq3 (x i - x j)) * ψ x ^ 2) - Vn ψ (cv uc) - ∑ a ∈ range 3, ZN a * Vn ψ (cv (NC a)) + NRp (cv uc) * ∫ (x : X), ψ x ^ 2)
    have b := sum_le_sum fun i (_ : i ∈ univ) => sum_le_sum fun j (k : j ∈ univ.erase i) => (s.ee (hardy_ok f_ub.2.1) (ne_of_mem_erase k).symm).2
    --> b : ∑ i, ∑ i_1 ∈ univ.erase i, 1 * ∫ (x : X), 1 / √(sq3 (x i - x i_1)) * ψ x ^ 2 ≤ ∑ i, ∑ i_1 ∈ univ.erase i, ((∫ (x : X), (0 * gs 0 (sq3 (x i - x i_1)) + gs iGU (sq3 (x i - x i_1)) - gs 0 (sq3 (x i - x i_1))) * ψ x ^ 2) + hu 2 * Tk ψ i)
    simp only [gs0, mul_zero, zero_add, sub_zero, one_mul, sum_add_distrib, sum_const, card_erase_of_mem (mem_univ _), card_fin, nsmul_eq_mul, ← mul_sum] at b
    --> b : ∑ x, ∑ x_1 ∈ univ.erase x, ∫ (x_2 : X), 1 / √(sq3 (x_2 x - x_2 x_1)) * ψ x_2 ^ 2 ≤ (∑ x, ∑ x_1 ∈ univ.erase x, ∫ (x_2 : X), gs iGU (sq3 (x_2 x - x_2 x_1)) * ψ x_2 ^ 2) + ↑(19 - 1) * (hu 2 * ∑ i, Tk ψ i)
    have c c : ∑ i, ∫ x, gs iGL (sq3 (x i - c)) * ψ x ^ 2 ≤ Vn ψ c := sum_le_sum fun i _ => (s.gi iGL fun x => x i - c).hi.lea (s.en c i).hi ((ae_ne i c).mono fun x k => by
      --> c : V;  i : Fin 19;  x✝ : i ∈ univ;  x : X;  k : x i ≠ c
      --> ⊢ gs iGL (sq3 (x i - c)) * ψ x ^ 2 ≤ 1 / √(sq3 (x i - c)) * ψ x ^ 2
      linear_combination ψ x ^ 2 * (rcou_ok f_ub.1 (sq3_pos k) (sqrt_nonneg _) - gs0 (sq3 (x i - c))))
    norm_num only [sum3, ZN, if_true, if_false] at a b ⊢
    --> a : u * ∫ (x : X), ψ x ^ 2 ≤ 1 * ∑ i, Tk ψ i + (… - (8 * Vn ψ (cv (NC 0)) + 8 * Vn ψ (cv (NC 1)) + 3 * Vn ψ (cv (NC 2))) + NRp (cv uc) * ∫ (x : X), ψ x ^ 2)
    --> b : … ≤ … + 18 * (hu 2 * ∑ i, Tk ψ i)
    --> ⊢ 0 ≤ (1 + 9 * hu 2) * ∑ i, Tk ψ i + (… - (((8 * ∑ i, ∫ (x : X), gs iGL (sq3 (x i - cv (NC 0))) * ψ x ^ 2) + 8 * ∑ i, ∫ (x : X), gs iGL (sq3 (x i - cv (NC 1))) * ψ x ^ 2) + 3 * ∑ i, ∫ (x : X), gs iGL (sq3 (x i - cv (NC 2))) * ψ x ^ 2) + NRp (cv uc) * ∫ (x : X), ψ x ^ 2) - u * ∫ (x : X), ψ x ^ 2
    linarith only [a, b, c (cv uc), c (cv (NC 0)), c (cv (NC 1)), c (cv (NC 2))]) sm (SD.Dp _) (SD.D_ni _) fun i d => dd i d ▸ SD.D_ni _
  --> K : 0 ≤ ∫ (x : X), (1 + 9 * hu 2) / 2 * ∑ i, ∑ d, pd i d (SD.D fun x a => vl (uf ↑a)) x ^ 2 + (Pt (gs iGU) (gs iGL) (cv uc) x - u) * SD.D (fun x a => vl (uf ↑a)) x ^ 2
  have O := @SD.one (fun a => uf a) uf_o
  --> O : ∀ (i : Fin 19) (u : Fin 19 → Fin 19 → LS), (∀ (k : Fin 19), k ≠ i → ∀ (a : Fin 19), u k a = vl (uf ↑a)) → ∀ (w : Wt), HasI volume (fun x => w (x i) * SD.D u x ^ 2) (∑ σ ∈ SD.G, ((ip w) (u i (σ i))) (u i (σ i)))
  have N : HasI volume (fun x => SD.D (fun _ a => vl (uf a)) x ^ 2) SD.G.card := (O 0 (fun _ a => vl (uf a)) (fun _ _ _ => rfl) 1).cg (fun _ => one_mul _) (by simp [← pot_eq, uf_o])
  --> N : HasI volume (fun x => SD.D (fun x a => vl (uf ↑a)) x ^ 2) ↑(#SD.G)
  have R (f : Fin 19 → ℝ) : ∑ i, ∑ σ ∈ SD.G, f (σ i) = SD.G.card * ∑ a, f a := by rw [sum_comm]; /-> ⊢ ∑ y ∈ SD.G, ∑ x, f (y x) = ↑(#SD.G) * ∑ a, f a -/ simp only [Equiv.sum_comp _ f, sum_const, nsmul_eq_mul]
  rw [(((PtI (gs iGU) (gs iGL) (cv uc) (1 + 9 * hu 2) (t := fun i => ∑ σ ∈ SD.G, kin 1 (uf (σ i)) (uf (σ i))) (n := fun c i => ∑ σ ∈ SD.G, pot (gw iGL c) (uf (σ i)) (uf (σ i)))
    (e := fun i j => ∑ k ∈ range (gl iGU), gc iGU k * ∑ σ ∈ SD.G, uE (gt iGU k) (σ i) (σ j))
    (fun i => ((HasI.sum univ fun d _ => O i (fun k a => if k = i then dr d (uf a) else vl (uf a)) (fun _ k _ => if_neg k) 1).mul (1 / 2)).cg
      (fun x => by simp [dd]; ring) (by rw [sum_comm, mul_sum]; /-> i : Fin 19  ⊢ ∑ i_1 ∈ SD.G, 1 / 2 * ∑ x, ((ip 1) (if i = i then (dr x) (uf ↑(i_1 i)) else vl (uf ↑(i_1 i)))) (if i = i then (dr x) (uf ↑(i_1 i)) else vl (uf ↑(i_1 i))) = ∑ σ ∈ SD.G, ((kin 1) (uf ↑(σ i))) (uf ↑(σ i)) -/ simp only [if_true, kin_eq]))
    (fun i j n => (HasI.sum _ fun k _ => (SD.two (φ := fun a => uf a) uf_o n (gt_nn iGU k)).mul (gc iGU k)).cg (fun x => by simp only [gs, sum_mul, mul_assoc]) rfl)
    (fun c i => O i (fun _ a => vl (uf a)) (fun _ _ _ => rfl) (gw iGL c)) N).sub (N.mul u)).cg (fun _ => by ring) rfl).2] at K
  --> K : 0 ≤ (1 + 9 * hu 2) * ∑ i, ∑ σ ∈ SD.G, ((kin 1) (uf ↑(σ i))) (uf ↑(σ i)) + (1 / 2 * ∑ i, ∑ j ∈ univ.erase i, ∑ k ∈ range (gl iGU), gc iGU k * ∑ σ ∈ SD.G, uE (gt iGU k) (σ i) (σ j) - ∑ i, ∑ σ ∈ SD.G, ((pot (gw iGL (cv uc))) (uf ↑(σ i))) (uf ↑(σ i)) - ∑ a ∈ range 3, ZN a * ∑ i, ∑ σ ∈ SD.G, ((pot (gw iGL (cv (NC a)))) (uf ↑(σ i))) (uf ↑(σ i)) + NRp (cv uc) * ↑(#SD.G)) - u * ↑(#SD.G)
  have E2 : ∑ i, ∑ j ∈ univ.erase i, ∑ k ∈ range (gl iGU), gc iGU k * ∑ σ ∈ SD.G, uE (gt iGU k) (σ i) (σ j) = SD.G.card * ∑ k ∈ range (gl iGU), gc iGU k * UE2 (gt iGU k) := by
    simp only [sum_comm (t := range (gl iGU))]; rw [mul_sum]; scg k hk; simp only [← mul_sum]; rw [mul_left_comm, ← uf_2 (gt_nn ..), ← R]; congr 1; scg i hi
    --> k : ℕ;  hk : k ∈ range (gl iGU);  i : Fin 19;  hi : i ∈ univ
    --> ⊢ ∑ i_1 ∈ univ.erase i, ∑ σ ∈ SD.G, uE (gt iGU k) (σ i) (σ i_1) = ∑ σ ∈ SD.G, ∑ b, uE (gt iGU k) (σ i) b
    rw [sum_comm]; scg σ hσ; /-> σ : Equiv.Perm (Fin 19);  hσ : σ ∈ SD.G  ⊢ ∑ x ∈ univ.erase i, uE (gt iGU k) (σ i) (σ x) = ∑ b, uE (gt iGU k) (σ i) b -/ rw [sum_erase _ (by simp [uE]), Equiv.sum_comp σ (uE _ _)]
  have R1 (B : LinearMap.BilinForm ℝ H) := R fun a => B (uf a) (uf a)
  --> R1 : ∀ (B : LinearMap.BilinForm ℝ H), ∑ i, ∑ σ ∈ SD.G, (B (uf ↑(σ i))) (uf ↑(σ i)) = ↑(#SD.G) * ∑ a, (B (uf ↑a)) (uf ↑a)
  have E1 : UE1 = (1 + 9 * hu 2) * ∑ a : Fin 19, kin 1 (uf a) (uf a) - ∑ b ∈ range 4, UZ b * ∑ a : Fin 19, pot (gw iGL (cv (UC b))) (uf a) (uf a) := by
    simp +contextual only [UE1, uf_1, KIN_eq (fun _ => 0) f_ub.2.2.1, fun a h => POT_eq (UC a) (f_ub.2.2.2.1 a (mem_range.1 h)), pr_fix (by simp : 2 < 3) (cv _), gw1]
    --> ⊢ ∑ x ∈ range NU, ∑ x_1 ∈ range NU, UT x x_1 * ((1 + 9 * hu 2) * ((kin 1) (pr 2 0 x)) (pr 2 0 x_1) - ∑ x_2 ∈ range 4, UZ x_2 * ((pot (gw iGL (cv (UC x_2)))) (pr 2 0 x)) (pr 2 0 x_1)) = (1 + 9 * hu 2) * ∑ i ∈ range NU, ∑ j ∈ range NU, UT i j * ((kin 1) (pr 2 0 i)) (pr 2 0 j) - ∑ x ∈ range 4, UZ x * ∑ i ∈ range NU, ∑ j ∈ range NU, UT i j * ((pot (gw iGL (cv (UC x)))) (pr 2 0 i)) (pr 2 0 j)
    simp only [sum_range_succ _ 3, sum3, mul_sum, ← sum_add_distrib, ← sum_sub_distrib]; sr
  have E0 : EUB = NRp (cv uc) + UE1 + (∑ k ∈ range (gl iGU), gc iGU k * UE2 (gt iGU k)) / 2 := by simp only [EUB, NRp, sum_range (n := 3)]; /-> ⊢ ENN + ∑ i, ZN ↑i / √(∑ i_1, (SC (uc ↑i_1) - RN ↑i ↑i_1) ^ 2) + UE1 + … = ENN + ∑ i, ZN ↑i / √(sq3 (cv uc - cv (NC ↑i))) + UE1 + (∑ k ∈ range (gl iGU), gc iGU k * UE2 (gt iGU k)) / 2 -/ rfl
  rw [E2] at K; simp only [R1, sum3] at K
  rw [sum_range_succ _ 3, sum3, show UC 0 = NC 0 from rfl, show UC 1 = NC 1 from rfl, show UC 2 = NC 2 from rfl, show UC 3 = uc from rfl] at E1
  --> E1 : UE1 = … - (UZ 0 * ∑ a, ((pot (gw iGL (cv (NC 0)))) (uf ↑a)) (uf ↑a) + UZ 1 * ∑ a, ((pot (gw iGL (cv (NC 1)))) (uf ↑a)) (uf ↑a) + UZ 2 * ∑ a, ((pot (gw iGL (cv (NC 2)))) (uf ↑a)) (uf ↑a) + UZ 3 * ∑ a, ((pot (gw iGL (cv uc))) (uf ↑a)) (uf ↑a))
  norm_num only [UZ, if_true, if_false] at E1
  --> E1 : UE1 = … - (ZN 0 * … + ZN 1 * … + ZN 2 * … + 1 * …)
  refine le_of_mul_le_mul_right (a := (SD.G.card : ℝ)) ?_ (Nat.cast_pos.2 (card_pos.2 ⟨1, SD.mG.2 fun _ => rfl⟩))
  --> ⊢ u * ↑(#SD.G) ≤ EUB * ↑(#SD.G)
  rw [E0, E1]; /-> ⊢ u * ↑(#SD.G) ≤ (NRp (cv uc) + ((1 + 9 * hu 2) * ∑ a, ((kin 1) (uf ↑a)) (uf ↑a) - (ZN 0 * ∑ a, ((pot (gw iGL (cv (NC 0)))) (uf ↑a)) (uf ↑a) + ZN 1 * ∑ a, ((pot (gw iGL (cv (NC 1)))) (uf ↑a)) (uf ↑a) + ZN 2 * ∑ a, ((pot (gw iGL (cv (NC 2)))) (uf ↑a)) (uf ↑a) + 1 * ∑ a, ((pot (gw iGL (cv uc))) (uf ↑a)) (uf ↑a))) + (∑ k ∈ range (gl iGU), gc iGU k * UE2 (gt iGU k)) / 2) * ↑(#SD.G) -/ linarith only [K]
theorem both {l u : ℝ} (l0 : l ≤ 0) (a : l ≤ ELB) (b : EUB < u)
    (lb : ∀ p : V, 0 ≤ p 0 → 0 ≤ p 1 → (∀ a < 3, p ≠ cv (NC a)) → ∀ ψ, St ψ → ∫ x, ψ x ^ 2 = 1 → ELB ≤ En p ψ) : Claim l ∧ ¬Claim u :=
  final l0 (fun p x y n ψ s k => a.trans (lb p x y n ψ s k)) (cv uc) (fun a h e => by
    --> ⊢ False
    have := f_ub.2.2.2.2; rw [show SC (uc 0) = _ from congrFun e 0] at this; interval_cases a <;> norm_num [cv, NC, SC] at this) fun h => (upper h).not_gt b
end
end
section
open MeasureTheory Real Finset Function Numerics
noncomputable section
def LS.tr (p : V) (f : LS) : LS := .mk (fun x => f (x - p)) ⟨f.n.1.comp (by fun_prop), f.n.2.comp_sub_right p⟩
def H.tr (p : V) (f : H) : H := .mk ((vl f).tr p) (fun d => (dr d f).tr p) fun d x => by
  --> ⊢ HasLineDerivAt ℝ (↑(LS.tr p (vl f))) (↑(LS.tr p ((dr d) f)) x) x (Pi.single d 1)
  simpa only [HasLineDerivAt, LS.tr, LS.mk_a, add_sub_right_comm] using f.d d (x - p)
lemma ip_tr (i p) (f g : LS) : ip (gw i p) (f.tr p) (g.tr p) = ip (gw i 0) f g := (ipI ..).un ((ipI ..).sh p) fun x => by simp [LS.tr]
lemma pot_tr (i p) (f g : H) : pot (gw i p) (f.tr p) (g.tr p) = pot (gw i 0) f g := ip_tr ..
lemma kin_tr (i p) (f g : H) : kin (gw i p) (f.tr p) (g.tr p) = kin (gw i 0) f g := by simp only [kin_eq, H.tr, dr_mk, ip_tr]
lemma Numerics.psd.le {n m M} (h : psd n M) (l : m ≤ n) : psd m M := fun x => by
  obtain ⟨k, rfl⟩ := Nat.exists_eq_add_of_le l
  refine (h fun i => if i < m then x i else 0).trans_eq ?_
  simp only [sum_range_add, not_lt.2 (m.le_add_right _), if_false, zero_mul, mul_zero, sum_const_zero, add_zero]
  simp +contextual only [← mem_range, if_true]
def vb (v : ℕ) := pr (jf (vm v)) (cv (vc v))
def vk (v : ℕ) := kr (jf (vm v)) (cv (vc v))
lemma vk_eq (v i ψ) : ip 1 (vk v i) (vl ψ) = Kf (vb v i) ψ := kr_eq ..
def vz (v k : ℕ) : LS := ∑ i ∈ range (n1 + npr (vm v)), ZE v k i • vk v i
def vs (v k : ℕ) : LS := ∑ j ∈ range (Ln (vm v) 0 k), Lw (vm v) 0 k j • vk v (n1 + Li (vm v) 0 k j)
def vt (v k : ℕ) : H := ∑ j ∈ range (Ln (vm v) 1 k), Lw (vm v) 1 k j • vb v (n1 + Li (vm v) 1 k j)
def QZ (v : ℕ) (f : H) : ℝ := ∑ k ∈ range (vr v 2), ip 1 (vz v k) (vl f) ^ 2
def Cq (p : V) (f : H) : ℝ := ∫ x, 1 / √(sq3 (x - p)) * vl f x ^ 2
lemma Hd.one {z G b h} (k : Hd z G b h) (p : V) (f : H) : Integrable (fun x => 1 / √(sq3 (x - p)) * vl f x ^ 2) ∧ ∀ {F v}, HasI volume F v →
    (∀ x, F x = G (sq3 (x - p)) * (vl f x * vl f x) + h * (exp (-b * sq3 (x - p)) * ((∑ d, dr d f x * dr d f x) / 2))) → z * Cq p f ≤ v :=
  (k.ineq (y := (· - p)) (vl f).n (fun d => (dr d f).n) f.d (by fun_prop) fun _ _ _ => add_sub_right_comm ..).imp id fun l _ _ I e =>
    l.trans_eq (I.cg (by simpa only [sq] using e) rfl).2
def Adm (m : ℕ) (f : H) := jb m = 0 → f ∈ Sp n1 bb
def Ins (m : ℕ) (p : V) (Q : H → ℝ) := ∀ f, Cq p f - pot (gw (jW1 m) p) f f ≤ theta * Kf f f + FQ f f + Q f
def Invar (Q : H → ℝ) := ∀ φ e, (∀ z ∈ Sp n1 bb, Kf z e = 0) → Q (φ + e) = Q φ
variable [HF]
lemma CqI (p f) : HasI volume (fun x => 1 / √(sq3 (x - p)) * vl f x ^ 2) (Cq p f) := ((hardy_ok (f_nuc 0 three_pos).1).one p f).1.hi
lemma pot_tr1 (p) (f g : H) : pot 1 (f.tr p) (g.tr p) = pot 1 f g := by simpa using pot_tr 1 p f g
lemma kin_tr1 (p) (f g : H) : kin 1 (f.tr p) (g.tr p) = kin 1 f g := by simpa using kin_tr 1 p f g
lemma Kf_tr (p) (f g : H) : Kf (f.tr p) (g.tr p) = Kf f g := by simp only [Kf_eq, pot_tr1, kin_tr1]
lemma rsum (i) (f : ℕ → ℝ) (h : ∀ j < n1, i < n1 → i < fn 0 → j < fn 0 → sy 0 i ≠ sy 0 j → f j = 0) : ∑ j ∈ range n1, f j = ∑ k ∈ range (rln i), f (rlo i + k) := by
  obtain ⟨-, -, k, -, l⟩ := f_par
  --> k : blkok 0 n1 = 1;  l : n1 ≤ fn 0
  unfold rln rlo; split_ifs with c
  --> c : i < n1  ⊢ ∑ j ∈ range n1, f j = ∑ x ∈ range (bln 0 i), f (blo 0 i + x)
  · exact (blk_sum (ite10.1 k i c).1 f fun j a b => h j a c (by omega) (by omega) (((ite10.1 k i c).2 j a).resolve_right b)).symm
  --> c : ¬i < n1  ⊢ ∑ j ∈ range n1, f j = ∑ x ∈ range n1, f (0 + x)
  · simp
section
variable {v : ℕ} (hv : v < nv)
include hv
lemma v_lo {i} (h : i < n1) : vb v i = bb i ∧ vk v i = kr 0 0 i := by
  have := same_ok ((f_fam _ (f_vertF v hv).1).1 i h) (cv (vc v))
  --> this : ∀ (m : Fin 3 → ℕ) (x : V), ↑(pq (jf (vm v)) i (cv (vc v)) m) x = ↑(pq 0 i 0 m) (if 0 = 1 then x - cv (vc v) else x)
  exact ⟨H.ext fun x => this 0 x, LS.ext fun x => by simp [vk, kr, this]⟩
lemma v_hi {i} (h : i < npr (vm v)) : vb v (n1 + i) = (pr (jp (vm v)) 0 i).tr (cv (vc v)) ∧ vk v (n1 + i) = (kr (jp (vm v)) 0 i).tr (cv (vc v)) := by
  have := same_ok ((f_fam _ (f_vertF v hv).1).2.1 i h) (cv (vc v))
  --> this : ∀ (m : Fin 3 → ℕ) (x : V), ↑(pq (jf (vm v)) (n1 + i) (cv (vc v)) m) x = ↑(pq (jp (vm v)) i 0 m) (if 1 = 1 then x - cv (vc v) else x)
  exact ⟨H.ext fun x => this 0 x, LS.ext fun x => by simp [vk, kr, this, LS.tr]⟩
lemma KX_eq {l} (h : l < npr (vm v)) (i) : KX v l i = Kf (vb v i) (vb v (n1 + l)) := (if_pos h).trans (KF_eq (vc v) (f_vertF v hv).2.2.2.2.2.2 ..)
lemma KV_eq {i j} (hi : i < n1 + npr (vm v)) (hj : j < n1 + npr (vm v)) : KV v i j = Kf (vb v i) (vb v j) := by
  unfold KV; split_ifs with a b
  --> a : n1 ≤ j  ⊢ KX v (j - n1) i = (Kf (vb v i)) (vb v j)
  · rw [KX_eq hv (by omega), Nat.add_sub_of_le a]
  --> a : ¬n1 ≤ j;  b : n1 ≤ i  ⊢ KX v (i - n1) j = (Kf (vb v i)) (vb v j)
  · rw [KX_eq hv (by omega), Nat.add_sub_of_le b, Kf_s]
  --> a : ¬n1 ≤ j;  b : ¬n1 ≤ i  ⊢ KB i j = (Kf (vb v i)) (vb v j)
  · rw [KB_eq, (v_lo hv (not_le.1 a)).1, (v_lo hv (not_le.1 b)).1]
omit hv in
lemma KV_z {i j} (a : j < n1) (b : i < n1) (c : i < fn 0) (d : j < fn 0) (e : sy 0 i ≠ sy 0 j) : KV v i j = 0 := by
  rw [KV, if_neg a.not_ge, if_neg b.not_ge, KB_eq, Kf_orth f_par.1 c d e]
lemma cost_eq : cost v = ∑ k ∈ range (vr v 2), ip 1 (vz v k) (vz v k) := by
  unfold cost; extract_lets m x q
  --> m : ℕ;  x q : ℕ → ℕ → ℝ
  --> ⊢ ∑ k ∈ range (vr v 2), ∑ i ∈ range (n1 + npr m), ZE v k i * (∑ j ∈ range (rln i), ZE v k (rlo i + j) * q i (rlo i + j) + ∑ l ∈ range (npr m), ZE v k (n1 + l) * q i (n1 + l)) = …
  have Q i j : ip 1 (vk v i) (vk v j) = q i j := by
    simp only [q, x, m, KK_eq (vc v) (f_vertF v hv).2.2.2.2.2.2, gw1]; split_ifs with a b
    --> a : n1 ≤ j
    --> ⊢ ((ip 1) (vk v i)) (vk v j) = ((ip 1) (kr (jf (vm v)) (cv (vc v)) i)) (kr (jf (vm v)) (cv (vc v)) (n1 + (j - n1)))
    · rw [Nat.add_sub_of_le a]; /-> ⊢ ((ip 1) (vk v i)) (vk v j) = ((ip 1) (kr (jf (vm v)) (cv (vc v)) i)) (kr (jf (vm v)) (cv (vc v)) j) -/ rfl
    --> a : ¬n1 ≤ j;  b : n1 ≤ i
    --> ⊢ ((ip 1) (vk v i)) (vk v j) = ((ip 1) (kr (jf (vm v)) (cv (vc v)) j)) (kr (jf (vm v)) (cv (vc v)) (n1 + (i - n1)))
    · rw [Nat.add_sub_of_le b, ip_s]; /-> ⊢ ((ip 1) (vk v j)) (vk v i) = ((ip 1) (kr (jf (vm v)) (cv (vc v)) j)) (kr (jf (vm v)) (cv (vc v)) i) -/ rfl
    --> a : ¬n1 ≤ j;  b : ¬n1 ≤ i  ⊢ ((ip 1) (vk v i)) (vk v j) = QB i j
    · rw [QB, KK_eq (fun _ => 0) f_KB, gw1, cv0, (v_lo hv (not_le.1 a)).2, (v_lo hv (not_le.1 b)).2]
  scg k hk; rw [vz, bil_sum']; scg i hi
  --> k : ℕ;  hk : k ∈ range (vr v 2);  i : ℕ;  hi : i ∈ range (n1 + npr (vm v))
  --> ⊢ … = ZE v k i * ∑ j ∈ range (n1 + npr (vm v)), ZE v k j * ((ip 1) (vk v i)) (vk v j)
  rw [sum_range_add, rsum i _ fun j a b c d e => by rw [(v_lo hv a).2, (v_lo hv b).2, kr_orth f_par.1 c d e, mul_zero]]; /-> ⊢ … = ZE v k i * (∑ k_1 ∈ range (rln i), ZE v k (rlo i + k_1) * ((ip 1) (vk v i)) (vk v (rlo i + k_1)) + ∑ x ∈ range (npr (vm v)), ZE v k (n1 + x) * ((ip 1) (vk v i)) (vk v (n1 + x))) -/ simp only [Q, m]
lemma Li_lt {e k j} (he : e < 2) (hk : k ∈ range (vr v e)) (hj : j ∈ range (Ln (vm v) e k)) : Li (vm v) e k j < npr (vm v) := by
  obtain ⟨a, b, c, -⟩ := f_vertF v hv
  --> a : vm v < nin + 1;  b : vr v 0 ≤ jr (vm v) 0;  c : vr v 1 ≤ jr (vm v) 1
  exact (f_fam _ a).2.2 e he k ((mem_range.1 hk).trans_le (by interval_cases e <;> assumption)) j (mem_range.1 hj)
lemma vert_psd {f} (h : f ∈ Sp (n1 + npr (vm v)) (vb v)) : (1 + jeps (vm v)) * pot (gw (jV (vm v) 2) (cv (vc v))) f f + kin (gw (jT (vm v)) (cv (vc v))) f f ≤
    jth (vm v) * Kf f f + FQ f f + ∑ k ∈ range (vr v 0), ip 1 (vs v k) (vl f) ^ 2 + ∑ k ∈ range (vr v 1), kin (gw (jO (vm v) 2) (cv (vc v))) (vt v k) f ^ 2 + QZ v f := by
  obtain ⟨-, -, -, f0, f1, f2, -⟩ := f_vertF v hv
  --> f0 : vok v (jV (vm v) 2) 0 0 0 = 1;  f1 : vok v (jT (vm v)) 1 1 0 = 1
  --> f2 : vok v (jO (vm v) 2) 2 1 0 = 1
  obtain ⟨S, hS⟩ : ∃ S : ℕ → (ℕ → H →ₗ[ℝ] ℝ) → LinearMap.BilinForm ℝ H, ∀ n L f g, S n L f g = ∑ k ∈ range n, L k f * L k g :=
    ⟨fun n L => ∑ k ∈ range n, .linMulLin (L k) (L k), by simp⟩
  have Ss n L f g : S n L f g = S n L g f := by simp only [hS, mul_comm]
  have := psd.sp (B := jth (vm v) • Kf + FQ - (1 + jeps (vm v)) • pot (gw (jV (vm v) 2) (cv (vc v))) - kin (gw (jT (vm v)) (cv (vc v))) +
    S (vr v 0) (fun k => ip 1 (vs v k) ∘ₗ vl) + S (vr v 1) (fun k => kin (gw (jO (vm v) 2) (cv (vc v))) (vt v k)) + S (vr v 2) fun k => ip 1 (vz v k) ∘ₗ vl)
    ((f_vertM v hv).low _ (fun i j => ?_) fun i hi j ji => ?_) f h
  --> this : 0 ≤ ((((jth (vm v) • Kf + FQ - (1 + jeps (vm v)) • pot (gw (jV (vm v) 2) (cv (vc v))) - kin (gw (jT (vm v)) (cv (vc v))) + S (vr v 0) fun k => (ip 1) (vs v k) ∘ₗ vl) + S (vr v 1) fun k => (kin (gw (jO (vm v) 2) (cv (vc v)))) (vt v k)) + S (vr v 2) fun k => (ip 1) (vz v k) ∘ₗ vl) f) f
  all_goals simp only [LinearMap.add_apply, LinearMap.sub_apply, LinearMap.smul_apply, smul_eq_mul] at *
  --> this : 0 ≤ jth (vm v) * (Kf f) f + (FQ f) f - (1 + jeps (vm v)) * ((pot (gw (jV (vm v) 2) (cv (vc v)))) f) f - ((kin (gw (jT (vm v)) (cv (vc v)))) f) f + ((S (vr v 0) fun k => (ip 1) (vs v k) ∘ₗ vl) f) f + ((S (vr v 1) …) f) f + ((S (vr v 2) fun k => (ip 1) (vz v k) ∘ₗ vl) f) f
  · simp only [hS, LinearMap.comp_apply, ← sq] at this; rw [QZ]; /-> this : 0 ≤ … + ∑ x ∈ range (vr v 0), ((ip 1) (vs v x)) (vl f) ^ 2 + ∑ x ∈ range (vr v 1), (… (vt v x)) f ^ 2 + ∑ x ∈ range (vr v 2), ((ip 1) (vz v x)) (vl f) ^ 2  ⊢ … ≤ … + ∑ k ∈ range (vr v 2), ((ip 1) (vz v k)) (vl f) ^ 2 -/ linarith only [this]
  --> i j : ℕ  ⊢ (long)
  · simp only [Kf_s (vb v i), FQ_s (vb v i), pot_s _ (vb v i), kin_s _ (vb v i), Ss _ _ (vb v i)]
  --> i : ℕ;  hi : i < n1 + npr (vm v);  j : ℕ;  ji : j ≤ i
  --> ⊢ VM v i j = jth (vm v) * (Kf (vb v i)) (vb v j) + (FQ (vb v i)) (vb v j) - (1 + jeps (vm v)) * (… (vb v i)) (vb v j) - ((kin (gw (jT (vm v)) (cv (vc v)))) (vb v i)) (vb v j) + ((S (vr v 0) fun k => (ip 1) (vs v k) ∘ₗ vl) (vb v i)) (vb v j) + ((S (vr v 1) fun k => … (vt v k)) (vb v i)) (vb v j) + ((S (vr v 2) fun k => (ip 1) (vz v k) ∘ₗ vl) (vb v i)) (vb v j)
  have A i k (hk : k ∈ range (vr v 0)) : WS v i k = ip 1 (vs v k) (vl (vb v i)) := by
    rw [WS, if_pos (mem_range.1 hk), vs, LinearMap.BilinForm.sum_left]; scg j hj; /-> ji : j✝ ≤ i✝;  hj : j ∈ range (Ln (vm v) 0 k)  ⊢ Lw (vm v) 0 k j * KX v (Li (vm v) 0 k j) i = ((ip 1) (Lw (vm v) 0 k j • vk v (n1 + Li (vm v) 0 k j))) (vl (vb v i)) -/ simp [KX_eq hv (Li_lt hv two_pos hk hj), vk_eq, Kf_s (vb v i)]
  have B i k (hk : k ∈ range (vr v 1)) : WT v i k = kin (gw (jO (vm v) 2) (cv (vc v))) (vt v k) (vb v i) := by
    rw [WT, if_pos (mem_range.1 hk), kin_s]; /-> ⊢ ∑ j ∈ range (Ln (vm v) 1 k), Lw (vm v) 1 k j * KIN (jf (vm v)) (jO (vm v) 2) (FV v 2) i (n1 + Li (vm v) 1 k j) = (… (vb v i)) (vt v k) -/ simp [vt, KIN_eq (vc v) f2, vb]
  have C i (hi : i < n1 + npr (vm v)) k (hk : k ∈ range (vr v 2)) : WZ v i k = ip 1 (vz v k) (vl (vb v i)) := by
    trans ∑ j ∈ range (n1 + npr (vm v)), ZE v k j * KV v i j
    --> ⊢ WZ v i k = ∑ j ∈ range (n1 + npr (vm v)), ZE v k j * KV v i j
    · rw [WZ, if_pos ⟨mem_range.1 hk, hi⟩, sum_range_add, rsum i _ fun j a b c d e => by rw [KV_z a b c d e, mul_zero]]
    --> ⊢ ∑ j ∈ range (n1 + npr (vm v)), ZE v k j * KV v i j = ((ip 1) (vz v k)) (vl (vb v i))
    · rw [vz, LinearMap.BilinForm.sum_left]; scg j hj; /-> ji : j✝ ≤ i✝;  hj : j ∈ range (n1 + npr (vm v))  ⊢ ZE v k j * KV v i j = ((ip 1) (ZE v k j • vk v j)) (vl (vb v i)) -/ simp [KV_eq hv hi (mem_range.1 hj), vk_eq, Kf_s (vb v i)]
  have D : KFK v i j = FQ (vb v i) (vb v j) := by
    unfold KFK; split_ifs with c
    --> c : i < n1  ⊢ KFK1 i j = (FQ (vb v i)) (vb v j)
    · rw [KFK1, KFK0_eq, (v_lo hv c).1, (v_lo hv (ji.trans_lt c)).1]
    --> c : ¬i < n1
    --> ⊢ ∑ k ∈ range (rln j), KV v j (rlo j + k) * FK v (i - n1) (rlo j + k) = (FQ (vb v i)) (vb v j)
    rw [← rsum j (fun a => KV v j a * FK v (i - n1) a) fun j a b c d e => by rw [KV_z a b c d e, zero_mul], FQ_eq]; scg a ha; rw [mem_range] at ha
    --> a : ℕ;  ha : a < n1
    --> ⊢ KV v j a * FK v (i - n1) a = (Kf (vb v j)) (bb a) * ∑ b ∈ range n1, FF a b * (Kf (bb b)) (vb v i)
    rw [KV_eq hv (by omega) (by omega), (v_lo hv ha).1, FK, if_pos (by omega), ← rsum a (fun b => FF a b * KX v (i - n1) b) fun j _ _ _ _ e => by simp [FF, e]]
    --> ⊢ (Kf (vb v j)) (bb a) * ∑ j ∈ range n1, FF a j * KX v (i - n1) j = …
    congr 1; scg b hb; /-> b : ℕ;  hb : b ∈ range n1  ⊢ FF a b * KX v (i - n1) b = FF a b * (Kf (bb b)) (vb v i) -/ rw [KX_eq hv (by omega), (v_lo hv (mem_range.1 hb)).1, Nat.add_sub_of_le (not_lt.1 c)]
  simp +contextual only [VM, hS, A, B, C i hi, C j (ji.trans_lt hi), D, KV_eq hv hi (ji.trans_lt hi), POT_eq (vc v) f0, KIN_eq (vc v) f1, LinearMap.comp_apply, vb]
lemma v_sp : Sp n1 bb ≤ Sp (n1 + npr (vm v)) (vb v) := Sp.le fun i h => (v_lo hv h).1 ▸ Sp.mem _ (by omega)
omit hv in
lemma FQ_inv : Invar fun f => FQ f f := fun φ e o => by
  --> ⊢ (fun f => (FQ f) f) (φ + e) = (fun f => (FQ f) f) φ
  simp only [FQ_eq, Kf_s _ (bb _)]; simp +contextual only [map_add, fun a ha => o _ (Sp.mem bb ((mem_range (m := a)).1 ha)), add_zero]
omit hv in
lemma QZ_add (φ) {e} (o : ∀ i ∈ range (n1 + npr (vm v)), Kf (vb v i) e = 0) : QZ v (φ + e) = QZ v φ := by
  simp +contextual only [QZ, vz, LinearMap.BilinForm.sum_left, LinearMap.BilinForm.smul_left, vk_eq, map_add (Kf _), o, add_zero]
lemma QZ_inv (h : npr (vm v) = 0) : Invar (QZ v) := fun φ e o => QZ_add φ fun i hi => by
  --> ⊢ (Kf (vb v i)) e = 0
  rw [h, mem_range] at hi; /-> hi : i < n1 + 0 -/ rw [(v_lo hv hi).1, o _ (Sp.mem _ hi)]
theorem vert_ok (hm : vm v < nin) {f} (ad : Adm (vm v) f) :
    pot (gw (jV (vm v) 2) (cv (vc v))) f f + kin (gw (jO (vm v) 2) (cv (vc v))) f f ≤ jth (vm v) * Kf f f + FQ f f + QZ v f := by
  obtain ⟨-, r0, r1, -⟩ := f_vertF v hv
  --> r0 : vr v 0 ≤ jr (vm v) 0;  r1 : vr v 1 ≤ jr (vm v) 1
  by_cases c : jb (vm v) = 0
  --> c : jb (vm v) = 0
  · obtain ⟨-, a, b, d, e, -⟩ := (f_far _ hm).resolve_left (· c)
    --> a : jr (vm v) 0 = 0;  b : jr (vm v) 1 = 0;  d : jeps (vm v) = 0;  e : jT (vm v) = jO (vm v) 2
    simpa [d, e, show vr v 0 = 0 by omega, show vr v 1 = 0 by omega] using vert_psd hv (v_sp hv (ad c))
  --> c : ¬jb (vm v) = 0
  obtain ⟨-, b0, b1, b2, b3, b4, e0, t0, i1, i2, ri, j0, j1, j2, j3, j4, f0, f1, p0, p1⟩ := (f_near _ hm).resolve_left c
  --> b0 : jb (vm v) < nbox;  b1 : bf (jb (vm v)) = jp (vm v);  b2 : bna (jb (vm v)) = 1
  --> b3 : bu (jb (vm v)) 0 = jV (vm v) 2;  b4 : ∀ d < 3, bc (jb (vm v)) 0 d = 0;  e0 : 0 < jeps (vm v)
  --> t0 : 0 < jet (vm v)
  --> i1 : (1 + 1 / jeps (vm v)) * (bl1 (jb (vm v)) + bl2 (jb (vm v))) + gs (jO (vm v) 2) 0 + jet (vm v) ≤ jth (vm v)
  --> i2 : (1 + 1 / jeps (vm v)) * (bu0 (jb (vm v)) + bl2 (jb (vm v)) * kap) + jet (vm v) * kap ≤ jth (vm v) * kap
  --> ri : rinv 0 (jV (vm v) 2) (js (vm v)) (NR 9) = 1;  j0 : gl (jT (vm v)) = 2
  --> j1 : gc (jT (vm v)) 0 = gc (jO (vm v) 2) 0;  j2 : gt (jT (vm v)) 0 = gt (jO (vm v) 2) 0
  --> j3 : gc (jO (vm v) 2) 0 ^ 2 / jet (vm v) ≤ gc (jT (vm v)) 1
  --> j4 : gt (jT (vm v)) 1 = 2 * gt (jO (vm v) 2) 0
  --> f0 : foks (jp (vm v)) (js (vm v)) (jF (vm v) 0) 0 1 0 0 0 = 1
  --> f1 : foks (jp (vm v)) 1 (jF (vm v) 1) 1 0 0 0 0 = 1
  --> p0 : psd (jr (vm v) 0) fun k l => (if k = l then jeps (vm v) else 0) - ∑ i ∈ range (Ln (vm v) 0 k), Lw (vm v) 0 k i * ∑ j ∈ range (Ln (vm v) 0 l), Lw (vm v) 0 l j * KK (jp (vm v)) (js (vm v)) (jF (vm v) 0) (Li (vm v) 0 k i) (Li (vm v) 0 l j)
  --> p1 : psd (jr (vm v) 1) fun k l => (if k = l then 1 / jet (vm v) else 0) - ∑ i ∈ range (Ln (vm v) 1 k), Lw (vm v) 1 k i * ∑ j ∈ range (Ln (vm v) 1 l), Lw (vm v) 1 l j * KF (jp (vm v)) (jF (vm v) 1) (Li (vm v) 1 k i) (Li (vm v) 1 l j)
  obtain ⟨-, -, sp, l1, -⟩ := f_inst _ hm
  --> sp : spl (jO (vm v) 0) (jO (vm v) 1) (jO (vm v) 2) (↑(jk (vm v)) * HH) = 1;  l1 : gl (jO (vm v) 1) = 1
  obtain ⟨φ, hφ, e, rfl, o⟩ := projex Kf Kf_s Kf_nn (vb v) (n1 + npr (vm v)) f
  --> φ : H;  hφ : φ ∈ Sp (n1 + npr (vm v)) (vb v);  e : H
  --> o : ∀ z ∈ Sp (n1 + npr (vm v)) (vb v), (Kf z) e = 0;  ad : Adm (vm v) (φ + e)
  --> ⊢ (… (φ + e)) (φ + e) + (… (φ + e)) (φ + e) ≤ jth (vm v) * (Kf (φ + e)) (φ + e) + (FQ (φ + e)) (φ + e) + QZ v (φ + e)
  have O {l} (h : l < npr (vm v)) := o _ (Sp.mem _ (Nat.add_lt_add_left h n1))
  --> O : ∀ {l : ℕ}, l < npr (vm v) → (Kf (vb v (n1 + l))) e = 0
  have P := vert_psd hv hφ
  --> P : (1 + jeps (vm v)) * ((pot (gw (jV (vm v) 2) (cv (vc v)))) φ) φ + ((kin (gw (jT (vm v)) (cv (vc v)))) φ) φ ≤ jth (vm v) * (Kf φ) φ + (FQ φ) φ + ∑ k ∈ range (vr v 0), ((ip 1) (vs v k)) (vl φ) ^ 2 + ∑ k ∈ range (vr v 1), ((kin (gw (jO (vm v) 2) (cv (vc v)))) (vt v k)) φ ^ 2 + QZ v φ
  rw [Kf_add (o _ hφ), show FQ (φ + e) (φ + e) = FQ φ φ from FQ_inv φ e fun z h => o z (v_sp hv h), QZ_add φ fun i h => o _ (Sp.mem _ (mem_range.1 h))]
  --> ⊢ … ≤ jth (vm v) * ((Kf φ) φ + (Kf e) e) + (FQ φ) φ + QZ v φ
  replace p0 := ((p0.le r0).cg (N := fun k l => (if k = l then jeps (vm v) else 0) - ip (gw (js (vm v)) (cv (vc v))) (vs v k) (vs v l)) fun k hk l hl => by
    --> k : ℕ;  hk : k < vr v 0;  l : ℕ;  hl : l < vr v 0
    --> ⊢ (if k = l then jeps (vm v) else 0) - ∑ i ∈ range (Ln (vm v) 0 k), Lw (vm v) 0 k i * ∑ j ∈ range (Ln (vm v) 0 l), Lw (vm v) 0 l j * KK (jp (vm v)) (js (vm v)) (jF (vm v) 0) (Li (vm v) 0 k i) (Li (vm v) 0 l j) = (if k = l then jeps (vm v) else 0) - ((ip (gw (js (vm v)) (cv (vc v)))) (vs v k)) (vs v l)
    rw [vs, vs, bil_sum']; congr 1; scg i hi; congr 1; scg j hj
    --> i : ℕ;  hi : i ∈ range (Ln (vm v) 0 k);  j : ℕ;  hj : j ∈ range (Ln (vm v) 0 l)
    --> ⊢ … = Lw (vm v) 0 l j * ((ip (gw (js (vm v)) (cv (vc v)))) (vk v (n1 + Li (vm v) 0 k i))) (vk v (n1 + Li (vm v) 0 l j))
    rw [(v_hi hv (Li_lt hv two_pos (mem_range.2 hk) hi)).2, (v_hi hv (Li_lt hv two_pos (mem_range.2 hl) hj)).2, ip_tr, KK_eq (fun _ => 0) f0, cv0]).dg fun k => 1 / jeps (vm v) * ip 1 (vs v k) (vl φ)
  --> p0 : ∑ i ∈ range (vr v 0), ∑ j ∈ range (vr v 0), 1 / jeps (vm v) * ((ip 1) (vs v i)) (vl φ) * ((ip (gw (js (vm v)) (cv (vc v)))) (vs v i)) (vs v j) * (1 / jeps (vm v) * ((ip 1) (vs v j)) (vl φ)) ≤ ∑ i ∈ range (vr v 0), jeps (vm v) * (1 / jeps (vm v) * ((ip 1) (vs v i)) (vl φ)) ^ 2
  replace p1 := ((p1.le r1).cg (N := fun k l => (if k = l then 1 / jet (vm v) else 0) - Kf (vt v k) (vt v l)) fun k hk l hl => by
    --> k : ℕ;  hk : k < vr v 1;  l : ℕ;  hl : l < vr v 1
    --> ⊢ (if k = l then 1 / jet (vm v) else 0) - ∑ i ∈ range (Ln (vm v) 1 k), Lw (vm v) 1 k i * ∑ j ∈ range (Ln (vm v) 1 l), Lw (vm v) 1 l j * KF (jp (vm v)) (jF (vm v) 1) (Li (vm v) 1 k i) (Li (vm v) 1 l j) = (if k = l then 1 / jet (vm v) else 0) - (Kf (vt v k)) (vt v l)
    rw [vt, vt, bil_sum']; congr 1; scg i hi; congr 1; scg j hj
    --> i : ℕ;  hi : i ∈ range (Ln (vm v) 1 k);  j : ℕ;  hj : j ∈ range (Ln (vm v) 1 l)
    --> ⊢ … = Lw (vm v) 1 l j * (Kf (vb v (n1 + Li (vm v) 1 k i))) (vb v (n1 + Li (vm v) 1 l j))
    rw [(v_hi hv (Li_lt hv one_lt_two (mem_range.2 hk) hi)).1, (v_hi hv (Li_lt hv one_lt_two (mem_range.2 hl) hj)).1, Kf_tr, KF_eq0 f1]).dg fun k => kin (gw (jO (vm v) 2) (cv (vc v))) (vt v k) φ
  --> p1 : ∑ i ∈ range (vr v 1), ∑ j ∈ range (vr v 1), ((kin (gw (jO (vm v) 2) (cv (vc v)))) (vt v i)) φ * (Kf (vt v i)) (vt v j) * ((kin (gw (jO (vm v) 2) (cv (vc v)))) (vt v j)) φ ≤ ∑ i ∈ range (vr v 1), 1 / jet (vm v) * ((kin (gw (jO (vm v) 2) (cv (vc v)))) (vt v i)) φ ^ 2
  rw [← bil_sum] at p0 p1
  --> p0 : ((ip (gw (js (vm v)) (cv (vc v)))) (∑ i ∈ range (vr v 0), … • vs v i)) (∑ j ∈ range (vr v 0), (1 / jeps (vm v) * ((ip 1) (vs v j)) (vl φ)) • vs v j) ≤ ∑ i ∈ range (vr v 0), jeps (vm v) * (1 / jeps (vm v) * ((ip 1) (vs v i)) (vl φ)) ^ 2
  --> p1 : (Kf (∑ i ∈ range (vr v 1), … • vt v i)) (∑ j ∈ range (vr v 1), … • vt v j) ≤ …
  generalize hχ : ∑ k ∈ range (vr v 0), (1 / jeps (vm v) * ip 1 (vs v k) (vl φ)) • vs v k = χ at p0
  --> χ : LS;  hχ : ∑ k ∈ range (vr v 0), (1 / jeps (vm v) * ((ip 1) (vs v k)) (vl φ)) • vs v k = χ
  --> p0 : ((ip (gw (js (vm v)) (cv (vc v)))) χ) χ ≤ …
  generalize hξ : ∑ k ∈ range (vr v 1), kin (gw (jO (vm v) 2) (cv (vc v))) (vt v k) φ • vt v k = ξ at p1
  --> ξ : H;  hξ : ∑ k ∈ range (vr v 1), ((kin (gw (jO (vm v) 2) (cv (vc v)))) (vt v k)) φ • vt v k = ξ
  --> p1 : (Kf ξ) ξ ≤ ∑ i ∈ range (vr v 1), 1 / jet (vm v) * ((kin (gw (jO (vm v) 2) (cv (vc v)))) (vt v i)) φ ^ 2
  have h1 := strick (rinv_ok ri) e0 (mul_one_div_cancel e0.ne') (cv (vc v)) φ e χ (by
    --> ⊢ ((ip 1) χ) (vl e) = 0
    rw [← hχ, LinearMap.BilinForm.sum_left]; refine sum_eq_zero fun k hk => ?_
    --> k : ℕ;  hk : k ∈ range (vr v 0)
    --> ⊢ ((ip 1) ((1 / jeps (vm v) * ((ip 1) (vs v k)) (vl φ)) • vs v k)) (vl e) = 0
    simp +contextual only [vs, LinearMap.BilinForm.sum_left, LinearMap.BilinForm.smul_left, vk_eq, fun j hj => O (Li_lt (j := j) hv two_pos hk hj), mul_zero, sum_const_zero])
  --> h1 : ((pot (gw (jV (vm v) 2) (cv (vc v)))) (φ + e)) (φ + e) ≤ (1 + jeps (vm v)) * ((pot (gw (jV (vm v) 2) (cv (vc v)))) φ) φ + (1 + 1 / jeps (vm v)) * ((pot (gw (jV (vm v) 2) (cv (vc v)))) e) e - jeps (vm v) * (2 * ((ip 1) χ) (vl φ) - ((ip (gw (js (vm v)) (cv (vc v)))) χ) χ)
  have h2 : ∑ k ∈ range (vr v 0), ip 1 (vs v k) (vl φ) ^ 2 ≤ jeps (vm v) * (2 * ip 1 χ (vl φ) - ip (gw (js (vm v)) (cv (vc v))) χ χ) := by
    refine le_of_eq_of_le ?_ (mul_le_mul_of_nonneg_left (sub_le_sub_left p0 _) e0.le)
    --> ⊢ … = jeps (vm v) * (2 * ((ip 1) χ) (vl φ) - ∑ i ∈ range (vr v 0), jeps (vm v) * (1 / jeps (vm v) * ((ip 1) (vs v i)) (vl φ)) ^ 2)
    simp only [← hχ, LinearMap.BilinForm.sum_left, LinearMap.BilinForm.smul_left, mul_sum, ← sum_sub_distrib]; scg k hk; field_simp; /-> k : ℕ;  hk : k ∈ range (vr v 0)  ⊢ ((ip 1) (vs v k)) (vl φ) ^ 2 = ((ip 1) (vs v k)) (vl φ) ^ 2 * (2 - 1) -/ ring
  have h3 : pot (gw (jV (vm v) 2) (cv (vc v))) e e ≤ bu0 (jb (vm v)) * pot 1 e e + bl1 (jb (vm v)) * kin 1 e e + bl2 (jb (vm v)) * Kf e e := by
    obtain ⟨e, rfl⟩ : ∃ g : H, e = g.tr (cv (vc v)) := ⟨e.tr (-cv (vc v)), H.ext fun x => by simp [H.tr, LS.tr]⟩
    --> ⊢ (… (H.tr (cv (vc v)) e)) (H.tr (cv (vc v)) e) ≤ bu0 (jb (vm v)) * ((pot 1) (H.tr (cv (vc v)) e)) (H.tr (cv (vc v)) e) + bl1 (jb (vm v)) * ((kin 1) (H.tr (cv (vc v)) e)) (H.tr (cv (vc v)) e) + bl2 (jb (vm v)) * (Kf (H.tr (cv (vc v)) e)) (H.tr (cv (vc v)) e)
    rw [pot_tr, pot_tr1, kin_tr1, Kf_tr]
    --> ⊢ ((pot (gw (jV (vm v) 2) 0)) e) e ≤ bu0 (jb (vm v)) * ((pot 1) e) e + bl1 (jb (vm v)) * ((kin 1) e) e + bl2 (jb (vm v)) * (Kf e) e
    refine box_ok b0 e (by rw [b1]; intro i hi; rw [← O hi, (v_hi hv hi).1, Kf_tr]) (potI ..) fun s x => le_of_eq ?_
    --> s : ℕ;  x : V
    --> ⊢ (gw (jV (vm v) 2) 0) x = ∑ a ∈ range (bna (jb (vm v))), gs (bu (jb (vm v)) a) (sq3 (mir s x - cv (bc (jb (vm v)) a)))
    rw [b2, sum_range_one, b3, gw_a]; congr 1; scg d hd; /-> d : Fin 3;  hd : d ∈ univ  ⊢ (x - 0) d ^ 2 = (mir s x - cv (bc (jb (vm v)) 0)) d ^ 2 -/ simp [mir, cv, b4 d d.2, SC, mul_pow, sq (sg _), sg_sq]
  have h4 := kin_le (w := gw (jO (vm v) 2) (cv (vc v))) (u := 1) (gs (jO (vm v) 2) 0) (fun x => by simpa using (spl_gp sp).2.2.anti (sq3_nn _)) e
  --> h4 : ((kin (gw (jO (vm v) 2) (cv (vc v)))) e) e ≤ gs (jO (vm v) 2) 0 * ((kin 1) e) e
  have h5 g := ((kinI (gw (jO (vm v) 2) (cv (vc v))) φ φ).add ((kinI (gw (jO (vm v) 2) (cv (vc v))) g φ).mul 2)).le ((kinI (gw (jT (vm v)) (cv (vc v))) φ φ).add ((kinI 1 g g).mul (jet (vm v)))) fun x => by
    --> g : H;  x : V
    --> ⊢ (gw (jO (vm v) 2) (cv (vc v))) x * ((∑ d, ↑((dr d) φ) x * ↑((dr d) φ) x) / 2) + 2 * ((gw (jO (vm v) 2) (cv (vc v))) x * ((∑ d, ↑((dr d) g) x * ↑((dr d) φ) x) / 2)) ≤ (gw (jT (vm v)) (cv (vc v))) x * ((∑ d, ↑((dr d) φ) x * ↑((dr d) φ) x) / 2) + jet (vm v) * (1 x * ((∑ d, ↑((dr d) g) x * ↑((dr d) g) x) / 2))
    have W s : gs (jO (vm v) 2) s + gs (jO (vm v) 2) s ^ 2 / jet (vm v) ≤ gs (jT (vm v)) s := by
      simp only [gs, j0, (ite10.1 sp).2.1, l1, sum_range_succ, sum_range_zero, j1, j2, j4, two_mul, neg_add, add_mul, exp_add]
      --> ⊢ 0 + gc (jO (vm v) 2) 0 * rexp (-gt (jO (vm v) 2) 0 * s) + (0 + gc (jO (vm v) 2) 0 * rexp (-gt (jO (vm v) 2) 0 * s)) ^ 2 / jet (vm v) ≤ 0 + gc (jO (vm v) 2) 0 * rexp (-gt (jO (vm v) 2) 0 * s) + gc (jT (vm v)) 1 * (rexp (-gt (jO (vm v) 2) 0 * s) * rexp (-gt (jO (vm v) 2) 0 * s))
      linear_combination exp (-gt (jO (vm v) 2) 0 * s) ^ 2 * j3
    have A (w a b : ℝ) : 2 * w * a * b ≤ w ^ 2 / jet (vm v) * a ^ 2 + jet (vm v) * b ^ 2 := by field_simp; /-> ⊢ 2 * w * a * b * jet (vm v) ≤ w ^ 2 * a ^ 2 + b ^ 2 * jet (vm v) ^ 2 -/ linear_combination sq_nonneg (w * a - jet (vm v) * b)
    have B d := add_le_add (A (gs (jO (vm v) 2) (sq3 (x - cv (vc v)))) (dr d φ x) (dr d g x)) (mul_le_mul_of_nonneg_left (W (sq3 (x - cv (vc v)))) (sq_nonneg (dr d φ x)))
    --> B : ∀ (d : Fin 3), 2 * gs (jO (vm v) 2) (sq3 (x - cv (vc v))) * ↑((dr d) φ) x * ↑((dr d) g) x + ↑((dr d) φ) x ^ 2 * (gs (jO (vm v) 2) (sq3 (x - cv (vc v))) + gs (jO (vm v) 2) (sq3 (x - cv (vc v))) ^ 2 / jet (vm v)) ≤ gs (jO (vm v) 2) (sq3 (x - cv (vc v))) ^ 2 / jet (vm v) * ↑((dr d) φ) x ^ 2 + jet (vm v) * ↑((dr d) g) x ^ 2 + ↑((dr d) φ) x ^ 2 * gs (jT (vm v)) (sq3 (x - cv (vc v)))
    simp only [gw_a, Fin.sum_univ_three, BoundedContinuousFunction.coe_one, Pi.one_apply]; linear_combination (B 0 + B 1 + B 2) / 2
  --> h5 : ∀ (g : H), ((kin (gw (jO (vm v) 2) (cv (vc v)))) φ) φ + 2 * ((kin (gw (jO (vm v) 2) (cv (vc v)))) g) φ ≤ ((kin (gw (jT (vm v)) (cv (vc v)))) φ) φ + jet (vm v) * ((kin 1) g) g
  have h6 : kin 1 (ξ + e) (ξ + e) ≤ Kf ξ ξ + Kf e e := by
    rw [← Kf_add (o _ (hξ ▸ sum_mem fun k hk => Submodule.smul_mem _ _ (sum_mem fun j hj => Submodule.smul_mem _ _ (Sp.mem _ (Nat.add_lt_add_left (Li_lt hv one_lt_two hk hj) _)))))]
    --> ⊢ ((kin 1) (ξ + e)) (ξ + e) ≤ (Kf (ξ + e)) (ξ + e)
    exact le_add_of_nonneg_right (mul_nonneg kap0.le (pot_nn _))
  have h7 : kin (gw (jO (vm v) 2) (cv (vc v))) (ξ + e) φ = ∑ k ∈ range (vr v 1), kin (gw (jO (vm v) 2) (cv (vc v))) (vt v k) φ ^ 2 + kin (gw (jO (vm v) 2) (cv (vc v))) e φ := by simp [← hξ, sq]
  have h8 w : kin w (φ + e) (φ + e) = kin w φ φ + 2 * kin w e φ + kin w e e := by simp [kin_s w φ e]; /-> ⊢ ((kin w) φ) φ + ((kin w) e) φ + (((kin w) e) φ + ((kin w) e) e) = … -/ ring
  rw [← mul_sum, one_div_mul_eq_div, le_div_iff₀ t0] at p1
  --> p1 : (Kf ξ) ξ * jet (vm v) ≤ ∑ i ∈ range (vr v 1), ((kin (gw (jO (vm v) 2) (cv (vc v)))) (vt v i)) φ ^ 2
  rw [h8]; rw [Kf_eq e e] at h3 h6 ⊢
  --> h3 : … ≤ … + bl2 (jb (vm v)) * (((kin 1) e) e + kap * ((pot 1) e) e)
  --> h6 : ((kin 1) (ξ + e)) (ξ + e) ≤ (Kf ξ) ξ + (((kin 1) e) e + kap * ((pot 1) e) e)
  --> ⊢ … + ((… φ) φ + 2 * ((kin (gw (jO (vm v) 2) (cv (vc v)))) e) φ + ((kin (gw (jO (vm v) 2) (cv (vc v)))) e) e) ≤ jth (vm v) * ((Kf φ) φ + (((kin 1) e) e + kap * ((pot 1) e) e)) + (FQ φ) φ + QZ v φ
  linear_combination P + h1 + h2 + (1 + 1 / jeps (vm v)) * h3 + h4 + h5 (ξ + e) + jet (vm v) * h6 - 2 * h7 + p1 +
    mul_le_mul_of_nonneg_right i1 (kin_nn e) + mul_le_mul_of_nonneg_right i2 (pot_nn e)
end
lemma ins_of {m p Q} (hm : m < nin) (inv : jb m = 0 → Invar Q)
    (h : ∀ f, Adm m f → pot (gw (jV m 1) p) f f - pot (gw (jV m 0) p) f f + kin (gw (jO m 1) p) f f ≤ theta * Kf f f + FQ f f + Q f) : Ins m p Q := fun f => by
  --> ⊢ Cq p f - ((pot (gw (jW1 m) p)) f) f ≤ theta * (Kf f) f + (FQ f) f + Q f
  obtain ⟨-, -, -, l1, ha, -⟩ := f_inst m hm
  --> l1 : gl (jO m 1) = 1
  --> ha : hardy (jh m 0) (jh m 0) (jW1 m) (jV m 1) (jV m 0) (jh m 1) (jh m 2) (gt (jO m 1) 0) (gc (jO m 1) 0) (NR 7) = 1
  have K f (a : Adm m f) : jh m 0 * (Cq p f - pot (gw (jW1 m) p) f f) ≤ theta * Kf f f + FQ f f + Q f := by
    have := ((hardy_ok ha).one p f).2 (((((potI (gw (jW1 m) p) f f).mul (jh m 0)).add (potI (gw (jV m 1) p) f f)).sub (potI (gw (jV m 0) p) f f)).add (kinI (gw (jO m 1) p) f f))
      fun x => by simp only [gw_a]; rw [gs.eq_1 (jO m 1), l1, sum_range_one]; /-> x : V  ⊢ (long) -/ ring
    --> this : jh m 0 * Cq p f ≤ jh m 0 * ((pot (gw (jW1 m) p)) f) f + ((pot (gw (jV m 1) p)) f) f - ((pot (gw (jV m 0) p)) f) f + ((kin (gw (jO m 1) p)) f) f
    linarith only [this, h f a]
  by_cases c : jb m = 0
  swap; /-> c : ¬jb m = 0 -/ simpa only [((f_near m hm).resolve_left c).1, one_mul] using K f fun h => (c h).elim
  --> c : jb m = 0
  obtain ⟨-, -, -, -, -, z1, rc, hb⟩ := (f_far _ hm).resolve_left (· c)
  --> z1 : 1 < jh m 0;  rc : rcou 1 0 (jW1 m) 0 0 (NR 8) = 1
  --> hb : hardy 1 (theta * (1 - 1 / jh m 0) * kap) 1 (jW1 m) 0 (jh m 3) (jh m 4) 0 (theta * (1 - 1 / jh m 0)) (NR 8) = 1
  obtain ⟨φ, hφ, e, rfl, o⟩ := projex Kf Kf_s Kf_nn bb n1 f
  --> φ : H;  hφ : φ ∈ Sp n1 bb;  e : H;  o : ∀ z ∈ Sp n1 bb, (Kf z) e = 0
  --> ⊢ Cq p (φ + e) - ((pot (gw (jW1 m) p)) (φ + e)) (φ + e) ≤ theta * (Kf (φ + e)) (φ + e) + (FQ (φ + e)) (φ + e) + Q (φ + e)
  rw [Kf_add (o _ hφ), show FQ (φ + e) (φ + e) = FQ φ φ from FQ_inv φ e o, inv c φ e o]
  --> ⊢ Cq p (φ + e) - ((pot (gw (jW1 m) p)) (φ + e)) (φ + e) ≤ theta * ((Kf φ) φ + (Kf e) e) + (FQ φ) φ + Q φ
  generalize jh m 0 = z at *
  --> z : ℝ
  --> ha : hardy z z (jW1 m) (jV m 1) (jV m 0) (jh m 1) (jh m 2) (gt (jO m 1) 0) (gc (jO m 1) 0) (NR 7) = 1
  --> K : ∀ (f : H), Adm m f → z * (Cq p f - ((pot (gw (jW1 m) p)) f) f) ≤ theta * (Kf f) f + (FQ f) f + Q f
  --> z1 : 1 < z
  --> hb : hardy 1 (theta * (1 - 1 / z) * kap) 1 (jW1 m) 0 (jh m 3) (jh m 4) 0 (theta * (1 - 1 / z)) (NR 8) = 1
  have h1 := ((hardy_ok hb).one p e).2 ((((kinI 1 e e).add ((potI 1 e e).mul kap)).mul (theta * (1 - 1 / z))).add (potI (gw (jW1 m) p) e e)) fun x => by simp; /-> x : V  ⊢ theta * (1 - z⁻¹) * ((∑ d, ↑((dr d) e) x * ↑((dr d) e) x) / 2 + kap * (↑(vl e) x * ↑(vl e) x)) + gs (jW1 m) (sq3 (x - p)) * (↑(vl e) x * ↑(vl e) x) = (theta * (1 - z⁻¹) * kap + gs (jW1 m) (sq3 (x - p))) * (↑(vl e) x * ↑(vl e) x) + theta * (1 - z⁻¹) * ((∑ d, ↑((dr d) e) x * ↑((dr d) e) x) / 2) -/ ring
  --> h1 : 1 * Cq p e ≤ theta * (1 - 1 / z) * (((kin 1) e) e + kap * ((pot 1) e) e) + ((pot (gw (jW1 m) p)) e) e
  have I f := (CqI p f).sub (potI (gw (jW1 m) p) f f)
  --> I : ∀ (f : H), HasI volume (fun x => 1 / √(sq3 (x - p)) * ↑(vl f) x ^ 2 - (gw (jW1 m) p) x * (↑(vl f) x * ↑(vl f) x)) (Cq p f - ((pot (gw (jW1 m) p)) f) f)
  have h2 := ((I (φ + e)).mul (z - 1)).lea (((I φ).mul (z * (z - 1))).add ((I e).mul z)) (by
    --> ⊢ ∀ᵐ (x : V), (z - 1) * (1 / √(sq3 (x - p)) * ↑(vl (φ + e)) x ^ 2 - (gw (jW1 m) p) x * (↑(vl (φ + e)) x * ↑(vl (φ + e)) x)) ≤ z * (z - 1) * (1 / √(sq3 (x - p)) * ↑(vl φ) x ^ 2 - (gw (jW1 m) p) x * (↑(vl φ) x * ↑(vl φ) x)) + z * (1 / √(sq3 (x - p)) * ↑(vl e) x ^ 2 - (gw (jW1 m) p) x * (↑(vl e) x * ↑(vl e) x))
    filter_upwards [Measure.ae_ne _ p] with x hx
    --> x : V;  hx : x ≠ p
    have := rcou_ok rc (sq3_pos hx) (sqrt_nonneg _)
    --> this : gs (jW1 m) (sq3 (x - p)) + gs 0 (sq3 (x - p)) - 0 ≤ 1 / √(sq3 (x - p))
    simp only [gs0, gw_a, map_add, LS.add_a] at this ⊢; /-> this : gs (jW1 m) (sq3 (x - p)) + 0 - 0 ≤ 1 / √(sq3 (x - p))  ⊢ (z - 1) * (1 / √(sq3 (x - p)) * (↑(vl φ) x + ↑(vl e) x) ^ 2 - gs (jW1 m) (sq3 (x - p)) * ((↑(vl φ) x + ↑(vl e) x) * (↑(vl φ) x + ↑(vl e) x))) ≤ z * (z - 1) * (1 / √(sq3 (x - p)) * ↑(vl φ) x ^ 2 - gs (jW1 m) (sq3 (x - p)) * (↑(vl φ) x * ↑(vl φ) x)) + z * (1 / √(sq3 (x - p)) * ↑(vl e) x ^ 2 - gs (jW1 m) (sq3 (x - p)) * (↑(vl e) x * ↑(vl e) x)) -/ linear_combination ((z - 1) * vl φ x - vl e x) ^ 2 * this)
  --> h2 : (z - 1) * (Cq p (φ + e) - ((pot (gw (jW1 m) p)) (φ + e)) (φ + e)) ≤ z * (z - 1) * (Cq p φ - ((pot (gw (jW1 m) p)) φ) φ) + z * (Cq p e - ((pot (gw (jW1 m) p)) e) e)
  have z0 := sub_pos.2 z1; rw [← Kf_eq] at h1
  --> h1 : 1 * Cq p e ≤ theta * (1 - 1 / z) * (Kf e) e + ((pot (gw (jW1 m) p)) e) e;  z0 : 0 < z - 1
  exact le_of_mul_le_mul_left (by linear_combination h2 + z * h1 + mul_le_mul_of_nonneg_left (K φ fun _ => hφ) z0.le - theta * Kf e e * mul_one_div_cancel (one_pos.trans z1).ne') z0
lemma ins_ext {p} (h : PEx ^ 2 ≤ sq3 p) : Ins mE p (QZ vE) ∧ ∀ x, PEx - √(sq3 x) ≤ √(sq3 (x - p)) := by
  obtain ⟨hm, b0, hv, n0, r0, r1, e0, th, c0, P3, e1, e2, -⟩ := f_ext
  --> hm : mE < nin;  b0 : jb mE = 0;  hv : vE < nv;  n0 : npr (vm vE) = 0;  r0 : vr vE 0 = 0
  --> r1 : vr vE 1 = 0;  e0 : jeps (vm vE) = 0;  th : jth (vm vE) ≤ theta;  c0 : ∀ d < 3, vc vE d = 0
  --> P3 : 3 < PEx;  e1 : env (jV mE 1) (jV (vm vE) 2) = 1;  e2 : env (jO mE 1) (jT (vm vE)) = 1
  obtain ⟨-, s1, s2, -⟩ := f_inst _ hm
  --> s1 : spl (jV mE 0) (jV mE 1) (jV mE 2) (↑(jk mE) * HH) = 1
  --> s2 : spl (jO mE 0) (jO mE 1) (jO mE 2) (↑(jk mE) * HH) = 1
  have P0 : 0 < PEx := by linarith
  have T x : PEx - √(sq3 x) ≤ √(sq3 (x - p)) := by
    have N x : √(sq3 x) = ‖(WithLp.toLp 2 x : Space)‖ := by simp [EuclideanSpace.norm_eq, sq3]
    refine (sub_le_sub_right (le_sqrt_of_sq_le h) _).trans ?_
    --> ⊢ √(sq3 p) - √(sq3 x) ≤ √(sq3 (x - p))
    rw [sq3_comm]; simp only [N]; /-> ⊢ ‖WithLp.toLp 2 p‖ - ‖WithLp.toLp 2 x‖ ≤ ‖WithLp.toLp 2 (p - x)‖ -/ exact norm_sub_norm_le _ _
  have E {i j} (k : env i j = 1) (g : GP i) x : gw i p x ≤ 1 * gw j 0 x := by
    obtain ⟨l, l4, a, b⟩ := grid (n := 40) (by simp) (s := min (√(sq3 x) / PEx) 1) (by positivity) (min_le_right _ _)
    --> l : ℕ;  l4 : l < 40;  a : ↑l / ↑40 ≤ min (√(sq3 x) / PEx) 1
    --> b : min (√(sq3 x) / PEx) 1 ≤ ↑(l + 1) / ↑40
    have := rle_ok (ite10.1 k l l4) (sq3_nn x) ((le_div_iff₀' P0).1 (by simpa using a.trans (min_le_left _ _)))
    --> this : gs 0 (sq3 x) ≤ -gs i ((PEx - PEx * (↑(l + 1) / 40)) ^ 2) + gs j (sq3 x)
    have l1 : ((l + 1 : ℕ) : ℝ) / 40 ≤ 1 := div_le_one_of_le₀ (mod_cast l4) (by simp)
    rw [gs0, le_neg_add_iff_le] at this; simp only [gw_a, one_mul, sub_zero]
    --> this : gs i ((PEx - PEx * (↑(l + 1) / 40)) ^ 2) ≤ gs j (sq3 x)  ⊢ gs i (sq3 (x - p)) ≤ gs j (sq3 x)
    refine (g.anti ((le_sqrt (by nlinarith only [l1, P0]) (sq3_nn _)).1 ?_)).trans this
    --> ⊢ PEx - PEx * (↑(l + 1) / 40) ≤ √(sq3 (x - p))
    rw [Nat.cast_ofNat, min_le_iff, div_le_iff₀' P0] at b
    --> b : √(sq3 x) ≤ PEx * (↑(l + 1) / 40) ∨ 1 ≤ ↑(l + 1) / 40
    rcases b with b | b
    --> b : √(sq3 x) ≤ PEx * (↑(l + 1) / 40)
    · linarith only [b, T x]
    --> b : 1 ≤ ↑(l + 1) / 40
    · nlinarith only [b, P0, sqrt_nonneg (sq3 (x - p))]
  refine ⟨ins_of hm (fun _ => QZ_inv hv n0) fun f ad => ?_, T⟩
  --> f : H;  ad : Adm mE f
  --> ⊢ ((pot (gw (jV mE 1) p)) f) f - ((pot (gw (jV mE 0) p)) f) f + ((kin (gw (jO mE 1) p)) f) f ≤ theta * (Kf f) f + (FQ f) f + QZ vE f
  have P := vert_psd hv (v_sp hv (ad b0))
  --> P : (1 + jeps (vm vE)) * ((pot (gw (jV (vm vE) 2) (cv (vc vE)))) f) f + ((kin (gw (jT (vm vE)) (cv (vc vE)))) f) f ≤ jth (vm vE) * (Kf f) f + (FQ f) f + ∑ k ∈ range (vr vE 0), ((ip 1) (vs vE k)) (vl f) ^ 2 + ∑ k ∈ range (vr vE 1), ((kin (gw (jO (vm vE) 2) (cv (vc vE)))) (vt vE k)) f ^ 2 + QZ vE f
  rw [r0, r1, e0, sum_range_zero, sum_range_zero, show cv (vc vE) = 0 by ext d; simp [cv, c0 d d.2, SC]] at P
  --> P : (1 + 0) * ((pot (gw (jV (vm vE) 2) 0)) f) f + ((kin (gw (jT (vm vE)) 0)) f) f ≤ jth (vm vE) * (Kf f) f + (FQ f) f + 0 + 0 + QZ vE f
  have := (potI (gw (jV mE 0) p) f f).nn fun x => mul_nonneg ((spl_gp s1).1.nn _) (mul_self_nonneg _)
  --> this : 0 ≤ ((pot (gw (jV mE 0) p)) f) f
  linear_combination P + this + pot_le 1 (E e1 (spl_gp s1).2.1) f + kin_le 1 (E e2 (spl_gp s2).2.1) f + mul_le_mul_of_nonneg_right th (Kf_nn f)
lemma ins_spl {m} (hm : m < nin) {p s : V} (hs : ∀ d, 0 ≤ s d ∧ s d ≤ 1) {v : (Fin 3 → Fin 3) → ℕ} (hv : ∀ a, v a < nv) (vM : ∀ a, vm (v a) = m)
    (hc : ∀ a d, cv (vc (v a)) d = p d - jk m * HH * (s d + 1 / 2 - (a d).val)) : Ins m p fun f => ∑ a, wB s a * QZ (v a) f := by
  obtain ⟨-, s1, s2, -, -, th, -⟩ := f_inst _ hm
  --> s1 : spl (jV m 0) (jV m 1) (jV m 2) (↑(jk m) * HH) = 1
  --> s2 : spl (jO m 0) (jO m 1) (jO m 2) (↑(jk m) * HH) = 1;  th : jth m + gs (jO m 0) 0 ≤ theta
  refine ins_of hm (fun c φ e o => by scg a ha; rw [QZ_inv (hv a) (vM a ▸ ((f_far _ hm).resolve_left (· c)).1) φ e o]) fun f ad => ?_
  --> f : H;  ad : Adm m f
  --> ⊢ ((pot (gw (jV m 1) p)) f) f - ((pot (gw (jV m 0) p)) f) f + ((kin (gw (jO m 1) p)) f) f ≤ theta * (Kf f) f + (FQ f) f + ∑ a, wB s a * QZ (v a) f
  have S {i j k} (h : spl i j k (jk m * HH) = 1) x : gw j p x - gw i p x ≤ ∑ a, wB s a * gw k (cv (vc (v a))) x :=
    (spl_ok h (mul_nonneg (Nat.cast_nonneg _) HH0.le) hs (x - p)).trans_eq (by scg a ha; rw [gw_a]; congr 3; ext d; simp only [Pi.sub_apply, hc]; /-> i j k : ℕ;  h : spl i j k (↑(jk m) * HH) = 1;  x : V;  a : Fin 3 → Fin 3;  ha : a ∈ univ;  d : Fin 3  ⊢ x d - p d + ↑(jk m) * HH * (s d + 1 / 2 - ↑↑(a d)) = x d - (p d - ↑(jk m) * HH * (s d + 1 / 2 - ↑↑(a d))) -/ ring)
  have L {i j k} (h : spl i j k (jk m * HH) = 1) {F : V → ℝ} {B : Wt → ℝ} (I : ∀ w : Wt, HasI volume (fun x => w x * F x) (B w)) (F0 : ∀ x, 0 ≤ F x) :
      B (gw j p) - B (gw i p) ≤ ∑ a, wB s a * B (gw k (cv (vc (v a)))) := ((I _).sub (I _)).le (HasI.sum _ fun a _ => (I _).mul _) fun x => by
    --> i j k : ℕ;  h : spl i j k (↑(jk m) * HH) = 1;  F : V → ℝ;  B : Wt → ℝ
    --> I : ∀ (w : Wt), HasI volume (fun x => w x * F x) (B w);  F0 : ∀ (x : V), 0 ≤ F x;  x : V
    --> ⊢ (gw j p) x * F x - (gw i p) x * F x ≤ ∑ i, wB s i * ((gw k (cv (vc (v i)))) x * F x)
    simpa only [sub_mul, sum_mul, mul_assoc] using mul_le_mul_of_nonneg_right (S h x) (F0 x)
  have P := sum_le_sum (s := univ) fun a _ => mul_le_mul_of_nonneg_left (vert_ok (hv a) ((vM a).symm ▸ hm) ((vM a).symm ▸ ad)) (wB_nn hs a)
  --> P : ∑ i, wB s i * (((pot (gw (jV (vm (v i)) 2) (cv (vc (v i))))) f) f + ((kin (gw (jO (vm (v i)) 2) (cv (vc (v i))))) f) f) ≤ ∑ i, wB s i * (jth (vm (v i)) * (Kf f) f + (FQ f) f + QZ (v i) f)
  simp only [vM, mul_add, sum_add_distrib, ← sum_mul, wB_sum] at P
  --> P : ∑ x, wB s x * ((pot (gw (jV m 2) (cv (vc (v x))))) f) f + ∑ x, wB s x * ((kin (gw (jO m 2) (cv (vc (v x))))) f) f ≤ 1 * (jth m * (Kf f) f) + 1 * (FQ f) f + ∑ x, wB s x * QZ (v x) f
  have g := (spl_gp s2).1
  --> g : GP (jO m 0)
  have h4 := kin_le (w := gw (jO m 0) p) (u := 1) (gs (jO m 0) 0) (fun x => by simpa using g.anti (sq3_nn _)) f
  --> h4 : ((kin (gw (jO m 0) p)) f) f ≤ gs (jO m 0) 0 * ((kin 1) f) f
  linear_combination P + L s1 (potI · f f) (fun _ => mul_self_nonneg _) + L s2 (kinI · f f) (dd_nn f) + h4 + mul_le_mul_of_nonneg_right th (Kf_nn f) +
    mul_nonneg (g.nn 0) (mul_nonneg kap0.le (pot_nn f)) - gs (jO m 0) 0 * Kf_eq f f
end
end
section
open MeasureTheory Real Finset Function Numerics
noncomputable section
inductive TC : (H → ℝ) → ℝ → Prop
  | sq (z : LS) {c : ℝ} : ip 1 z z ≤ c → TC (fun f => ip 1 z (vl f) ^ 2) c
  | add {Q R c d} : TC Q c → TC R d → TC (fun f => Q f + R f) (c + d)
  | mul {Q c} {a : ℝ} : 0 ≤ a → TC Q c → TC (fun f => a * Q f) (a * c)
lemma TC.sum {ι : Type} (s : Finset ι) {Q : ι → H → ℝ} {c : ι → ℝ} (h : ∀ i, TC (Q i) (c i)) : TC (fun f => ∑ i ∈ s, Q i f) (∑ i ∈ s, c i) := by
  induction s using Finset.cons_induction with
  --> ⊢ TC (fun f => ∑ i ∈ ∅, Q i f) (∑ i ∈ ∅, c i)
  | empty => simpa using TC.sq 0 le_rfl
  --> a : ι;  h✝ : a ∉ s;  k : TC (fun f => ∑ i ∈ s, Q i f) (∑ i ∈ s, c i)
  --> ⊢ TC (fun f => ∑ i ∈ cons a s h✝, Q i f) (∑ i ∈ cons a s h✝, c i)
  | cons a s _ k => simpa only [sum_cons] using (h a).add k
def CP (m : ℕ) (p : V) : ℝ := ∑ a ∈ range 3, (ZN a / √(sq3 (p - cv (NC a))) - gs (jPq m a) (sq3 (p - cv (NC a))))
lemma GP.sec {i} (h : GP i) {a b s : ℝ} (p : a ≤ s) (q : s ≤ b) : gs i s ≤ gs i a + (gs i b - gs i a) / (b - a) * (s - a) := by
  rcases eq_or_ne (b - a) 0 with e | e
  --> e : b - a = 0
  · simp [show s = a by linarith]
  --> e : b - a ≠ 0
  obtain ⟨l, l0, l1, rfl⟩ := seg p q
  --> l : ℝ;  l0 : 0 ≤ l;  l1 : 0 ≤ 1 - l;  p : a ≤ (1 - l) * a + l * b;  q : (1 - l) * a + l * b ≤ b
  --> ⊢ gs i ((1 - l) * a + l * b) ≤ gs i a + (gs i b - gs i a) / (b - a) * ((1 - l) * a + l * b - a)
  refine le_of_le_of_eq (b := (1 - l) * gs i a + l * gs i b) ?_ (by field_simp; /-> ⊢ ((1 - l) * gs i a + l * gs i b) * (b - a) = gs i a * (b - a) + (gs i b - gs i a) * ((1 - l) * a + l * b - a) -/ ring)
  --> ⊢ gs i ((1 - l) * a + l * b) ≤ (1 - l) * gs i a + l * gs i b
  simp only [gs, mul_sum, ← sum_add_distrib]; refine sum_le_sum fun k hk => ?_
  --> k : ℕ;  hk : k ∈ range (gl i)
  --> ⊢ gc i k * rexp (-gt i k * ((1 - l) * a + l * b)) ≤ (1 - l) * (gc i k * rexp (-gt i k * a)) + l * (gc i k * rexp (-gt i k * b))
  have := mul_le_mul_of_nonneg_left (convexOn_exp.2 (x := -gt i k * a) (y := -gt i k * b) trivial trivial l1 l0 (by ring)) (h k (mem_range.1 hk))
  --> this : gc i k * rexp ((1 - l) • (-gt i k * a) + l • (-gt i k * b)) ≤ gc i k * ((1 - l) • rexp (-gt i k * a) + l • rexp (-gt i k * b))
  simp only [smul_eq_mul, mul_left_comm _ (-gt i k), ← mul_add] at this; /-> this : gc i k * rexp (-gt i k * ((1 - l) * a + l * b)) ≤ gc i k * ((1 - l) * rexp (-gt i k * a) + l * rexp (-gt i k * b)) -/ linear_combination this
lemma bern {l u s t : ℝ} (p : l ≤ s ∧ s ≤ u) (y : ℕ → ℝ) (h : ∀ e < 3, t ≤ ∑ a ∈ range 3, bz e a l u * y a) : t ≤ ∑ a ∈ range 3, bw a s s * y a := by
  obtain ⟨k, k0, k1, rfl⟩ := seg p.1 p.2
  --> k : ℝ;  k0 : 0 ≤ k;  k1 : 0 ≤ 1 - k;  p : l ≤ (1 - k) * l + k * u ∧ (1 - k) * l + k * u ≤ u
  --> ⊢ t ≤ ∑ a ∈ range 3, bw a ((1 - k) * l + k * u) ((1 - k) * l + k * u) * y a
  have a := h 0 (by simp); have b := h 1 (by simp); have c := h 2 (by simp)
  --> a : t ≤ ∑ a ∈ range 3, bz 0 a l u * y a;  b : t ≤ ∑ a ∈ range 3, bz 1 a l u * y a
  --> c : t ≤ ∑ a ∈ range 3, bz 2 a l u * y a
  simp [sum3, bz, bw] at a b c ⊢
  --> a : t ≤ (1 - l) * (1 - l) / 2 * y 0 + ((1 + l + l) / 2 - l * l) * y 1 + l * l / 2 * y 2
  --> b : t ≤ (1 - l) * (1 - u) / 2 * y 0 + ((1 + l + u) / 2 - l * u) * y 1 + l * u / 2 * y 2
  --> c : t ≤ (1 - u) * (1 - u) / 2 * y 0 + ((1 + u + u) / 2 - u * u) * y 1 + u * u / 2 * y 2
  --> ⊢ t ≤ (1 - ((1 - k) * l + k * u)) * (1 - ((1 - k) * l + k * u)) / 2 * y 0 + ((1 + ((1 - k) * l + k * u) + ((1 - k) * l + k * u)) / 2 - ((1 - k) * l + k * u) * ((1 - k) * l + k * u)) * y 1 + ((1 - k) * l + k * u) * ((1 - k) * l + k * u) / 2 * y 2
  linear_combination (1 - k) ^ 2 * a + 2 * mul_le_mul_of_nonneg_left b (mul_nonneg k0 k1) + k ^ 2 * c
lemma wB_3 (s : V) (y : ℕ → ℕ → ℕ → ℝ) : ∑ a, wB s a * y (a 0) (a 1) (a 2) =
    ∑ a ∈ range 3, bw a (s 0) (s 0) * ∑ b ∈ range 3, bw b (s 1) (s 1) * ∑ c ∈ range 3, bw c (s 2) (s 2) * y a b c := by
  simp only [sum_range, mul_sum, ← Fintype.sum_prod_type']
  --> ⊢ … = ∑ x, bw (↑x.1) (s 0) (s 0) * (bw (↑x.2.1) (s 1) (s 1) * (bw (↑x.2.2) (s 2) (s 2) * y ↑x.1 ↑x.2.1 ↑x.2.2))
  exact Fintype.sum_bijective (fun a => (a 0, a 1, a 2)) (by decide) _ _ fun a => by simp only [wB, Fin.prod_univ_three, mul_assoc]
variable [HF]
lemma wB_1 (s : V) (d : Fin 3) (f : Fin 3 → ℝ) : ∑ a, wB s a * f (a d) = ∑ a : Fin 3, bw a (s d) (s d) * f a := by
  simpa [bw_sum] using wB_prod s fun e a => if e = d then f a else 1
lemma ZN0 (a) : 0 ≤ ZN a := Nat.cast_nonneg _
lemma QZ_tc {v} (h : v < nv) : TC (QZ v) (cost v) := cost_eq h ▸ TC.sum _ fun _ => .sq _ le_rfl
lemma csub_ok {m} {j : Fin 3 → ℕ} {x s p : V} {w} (h : csub m (j 0) (j 1) (j 2) (x 0) (x 1) (x 2) w = 1) (hm : m < nin) (hs : ∀ d, x d ≤ s d ∧ s d ≤ x d + w)
    (hp : ∀ d, p d = cx m (j d) (s d)) (ne : ∀ a < 3, p ≠ cv (NC a)) {v : (Fin 3 → Fin 3) → ℕ} (hv : ∀ a : Fin 3 → Fin 3, vid m (j 0 + a 0) (j 1 + a 1) (j 2 + a 2) = v a)
    (vM : ∀ a, vm (v a) = m) (hc : ∀ a d, cv (vc (v a)) d = p d - jk m * HH * (s d + 1 / 2 - (a d).val)) : tgt m + 2 * ∑ a, wB s a * cost (v a) ≤ CP m p := by
  unfold csub at h; extract_lets s0 s1 r g sl P q u y z0 z1 z2 y2 y1 at h; rw [ite10] at h
  --> s0 s1 r g sl P q u : ℕ → ℝ;  y : ℕ → ℕ → ℕ → ℝ;  z0 z1 z2 : ℕ → ℕ → ℝ;  y2 y1 : ℕ → ℕ → ℕ → ℝ
  --> h : ∀ e0 < 3, ∀ e1 < 3, ∀ e2 < 3, tgt m ≤ ∑ a ∈ range 3, z0 e0 a * y1 a e1 e2
  have sw (f g : ℕ → ℝ) (y : ℕ → ℕ → ℝ) : ∑ a ∈ range 3, f a * ∑ b ∈ range 3, g b * y a b = ∑ b ∈ range 3, g b * ∑ a ∈ range 3, f a * y a b := by simp only [sum3]; /-> ⊢ f 0 * (g 0 * y 0 0 + g 1 * y 0 1 + g 2 * y 0 2) + f 1 * (g 0 * y 1 0 + g 1 * y 1 1 + g 2 * y 1 2) + f 2 * (g 0 * y 2 0 + g 1 * y 2 1 + g 2 * y 2 2) = g 0 * (f 0 * y 0 0 + f 1 * y 1 0 + f 2 * y 2 0) + g 1 * (f 0 * y 0 1 + f 1 * y 1 1 + f 2 * y 2 1) + g 2 * (f 0 * y 0 2 + f 1 * y 1 2 + f 2 * y 2 2) -/ ring
  have h1 : tgt m ≤ ∑ a, wB s a * y (a 0) (a 1) (a 2) := by
    rw [wB_3]; refine bern (hs 0) _ fun e0 h0 => ?_
    --> e0 : ℕ;  h0 : e0 < 3
    --> ⊢ tgt m ≤ ∑ a ∈ range 3, bz e0 a (x 0) (x 0 + w) * ∑ b ∈ range 3, bw b (s 1) (s 1) * ∑ c ∈ range 3, bw c (s 2) (s 2) * y a b c
    rw [sw]; refine bern (hs 1) _ fun e1 h1 => ?_
    --> e1 : ℕ;  h1 : e1 < 3
    --> ⊢ tgt m ≤ ∑ a ∈ range 3, bz e1 a (x 1) (x 1 + w) * ∑ a_1 ∈ range 3, bz e0 a_1 (x 0) (x 0 + w) * ∑ c ∈ range 3, bw c (s 2) (s 2) * y a_1 a c
    simp only [y1, y2, z0, z1, z2] at h; clear_value y
    --> h : ∀ e0 < 3, ∀ e1 < 3, ∀ e2 < 3, tgt m ≤ ∑ x_1 ∈ range 3, bz e0 x_1 (x 0) (x 0 + w) * ∑ x_2 ∈ range 3, bz e1 x_2 (x 1) (x 1 + w) * ∑ x_3 ∈ range 3, bz e2 x_3 (x 2) (x 2 + w) * y x_1 x_2 x_3
    refine (bern (hs 2) (fun c => ∑ a ∈ range 3, z0 e0 a * ∑ b ∈ range 3, z1 e1 b * y a b c) fun e2 h2 => (h e0 h0 e1 h1 e2 h2).trans_eq ?_).trans_eq ?_ <;> simp only [sum3, z0, z1] <;> ring
  have h2 b : ∑ a, wB s a * vd2 (v a) b = sq3 (p - cv (NC b)) := by
    simp only [cv] at hc
    --> hc : ∀ (a : Fin 3 → Fin 3) (d : Fin 3), SC (vc (v a) ↑d) = p d - ↑(jk m) * HH * (s d + 1 / 2 - ↑↑(a d))
    simp only [vd2, vM, sum_range, hc, mul_sub (wB s _), sum_sub_distrib, ← sum_mul, wB_sum, mul_sum]; rw [sum_comm]
    --> ⊢ ∑ y, ∑ x, wB s x * (p y - ↑(jk m) * HH * (s y + 1 / 2 - ↑↑(x y)) - RN b ↑y) ^ 2 - 1 * (3 / 4 * (↑(jk m) * HH) ^ 2) = sq3 (p - cv (NC b))
    simp only [fun d => wB_1 s d fun a => (p d - jk m * HH * (s d + 1 / 2 - a.val) - RN b d) ^ 2]
    --> ⊢ ∑ x, ∑ a, bw (↑a) (s x) (s x) * (p x - ↑(jk m) * HH * (s x + 1 / 2 - ↑↑a) - RN b ↑x) ^ 2 - 1 * (3 / 4 * (↑(jk m) * HH) ^ 2) = sq3 (p - cv (NC b))
    simp [Fin.sum_univ_three, sq3, cv, RN, bw]; ring
  have h3 : ∑ a ∈ range 3, (P a - q a * sq3 (p - cv (NC a))) ≤ CP m p := sum_le_sum fun a ha => by
    --> a : ℕ;  ha : a ∈ range 3
    --> ⊢ P a - q a * sq3 (p - cv (NC a)) ≤ ZN a / √(sq3 (p - cv (NC a))) - gs (jPq m a) (sq3 (p - cv (NC a)))
    have B d : cx m (j d) (x d) ≤ p d ∧ p d ≤ cx m (j d) (x d + w) := by have := HH0; rw [hp]; unfold cx; constructor <;> gcongr; /-> this : 0 < HH  ⊢ x d ≤ s d -/ exacts [(hs d).1, (hs d).2]
    have a0 : s0 a ≤ sq3 (p - cv (NC a)) := le_of_eq_of_le (by rw [Fin.sum_univ_three]; rfl) (sum_le_sum fun d _ => md_le (B d).1 (B d).2 (cv (NC a) d))
    have a1 : sq3 (p - cv (NC a)) ≤ s1 a := (sum_le_sum fun d _ => le_xd (B d).1 (B d).2 (cv (NC a) d)).trans_eq (by rw [Fin.sum_univ_three]; /-> ⊢ xd (cx m (j 0) (x 0)) (cx m (j 0) (x 0 + w)) (cv (NC a) 0) + xd (cx m (j 1) (x 1)) (cx m (j 1) (x 1 + w)) (cv (NC a) 1) + xd (cx m (j 2) (x 2)) (cx m (j 2) (x 2 + w)) (cv (NC a) 2) = s1 a -/ rfl)
    have a2 : 0 ≤ s0 a := by simp only [s0, md]; /-> ⊢ 0 ≤ max (max (cx m (j 0) (x 0) - RN a 0) (RN a 0 - cx m (j 0) (x 0 + w))) 0 ^ 2 + max (max (cx m (j 1) (x 1) - RN a 1) (RN a 1 - cx m (j 1) (x 1 + w))) 0 ^ 2 + max (max (cx m (j 2) (x 2) - RN a 2) (RN a 2 - cx m (j 2) (x 2 + w))) 0 ^ 2 -/ positivity
    have a3 := sq3_pos (ne a (mem_range.1 ha))
    --> a3 : 0 < sq3 (p - cv (NC a))
    have r0 : 0 < r a := sqrt_pos.2 (by linarith only [a1, a2, a3])
    have T {s r : ℝ} (a : 0 < s) (b : 0 < r) : 3 / (2 * r) - s ^ 2 / (2 * r ^ 3) ≤ 1 / s := by
      have : 0 ≤ (s - r) ^ 2 * (s + 2 * r) := by positivity
      field_simp; /-> ⊢ s * (3 * r ^ 2 - s ^ 2) ≤ 2 * r ^ 3 -/ linarith only [this]
    have t := mul_le_mul_of_nonneg_left (T (sqrt_pos.2 a3) r0) (ZN0 a)
    --> t : ZN a * (3 / (2 * r a) - √(sq3 (p - cv (NC a))) ^ 2 / (2 * r a ^ 3)) ≤ ZN a * (1 / √(sq3 (p - cv (NC a))))
    rw [sq_sqrt a3.le] at t; simp only [P, q, sl, g]
    --> t : ZN a * (3 / (2 * r a) - sq3 (p - cv (NC a)) / (2 * r a ^ 3)) ≤ ZN a * (1 / √(sq3 (p - cv (NC a))))
    --> ⊢ ZN a * 3 / (2 * r a) - gs (jPq m a) (s0 a) + (gs (jPq m a) (s1 a) - gs (jPq m a) (s0 a)) / (s1 a - s0 a) * s0 a - (ZN a / (2 * r a ^ 3) + (gs (jPq m a) (s1 a) - gs (jPq m a) (s0 a)) / (s1 a - s0 a)) * sq3 (p - cv (NC a)) ≤ …
    linear_combination t + (gpos_ok ((f_instq m hm).2.2 a (mem_range.1 ha)).1).sec a0 a1
  simp only [y, u, hv, sum3, mul_sub, mul_add, sum_sub_distrib, sum_add_distrib, mul_left_comm (wB s _), ← mul_sum, ← sum_mul, wB_sum, h2] at h1 h3
  --> h1 : tgt m ≤ 1 * P 0 + 1 * P 1 + 1 * P 2 - (q 0 * sq3 (p - cv (NC 0)) + q 1 * sq3 (p - cv (NC 1)) + q 2 * sq3 (p - cv (NC 2))) - 2 * ∑ i, wB s i * cost (v i)
  --> h3 : P 0 + P 1 + P 2 - (q 0 * sq3 (p - cv (NC 0)) + q 1 * sq3 (p - cv (NC 1)) + q 2 * sq3 (p - cv (NC 2))) ≤ CP m p
  linarith only [h1, h3]
theorem cell_ok (p : V) (h0 : 0 ≤ p 0) (h1 : 0 ≤ p 1) (ne : ∀ a < 3, p ≠ cv (NC a)) : ∃ m < nin, ∃ Q c, TC Q c ∧ Ins m p Q ∧ tgt m + 2 * c ≤ CP m p := by
  obtain ⟨hm, -, hv, -, -, -, -, -, -, P3, -, -, rc⟩ := f_ext
  --> hm : mE < nin;  hv : vE < nv;  P3 : 3 < PEx
  --> rc : ∀ a < 3, rcou (ZN a) (eC a) (jPq mE a) 0 (PEx - 3) (NR 8) = 1
  obtain ⟨g1, g2, g3, K⟩ := f_cells
  --> g1 : NG ≤ 504;  g2 : PEx ≤ ↑NG * HH;  g3 : tgt mE + ∑ a ∈ range 3, eC a + 2 * cost vE ≤ 0
  --> K : ∀ k < 2 * NG, ∀ i < NG, ∀ j < NG, 0 < ∑ m ∈ range nin, cns m ((504 + i) / jg m) ((504 + j) / jg m) ((504 - NG + k) / jg m) ∨ PEx ^ 2 ≤ cmd (504 + i) + cmd (504 + j) + cmd (504 - NG + k)
  rcases le_or_gt (PEx ^ 2) (sq3 p) with c | c
  --> c : PEx ^ 2 ≤ sq3 p
  · refine ⟨_, hm, _, _, QZ_tc hv, (ins_ext c).1, ?_⟩
    --> ⊢ tgt mE + 2 * cost vE ≤ CP mE p
    have : ∑ a ∈ range 3, -eC a ≤ CP mE p := sum_le_sum fun a ha => by
      --> a : ℕ;  ha : a ∈ range 3
      --> ⊢ -eC a ≤ ZN a / √(sq3 (p - cv (NC a))) - gs (jPq mE a) (sq3 (p - cv (NC a)))
      rw [mem_range] at ha
      --> ha : a < 3
      have n : √(sq3 (cv (NC a))) ≤ 3 := sqrt_le_iff.2 ⟨by simp, by clear * - ha; /-> ⊢ sq3 (cv (NC a)) ≤ 3 ^ 2 -/ interval_cases a <;> simp [sq3, Fin.sum_univ_three, cv, NC, SC] <;> norm_num⟩
      have := rcou_ok (rc a ha) (sq3_pos (ne a ha)) (by rw [sq3_comm]; /-> ⊢ PEx - 3 ≤ √(sq3 (cv (NC a) - p)) -/ linarith only [n, (ins_ext c).2 (cv (NC a))])
      --> this : gs (jPq mE a) (sq3 (p - cv (NC a))) + gs 0 (sq3 (p - cv (NC a))) - eC a ≤ ZN a / √(sq3 (p - cv (NC a)))
      rw [gs0] at this; /-> this : gs (jPq mE a) (sq3 (p - cv (NC a))) + 0 - eC a ≤ ZN a / √(sq3 (p - cv (NC a))) -/ linarith only [this]
    rw [sum_neg_distrib] at this; /-> this : -∑ x ∈ range 3, eC x ≤ CP mE p -/ linarith only [this, g3]
  --> c : sq3 p < PEx ^ 2
  clear hm hv rc g3; have H0 := HH0
  --> H0 : 0 < HH
  obtain ⟨u, hu⟩ : ∃ u : V, ∀ d, p d = (u d - 504) * HH := ⟨fun d => p d / HH + 504, fun d => by field_simp; /-> d : Fin 3  ⊢ p d = p d + HH * 504 - HH * 504 -/ ring⟩
  have B d : ((504 - NG : ℕ) : ℝ) ≤ u d ∧ u d < (504 + NG : ℕ) := by
    have := abs_lt_of_sq_lt_sq' ((sq3_le p d).trans_lt c) (by linarith only [P3])
    --> this : -PEx < p d ∧ p d < PEx
    rw [hu] at this; push_cast [g1]; /-> this : -PEx < (u d - 504) * HH ∧ (u d - 504) * HH < PEx  ⊢ 504 - ↑NG ≤ u d ∧ u d < 504 + ↑NG -/ constructor <;> nlinarith only [this.1, this.2, g2, H0]
  have u0 d : 0 ≤ u d := (Nat.cast_nonneg _).trans (B d).1
  have B1 d := (Nat.floor_lt (u0 d)).2 (B d).2
  --> B1 : ∀ (d : Fin 3), ⌊u d⌋₊ < 504 + NG
  have B2 := Nat.le_floor (B 2).1
  --> B2 : 504 - NG ≤ ⌊u 2⌋₊
  have B3 {d} (h : 0 ≤ p d) : 504 ≤ ⌊u d⌋₊ := Nat.le_floor (by rw [hu] at h; push_cast; /-> d : Fin 3;  h : 0 ≤ (u d - 504) * HH  ⊢ 504 ≤ u d -/ nlinarith only [h, H0])
  replace K := K (⌊u 2⌋₊ - (504 - NG)) (by have := B1 2; omega) (⌊u 0⌋₊ - 504) (by have := B1 0; have := B3 h0; omega) (⌊u 1⌋₊ - 504) (by have := B1 1; have := B3 h1; /-> this✝ : ⌊u 1⌋₊ < 504 + NG;  this : 504 ≤ ⌊u 1⌋₊  ⊢ ⌊u 1⌋₊ - 504 < NG -/ omega)
  --> K : 0 < ∑ m ∈ range nin, cns m ((504 + (⌊u 0⌋₊ - 504)) / jg m) ((504 + (⌊u 1⌋₊ - 504)) / jg m) ((504 - NG + (⌊u 2⌋₊ - (504 - NG))) / jg m) ∨ PEx ^ 2 ≤ cmd (504 + (⌊u 0⌋₊ - 504)) + cmd (504 + (⌊u 1⌋₊ - 504)) + cmd (504 - NG + (⌊u 2⌋₊ - (504 - NG)))
  rw [Nat.add_sub_of_le B2, Nat.add_sub_of_le (B3 h0), Nat.add_sub_of_le (B3 h1)] at K
  --> K : 0 < ∑ m ∈ range nin, cns m (⌊u 0⌋₊ / jg m) (⌊u 1⌋₊ / jg m) (⌊u 2⌋₊ / jg m) ∨ PEx ^ 2 ≤ cmd ⌊u 0⌋₊ + cmd ⌊u 1⌋₊ + cmd ⌊u 2⌋₊
  have M d : cmd ⌊u d⌋₊ ≤ (p d - 0) ^ 2 := md_le (by rw [hu]; nlinarith only [Nat.floor_le (u0 d), H0]) (by rw [hu]; nlinarith only [Nat.lt_floor_add_one (u d), H0]) _
  obtain ⟨m, hm, k⟩ := exists_ne_zero_of_sum_ne_zero (K.resolve_right (by rw [sq3, Fin.sum_univ_three] at c; linarith only [c, M 0, M 1, M 2])).ne'
  --> m : ℕ;  hm : m ∈ range nin;  k : cns m (⌊u 0⌋₊ / jg m) (⌊u 1⌋₊ / jg m) (⌊u 2⌋₊ / jg m) ≠ 0
  clear K M B1 B2 B3 B; rw [mem_range] at hm
  --> hm : m < nin
  have k0 := (f_inst m hm).1
  --> k0 : 0 < jk m
  obtain ⟨I, hI⟩ : ∃ I : Fin 3 → ℕ, ∀ d, ⌊u d / jg m⌋₊ = I d := ⟨_, fun _ => rfl⟩
  simp only [← Nat.floor_div_natCast, hI, cns, ite_ne_right_iff, cin, ite10] at k
  --> k : ((vj0 m 0 ≤ I 0 ∧ I 0 - vj0 m 0 < vjn m 0) ∧ (vj0 m 1 ≤ I 1 ∧ I 1 - vj0 m 1 < vjn m 1) ∧ vj0 m 2 ≤ I 2 ∧ I 2 - vj0 m 2 < vjn m 2) ∧ cnsd m (I 0 - vj0 m 0) (I 1 - vj0 m 1) (I 2 - vj0 m 2) ≠ 0
  obtain ⟨⟨a0, a1, a2⟩, n0⟩ := k
  --> n0 : cnsd m (I 0 - vj0 m 0) (I 1 - vj0 m 1) (I 2 - vj0 m 2) ≠ 0
  --> a0 : vj0 m 0 ≤ I 0 ∧ I 0 - vj0 m 0 < vjn m 0;  a1 : vj0 m 1 ≤ I 1 ∧ I 1 - vj0 m 1 < vjn m 1
  --> a2 : vj0 m 2 ≤ I 2 ∧ I 2 - vj0 m 2 < vjn m 2
  have K := (f_cellv m hm _ a2.2 _ a0.2 _ a1.2).resolve_left n0
  --> K : cell m (cnsd m (I 0 - vj0 m 0) (I 1 - vj0 m 1) (I 2 - vj0 m 2)) (vj0 m 0 + (I 0 - vj0 m 0)) (vj0 m 1 + (I 1 - vj0 m 1)) (vj0 m 2 + (I 2 - vj0 m 2)) = 1
  rw [Nat.add_sub_of_le a0.1, Nat.add_sub_of_le a1.1, Nat.add_sub_of_le a2.1] at K
  --> K : cell m (cnsd m (I 0 - vj0 m 0) (I 1 - vj0 m 1) (I 2 - vj0 m 2)) (I 0) (I 1) (I 2) = 1
  generalize cnsd _ _ _ _ = n at K n0; obtain ⟨c0, c1, c2, K1, K2⟩ := ite10.1 K
  --> n : ℕ;  K : cell m n (I 0) (I 1) (I 2) = 1;  n0 : n ≠ 0;  c0 : cfit m (I 0) = 1
  --> c1 : cfit m (I 1) = 1;  c2 : cfit m (I 2) = 1
  --> K1 : ∀ a < 3, ∀ b < 3, ∀ c < 3, vat m (vid m (cpj m (I 0) + a) (cpj m (I 1) + b) (cpj m (I 2) + c)) (cpj m (I 0) + a) (cpj m (I 1) + b) (cpj m (I 2) + c) = 1
  --> K2 : ∀ a < n, ∀ b < n, ∀ c < n, csub m (cpj m (I 0)) (cpj m (I 1)) (cpj m (I 2)) (cof m (I 0) (↑a / ↑n)) (cof m (I 1) (↑b / ↑n)) (cof m (I 2) (↑c / ↑n)) (1 / ↑n * ↑(jg m) / ↑(jk m)) = 1
  have C0 d : cfit m (I d) = 1 := by clear * - c0 c1 c2; fin_cases d; /-> ⊢ cfit m (I ((fun i => i) ⟨0, ⋯⟩)) = 1 -/ exacts [c0, c1, c2]
  have C d := ite10.1 (C0 d)
  --> C : ∀ (d : Fin 3), 0 < jg m ∧ cpj m (I d) * jk m ≤ I d * jg m ∧ (I d + 1) * jg m ≤ (cpj m (I d) + 1) * jk m
  obtain ⟨j, hj⟩ : ∃ j : Fin 3 → ℕ, ∀ d, cpj m (I d) = j d := ⟨_, fun _ => rfl⟩
  simp only [hj] at K1 K2 C
  --> K1 : ∀ a < 3, ∀ b < 3, ∀ c < 3, vat m (vid m (j 0 + a) (j 1 + b) (j 2 + c)) (j 0 + a) (j 1 + b) (j 2 + c) = 1
  --> K2 : ∀ a < n, ∀ b < n, ∀ c < n, csub m (j 0) (j 1) (j 2) (cof m (I 0) (↑a / ↑n)) (cof m (I 1) (↑b / ↑n)) (cof m (I 2) (↑c / ↑n)) (1 / ↑n * ↑(jg m) / ↑(jk m)) = 1
  --> C : ∀ (d : Fin 3), 0 < jg m ∧ j d * jk m ≤ I d * jg m ∧ (I d + 1) * jg m ≤ (j d + 1) * jk m
  have G0 : (0 : ℝ) < jg m := Nat.cast_pos.2 (C 0).1
  have k1 : (0 : ℝ) < jk m := Nat.cast_pos.2 k0
  have mono {i a b} (h : a ≤ b) : cof m i a ≤ cof m i b := by unfold cof; /-> ⊢ (↑i + a) * ↑(jg m) / ↑(jk m) - ↑(cpj m i) ≤ (↑i + b) * ↑(jg m) / ↑(jk m) - ↑(cpj m i) -/ gcongr
  obtain ⟨t, ht, ut⟩ : ∃ t : V, (∀ d, 0 ≤ t d ∧ t d ≤ 1) ∧ ∀ d, u d = (I d + t d) * jg m := ⟨fun d => u d / jg m - I d, fun d => by
    --> d : Fin 3  ⊢ 0 ≤ (fun d => u d / ↑(jg m) - ↑(I d)) d ∧ (fun d => u d / ↑(jg m) - ↑(I d)) d ≤ 1
    simp only [← hI]; exact ⟨sub_nonneg.2 (Nat.floor_le (div_nonneg (u0 d) (Nat.cast_nonneg _))), sub_le_iff_le_add'.2 (Nat.lt_floor_add_one _).le⟩, fun d => by simp only [add_sub_cancel, div_mul_cancel₀ _ G0.ne']⟩
  obtain ⟨s, es⟩ : ∃ s : V, ∀ d, s d = cof m (I d) (t d) := ⟨_, fun _ => rfl⟩
  have hs d : 0 ≤ s d ∧ s d ≤ 1 := by
    have a : (j d * jk m : ℝ) ≤ I d * jg m := mod_cast (C d).2.1
    have b : ((I d + 1) * jg m : ℝ) ≤ (j d + 1) * jk m := mod_cast (C d).2.2
    rw [es, cof, hj, sub_nonneg, sub_le_iff_le_add', le_div_iff₀ k1, div_le_iff₀ k1]; /-> ⊢ ↑(j d) * ↑(jk m) ≤ (↑(I d) + t d) * ↑(jg m) ∧ (↑(I d) + t d) * ↑(jg m) ≤ (↑(j d) + 1) * ↑(jk m) -/ constructor <;> nlinarith only [a, b, (ht d).1, (ht d).2, G0]
  have hp d : p d = cx m (j d) (s d) := by rw [hu, ut, cx, es, cof, hj, add_sub_cancel, div_mul_cancel₀ _ k1.ne']
  have L (a : Fin 3 → Fin 3) := ite10.1 (K1 _ (a 0).2 _ (a 1).2 _ (a 2).2)
  --> L : ∀ (a : Fin 3 → Fin 3), vid m (j 0 + ↑(a 0)) (j 1 + ↑(a 1)) (j 2 + ↑(a 2)) < nv ∧ vm (vid m (j 0 + ↑(a 0)) (j 1 + ↑(a 1)) (j 2 + ↑(a 2))) = m ∧ ∀ d < 3, 5 ≤ vc (vid m (j 0 + ↑(a 0)) (j 1 + ↑(a 1)) (j 2 + ↑(a 2))) d ∧ vc (vid m (j 0 + ↑(a 0)) (j 1 + ↑(a 1)) (j 2 + ↑(a 2))) d + jk m = (2 * if d = 0 then j 0 + ↑(a 0) else if d = 1 then j 1 + ↑(a 1) else j 2 + ↑(a 2)) * jk m
  obtain ⟨v, hv⟩ : ∃ v : (Fin 3 → Fin 3) → ℕ, ∀ a : Fin 3 → Fin 3, vid m (j 0 + a 0) (j 1 + a 1) (j 2 + a 2) = v a := ⟨_, fun _ => rfl⟩
  simp only [hv] at L
  --> L : ∀ (a : Fin 3 → Fin 3), v a < nv ∧ vm (v a) = m ∧ ∀ d < 3, 5 ≤ vc (v a) d ∧ vc (v a) d + jk m = …
  have hc a d : cv (vc (v a)) d = p d - jk m * HH * (s d + 1 / 2 - (a d).val) := by
    obtain ⟨b, e⟩ := (L a).2.2 d d.2
    --> b : 5 ≤ vc (v a) ↑d
    --> e : vc (v a) ↑d + jk m = (2 * if ↑d = 0 then j 0 + ↑(a 0) else if ↑d = 1 then j 1 + ↑(a 1) else j 2 + ↑(a 2)) * jk m
    replace e : (vc (v a) d : ℝ) + jk m = 2 * (j d + (a d).val) * jk m := mod_cast e.trans (by clear * -; /-> ⊢ (2 * if ↑d = 0 then j 0 + ↑(a 0) else if ↑d = 1 then j 1 + ↑(a 1) else j 2 + ↑(a 2)) * jk m = 2 * (j d + ↑(a d)) * jk m -/ fin_cases d <;> rfl)
    rw [hp, cv, SC, cx]; clear * - b e; /-> ⊢ (if vc (v a) ↑d = 0 then 0 else if vc (v a) ↑d = 1 then -1.279 else if vc (v a) ↑d = 2 then 1.279 else if vc (v a) ↑d = 3 then -0.491 else if vc (v a) ↑d = 4 then 2.616 else (↑(vc (v a) ↑d) / 2 - 504) * HH) = ((↑(j d) + s d) * ↑(jk m) - 504) * HH - … -/ split_ifs <;> first | omega | linear_combination HH / 2 * e
  choose i i1 i2 i3 using fun d => grid (Nat.pos_of_ne_zero n0) (ht d).1 (ht d).2
  --> i : Fin 3 → ℕ;  i1 : ∀ (d : Fin 3), i d < n;  i2 : ∀ (d : Fin 3), ↑(i d) / ↑n ≤ t d
  --> i3 : ∀ (d : Fin 3), t d ≤ ↑(i d + 1) / ↑n
  exact ⟨m, hm, _, _, TC.sum _ fun a => (QZ_tc (L a).1).mul (wB_nn hs a), ins_spl hm hs (fun a => (L a).1) (fun a => (L a).2.1) hc,
    csub_ok (x := fun d => cof m (I d) (i d / n)) (K2 _ (i1 0) _ (i1 1) _ (i1 2)) hm (fun d => by rw [es]; exact ⟨mono (i2 d), (mono (i3 d)).trans_eq (by simp only [cof]; push_cast; ring)⟩) hp ne hv (fun a => (L a).2.1) hc⟩
end
end
section
open MeasureTheory Real Finset Function Numerics
noncomputable section
def slL {F : X → ℝ} (a : Continuous F) (c : HasCompactSupport F) (i : Fin 19) (x : X) : LS := .mk (fun y => F (update x i y)) (.cs (by fun_prop) (MB.cs_up c i x))
def St.sl {ψ} (s : St ψ) (i : Fin 19) (x : X) : H := .mk (slL s.n.1.1 s.c i x) (fun d => slL (pd_ni s.s s.c i d).1.1 (s.c.fderiv_apply ℝ _) i x) fun d y => by
  --> ⊢ HasLineDerivAt ℝ (↑(slL ⋯ ⋯ i x)) (↑(slL ⋯ ⋯ i x) y) y (Pi.single d 1)
  have := pd_ld s.s i d (update x i y)
  --> this : HasLineDerivAt ℝ ψ (pd i d ψ (update x i y)) (update x i y) (Pi.single i (Pi.single d 1))
  simp only [HasLineDerivAt, slL, LS.mk_a] at this ⊢; convert this using 3
  --> this : HasDerivAt (fun t => ψ (update x i y + t • Pi.single i (Pi.single d 1))) (pd i d ψ (update x i y)) 0
  --> x✝ : ℝ  ⊢ update x i (y + x✝ • Pi.single d 1) = update x i y + x✝ • Pi.single i (Pi.single d 1)
  ext1 j; /-> j : Fin 19  ⊢ update x i (y + x✝ • Pi.single d 1) j = (update x i y + x✝ • Pi.single i (Pi.single d 1)) j -/ by_cases h : j = i <;> simp [h]
def Av {ψ} (s : St ψ) (Q : H → ℝ) (v : ℝ) := HasI volume (fun x => ∑ i, rho (x i) * Q (s.sl i x)) v
section
variable {ψ : X → ℝ} {s : St ψ} {Q R : H → ℝ} {u v : ℝ}
lemma Av.add (a : Av s Q u) (b : Av s R v) : Av s (fun f => Q f + R f) (u + v) := (HasI.add a b).cg (fun _ => by simp only [mul_add, sum_add_distrib]) rfl
lemma Av.mul (a : Av s Q u) (c : ℝ) : Av s (fun f => c * Q f) (c * u) := (HasI.mul a c).cg (fun _ => by rw [mul_sum]; sr) rfl
lemma Av.sum {ι : Type} (t : Finset ι) {Q : ι → H → ℝ} {v : ι → ℝ} (a : ∀ i, Av s (Q i) (v i)) : Av s (fun f => ∑ i ∈ t, Q i f) (∑ i ∈ t, v i) :=
  (HasI.sum t fun i _ => a i).cg (fun _ => by simp only [mul_sum]; exact sum_comm) rfl
lemma Av.le (a : Av s Q u) (b : Av s R v) (h : ∀ f, Q f ≤ R f) : u ≤ v := HasI.le a b fun _ => sum_le_sum fun _ _ => mul_le_mul_of_nonneg_left (h _) (rho_nn _)
lemma Av.of {F : Fin 19 → X → ℝ} {v : Fin 19 → ℝ} (a : ∀ i, HasI volume (F i) (v i)) (h : ∀ i x, HasI volume (fun y => F i (update x i y)) (Q (s.sl i x))) : Av s Q (∑ i, v i) :=
  (HasI.sum _ fun i _ => sliceX i (a i)).cg (fun _ => by simp only [(h _ _).2]) rfl
lemma TC.av {c} (h : TC Q c) (s : St ψ) (no : ∫ x, ψ x ^ 2 = 1) : ∃ v ≤ 2 * c, Av s Q v := by
  induction h with
  --> a✝¹ : TC Q✝ c✝;  a✝ : TC R✝ d✝;  a : ∃ v ≤ 2 * c✝, Av s Q✝ v;  b : ∃ v ≤ 2 * d✝, Av s R✝ v
  --> ⊢ ∃ v ≤ 2 * (c✝ + d✝), Av s (fun f => Q✝ f + R✝ f) v
  | add _ _ a b => obtain ⟨u, a, a'⟩ := a; obtain ⟨v, b, b'⟩ := b; /-> u : ℝ;  a : u ≤ 2 * c✝;  a' : Av s Q✝ u;  v : ℝ;  b : v ≤ 2 * d✝;  b' : Av s R✝ v -/ exact ⟨_, by linarith, a'.add b'⟩
  --> p : 0 ≤ a✝¹;  a✝ : TC Q✝ c✝;  a : ∃ v ≤ 2 * c✝, Av s Q✝ v
  --> ⊢ ∃ v ≤ 2 * (a✝¹ * c✝), Av s (fun f => a✝¹ * Q✝ f) v
  | mul p _ a => obtain ⟨u, a, a'⟩ := a; /-> u : ℝ;  a : u ≤ 2 * c✝;  a' : Av s Q✝ u -/ exact ⟨_, by nlinarith, a'.mul _⟩
  | @sq z c h =>
    --> z : LS;  h : ((ip 1) z) z ≤ c  ⊢ ∃ v ≤ 2 * c, Av s (fun f => ((ip 1) z) (vl f) ^ 2) v
    have K d (k : c < d) : ∃ v ≤ 2 * d, Av s (fun f => ip 1 z (vl f) ^ 2) v := by
      have d0 : 0 < d := (((ip1 z z).nn fun _ => mul_self_nonneg _).trans h).trans_lt k
      obtain ⟨t, ht⟩ : ∃ t : ℝ, t ^ 2 * d = 1 := ⟨√d⁻¹, by rw [sq_sqrt (by positivity)]; /-> ⊢ d⁻¹ * d = 1 -/ field_simp⟩
      obtain ⟨γ, Γ, r, I, -⟩ := MB.main (fun _ : Unit => t • z) (fun x => by
        --> x : Unit → ℝ  ⊢ ((ip 1) (∑ p, x p • t • z)) (∑ p, x p • t • z) ≤ ∑ p, x p ^ 2
        simp; linear_combination (x () * t) ^ 2 * (h.trans k.le) + x () ^ 2 * ht) s no
      --> γ : Unit → Unit → ℝ;  Γ : Unit → Unit → Unit → Unit → ℝ;  r : MB.Rep γ Γ
      --> I : ∀ (p q : Unit), HasI volume (fun x => ∑ i, rho (x i) * ((∫ (y : V), ↑(t • z) y * ψ (update x i y)) * ∫ (y : V), ↑(t • z) y * ψ (update x i y))) (γ p q)
      have a := r.s (fun _ => 1) (-2); have b := r.t fun _ => 1
      --> a : 0 ≤ ((MB.q2 (fun α β => if α.1 = β.1 then γ α.2 β.2 else 0) fun x => 1) + MB.q2 (fun α β => Γ α.2 β.1 α.1 β.2) fun x => 1) + 2 * -2 * ∑ α, 1 * γ α.1 α.2 + (-2) ^ 2
      --> b : 0 ≤ ((3 * MB.q2 (fun α β => if α.1 = β.1 then γ α.2 β.2 else 0) fun x => 1) - MB.q2 (fun α β => Γ α.2 β.1 α.1 β.2) fun x => 1) - 2 * MB.q2 (fun α β => Γ α.2 β.1 β.2 α.1) fun x => 1
      simp only [MB.q2, Fintype.sum_prod_type, Fintype.sum_unique, if_true] at a b
      --> a : 0 ≤ 1 * γ default default * 1 + 1 * Γ default default default default * 1 + 2 * -2 * (1 * γ default default) + (-2) ^ 2
      --> b : 0 ≤ 3 * (1 * γ default default * 1) - 1 * Γ default default default default * 1 - 2 * (1 * Γ default default default default * 1)
      refine ⟨d * γ () (), ?_, ((I () ()).mul d).cg (fun x => ?_) rfl⟩
      --> ⊢ d * γ () () ≤ 2 * d
      · have : γ () () ≤ 2 := by show γ default default ≤ 2; linarith
        nlinarith
      --> x : Fin 19 → V
      --> ⊢ d * ∑ i, rho (x i) * ((∫ (y : V), ↑(t • z) y * ψ (update x i y)) * ∫ (y : V), ↑(t • z) y * ψ (update x i y)) = ∑ i, rho (x i) * (fun f => ((ip 1) z) (vl f) ^ 2) (s.sl i x)
      rw [mul_sum]; scg i hi; simp only [LS.smul_a, mul_assoc, integral_const_mul]
      --> i : Fin 19;  hi : i ∈ univ
      --> ⊢ d * (rho (x i) * (t * ((∫ (a : V), ↑z a * ψ (update x i a)) * (t * ∫ (a : V), ↑z a * ψ (update x i a))))) = rho (x i) * ((ip 1) z) (vl (s.sl i x)) ^ 2
      rw [show ∫ y, z y * ψ (update x i y) = _ from (ip1 z (vl (s.sl i x))).2]; /-> ⊢ d * (rho (x i) * (t * (((ip 1) z) (vl (s.sl i x)) * (t * ((ip 1) z) (vl (s.sl i x)))))) = … -/ linear_combination rho (x i) * ip 1 z (vl (s.sl i x)) ^ 2 * ht
    obtain ⟨v, -, a⟩ := K _ (lt_add_one c)
    --> v : ℝ;  a : Av s (fun f => ((ip 1) z) (vl f) ^ 2) v
    refine ⟨v, le_of_forall_gt_imp_ge_of_dense fun d k => ?_, a⟩
    --> d : ℝ;  k : 2 * c < d  ⊢ v ≤ d
    obtain ⟨u, l, b⟩ := K (d / 2) (by linarith); /-> u : ℝ;  l : u ≤ 2 * (d / 2);  b : Av s (fun f => ((ip 1) z) (vl f) ^ 2) u -/ linarith [a.le b fun _ => le_rfl]
end
lemma ovI {a b : ℝ} (h : 0 < a + b) (x y : V) : HasI volume (fun z => exp (-a * sq3 (z - x)) * exp (-b * sq3 (z - y))) (ov a b (sq3 (x - y))) :=
  (HasI.prod fun d => ggI h (x d) (y d)).cg (fun z => by simp only [exp3, prod_mul_distrib, Pi.sub_apply]) (by rw [ov, exp3, prod_mul_distrib]; /-> ⊢ (∏ x, √(π / (a + b))) * ∏ x_1, rexp (-(a * b / (a + b)) * (x x_1 - y x_1) ^ 2) = gm (a + b) * ∏ d, rexp (-(a * b / (a + b)) * (x - y) d ^ 2) -/ simp [gm])
lemma ov_psd {ι : Type} [Fintype ι] (q a : ι → ℝ) (x : ι → V) (h : ∀ i, 0 < a i) : 0 ≤ ∑ i, ∑ j, q i * q j * ov (a i) (a j) (sq3 (x i - x j)) :=
  (HasI.sum _ fun i _ => HasI.sum _ fun j _ => (ovI (add_pos (h i) (h j)) _ _).mul _).nn fun z =>
    (mul_self_nonneg (∑ i, q i * exp (-a i * sq3 (z - x i)))).trans_eq (by rw [sum_mul_sum]; /-> ⊢ ∑ i, ∑ j, q i * rexp (-a i * sq3 (z - x i)) * (q j * rexp (-a j * sq3 (z - x j))) = ∑ i, ∑ i_1, q i * q i_1 * (rexp (-a i * sq3 (z - x i)) * rexp (-a i_1 * sq3 (z - x i_1))) -/ sr)
variable [HF]
lemma onsager {m} (hm : m < nin) (p : V) (x : X) : ∑ i, (∑ a ∈ range 3, gs (iP a) (sq3 (x i - cv (NC a))) + gs (jWq m) (sq3 (x i - p))) ≤
    1 / 2 * ∑ i, ∑ j ∈ univ.erase i, gs iW (sq3 (x i - x j)) + (∑ a ∈ range 3, gs (jPq m a) (sq3 (p - cv (NC a))) +
    (∑ k ∈ range (gl iW), (OD k + 19 * gc iW k)) / 2 + (∑ k ∈ range (gl iW), gc (jWq m) k ^ 2 / gc iW k) / 2) := by
  obtain ⟨q1, q2, q3⟩ := f_instq m hm
  --> q1 : gl (jWq m) = gl iW;  q2 : ∀ k < gl iW, gt (jWq m) k = gt iW k
  --> q3 : ∀ a < 3, gpos (jPq m a) = 1 ∧ gl (jPq m a) = gl iW ∧ ∀ k < gl iW, gt (jPq m a) k = gt (iP a) k ∧ gc (jWq m) k / gc iW k * gc (iP a) k ≤ gc (jPq m a) k
  simp only [sum_range (n := 3), gs, q1, fun a : Fin 3 => (q3 a a.2).2.1, fun a : Fin 3 => (f_ons a a.2).1, sum_comm (t := range (gl iW)), ← sum_add_distrib (s := range (gl iW)), mul_sum (range (gl iW)), sum_div]
  refine sum_le_sum fun k hk => ?_; rw [mem_range] at hk
  --> k : ℕ;  hk : k < gl iW
  --> ⊢ ∑ x_1, (∑ x_2, gc (iP ↑x_2) k * rexp (-gt (iP ↑x_2) k * sq3 (x x_1 - cv (NC ↑x_2))) + gc (jWq m) k * rexp (-gt (jWq m) k * sq3 (x x_1 - p))) ≤ 1 / 2 * ∑ x_1, ∑ x_2 ∈ univ.erase x_1, gc iW k * rexp (-gt iW k * sq3 (x x_1 - x x_2)) + (∑ x, gc (jPq m ↑x) k * rexp (-gt (jPq m ↑x) k * sq3 (p - cv (NC ↑x))) + (OD k + 19 * gc iW k) / 2 + gc (jWq m) k ^ 2 / gc iW k / 2)
  have O (a : Fin 3) := (f_ons a a.2).2 k hk
  --> O : ∀ (a : Fin 3), 0 < gc iW k ∧ 0 < gt (iP ↑a) k ∧ gt (iP ↑a) k < 2 * gt iW k
  have c0 := (O 0).1; have t0 := (O 0).2.1.trans (O 0).2.2; have t1 : 0 < gt iW k := by linarith
  --> c0 : 0 < gc iW k;  t0 : 0 < 2 * gt iW k
  have B (a : Fin 3) : 0 < OB a k := div_pos (mul_pos t0 (O a).2.1) (sub_pos.2 (O a).2.2)
  have G {a} (h : 0 < a) : 0 < gm a := by unfold gm; /-> ⊢ 0 < √(π / a) ^ 3 -/ positivity
  have n0 : 0 < ON k := div_pos c0 (G (add_pos t0 t0))
  have e1 s : ov (2 * gt iW k) (2 * gt iW k) s = (ON k)⁻¹ * gc iW k * exp (-gt iW k * s) := by
    have := G (add_pos t0 t0); rw [ov, ON]; generalize gm _ = g at this; congr 1; field_simp; congr 3; field_simp; /-> g : ℝ;  this : 0 < g  ⊢ 2 = 1 + 1 -/ ring
  have e2 (a : Fin 3) s : OQ a k * ov (2 * gt iW k) (OB a k) s = (ON k)⁻¹ * (gc (iP a) k * exp (-gt (iP a) k * s)) := by
    have := G (add_pos t0 (B a)); rw [ov, OQ]; generalize gm _ = g at this
    --> g : ℝ;  this : 0 < g
    --> ⊢ gc (iP ↑a) k / (ON k * g) * (g * rexp (-(2 * gt iW k * OB (↑a) k / (2 * gt iW k + OB (↑a) k)) * s)) = …
    rw [show 2 * gt iW k * OB a k / (2 * gt iW k + OB a k) = gt (iP a) k by
      rw [div_eq_iff (add_pos t0 (B a)).ne']
      --> ⊢ 2 * gt iW k * OB (↑a) k = gt (iP ↑a) k * (2 * gt iW k + OB (↑a) k)
      have e : OB a k * (2 * gt iW k - gt (iP a) k) = 2 * gt iW k * gt (iP a) k := div_mul_cancel₀ _ (sub_pos.2 (O a).2.2).ne'
      linear_combination e]
    --> ⊢ gc (iP ↑a) k / (ON k * g) * (g * rexp (-gt (iP ↑a) k * s)) = …
    field_simp
  have e3 a s : ov (OB a k) (2 * gt iW k) s = ov (2 * gt iW k) (OB a k) s := by rw [ov, ov, add_comm, mul_comm (OB a k)]
  obtain ⟨q, hq⟩ : ∃ q, gc (jWq m) k = q * gc iW k := ⟨_, (div_mul_cancel₀ _ c0.ne').symm⟩
  have P := ov_psd (ι := Fin 19 ⊕ Fin 3 ⊕ Unit) (Sum.elim (fun _ => -1) (Sum.elim (OQ · k) fun _ => q)) (Sum.elim (fun _ => 2 * gt iW k) (Sum.elim (OB · k) fun _ => 2 * gt iW k))
    (Sum.elim x (Sum.elim (fun a => cv (NC a)) fun _ => p)) (by rintro (_ | a | _); /-> val✝ : Fin 19  ⊢ 0 < Sum.elim (fun x => 2 * gt iW k) (Sum.elim (fun x => OB (↑x) k) fun x => 2 * gt iW k) (Sum.inl val✝) -/ exacts [t0, B a, t0])
  have D : ∑ a : Fin 3, ∑ b : Fin 3, OQ a k * OQ b k * ov (OB a k) (OB b k) (sq3 (cv (NC a) - cv (NC b))) = (ON k)⁻¹ * OD k := by
    rw [OD, inv_mul_cancel_left₀ n0.ne']; simp only [sum_range]; /-> ⊢ … = ∑ i, ∑ i_1, OQ (↑i) k * OQ (↑i_1) k * ov (OB (↑i) k) (OB (↑i_1) k) (∑ i_2, (RN ↑i ↑i_2 - RN ↑i_1 ↑i_2) ^ 2) -/ rfl
  have Z : sq3 0 = 0 := by simp [sq3]
  simp only [Fintype.sum_sum_type, Sum.elim_inl, Sum.elim_inr, sum_add_distrib, D, Fintype.sum_unique] at P
  simp only [e1, e3, mul_comm (OQ _ k) q, mul_comm (OQ _ k) (-1), mul_assoc, e2, sq3_comm p (x _), sq3_comm (cv _), ← mul_sum, sub_self, Z, mul_zero, exp_zero] at P
  have R : q * ∑ a : Fin 3, gc (iP a) k * exp (-gt (iP a) k * sq3 (p - cv (NC a))) ≤ ∑ a : Fin 3, gc (jPq m a) k * exp (-gt (jPq m a) k * sq3 (p - cv (NC a))) := by
    rw [mul_sum]; refine sum_le_sum fun a _ => ?_
    --> a : Fin 3;  x✝ : a ∈ univ  ⊢ q * (gc (iP ↑a) k * …) ≤ …
    obtain ⟨a, b⟩ := (q3 a a.2).2.2 k hk; rw [hq, mul_div_cancel_right₀ _ c0.ne'] at b; rw [a, ← mul_assoc]; /-> x✝ : a✝ ∈ univ;  a : gt (jPq m ↑a✝) k = gt (iP ↑a✝) k;  b : q * gc (iP ↑a✝) k ≤ gc (jPq m ↑a✝) k  ⊢ q * gc (iP ↑a✝) k * rexp (-gt (iP ↑a✝) k * sq3 (p - cv (NC ↑a✝))) ≤ gc (jPq m ↑a✝) k * rexp (-gt (iP ↑a✝) k * sq3 (p - cv (NC ↑a✝))) -/ gcongr
  simp only [sum_erase_eq_sub (mem_univ _), sum_sub_distrib, sum_add_distrib, ← mul_sum, q2 k hk, hq, sub_self, Z, mul_zero, exp_zero, Fin.sum_const, nsmul_eq_mul]
  --> ⊢ ∑ x_1, … + q * gc iW k * ∑ i, rexp (-gt iW k * sq3 (x i - p)) ≤ 1 / 2 * (gc iW k * ∑ i, ∑ i_1, rexp (-gt iW k * sq3 (x i - x i_1)) - gc iW k * (↑19 * 1)) + (… + (q * gc iW k) ^ 2 / gc iW k / 2)
  rw [sum_comm (s := (univ : Finset (Fin 19))) (t := (univ : Finset (Fin 3)))] at P ⊢; simp only [← mul_sum] at P ⊢
  --> ⊢ ∑ x_1, gc (iP ↑x_1) k * ∑ i, rexp (-gt (iP ↑x_1) k * sq3 (x i - cv (NC ↑x_1))) + … ≤ …
  generalize ∑ i : Fin 19, exp (-gt iW k * sq3 (x i - p)) = S at P ⊢
  --> S : ℝ  ⊢ … + q * gc iW k * S ≤ …
  linear_combination (norm := (apply le_of_eq; field_simp; ring)) ON k / 2 * P + R
theorem lower (p : V) (h0 : 0 ≤ p 0) (h1 : 0 ≤ p 1) (ne : ∀ a < 3, p ≠ cv (NC a)) (ψ) (s : St ψ) (no : ∫ x, ψ x ^ 2 = 1) : ELB ≤ En p ψ := by
  obtain ⟨m, hm, Q, c, tc, ins, cp⟩ := cell_ok p h0 h1 ne
  --> m : ℕ;  hm : m < nin;  Q : H → ℝ;  c : ℝ;  tc : TC Q c;  ins : Ins m p Q;  cp : tgt m + 2 * c ≤ CP m p
  obtain ⟨γ, g1, g2⟩ := cert_ok s no
  --> γ : Fin MM → Fin MM → ℝ
  --> g1 : ∀ (p q : Fin MM), HasI volume (fun x => ∑ i, rho (x i) * ((∫ (y : V), ↑(ao ↑p) y * ψ (update x i y)) * ∫ (y : V), ↑(ao ↑q) y * ψ (update x i y))) (γ p q)
  --> g2 : ∑ p, ∑ q, JJ ↑p ↑q * γ p q - XS 0 0 (gn 0) (gn 0) - 684 * dl ≤ ∑ i, ∑ j ∈ univ.erase i, ∫ (x : X), (dU + gs iU (sq3 (x i - x j))) / 2 * ψ x ^ 2
  obtain ⟨u, u1, u2⟩ := tc.av s no
  --> u : ℝ;  u1 : u ≤ 2 * c;  u2 : Av s Q u
  obtain ⟨v, v1, v2⟩ := (TC.sum (range nza) fun k => TC.sq _ (ao_gram (za k))).av s no
  --> v : ℝ;  v1 : v ≤ 2 * ∑ i ∈ range nza, ∑ p ∈ range MM, za i p ^ 2
  --> v2 : Av s (fun f => ∑ i ∈ range nza, ((ip 1) (∑ p ∈ range MM, za i p • ao p)) (vl f) ^ 2) v
  have N : HasI volume (fun x => ψ x ^ 2) 1 := ⟨s.n.sq.2, no⟩
  obtain ⟨w, hw⟩ : ∃ w : Wt, ∀ x, w x = ∑ a ∈ range 3, gs (iP a) (sq3 (x - cv (NC a))) + gs (jWq m) (sq3 (x - p)) := ⟨∑ a ∈ range 3, gw (iP a) (cv (NC a)) + gw (jWq m) p, by simp⟩
  have W (i : Fin 19) := (((bdw w).comp (continuous_apply (A := fun _ => V) i)).int N.1).hi
  --> W : ∀ (i : Fin 19), HasI volume (fun x => w (x i) * ψ x ^ 2) (∫ (x : Fin 19 → V), w (x i) * ψ x ^ 2)
  have A1 : Av s (fun f => pot w f f) _ := .of W fun i x => (potI ..).cg (fun y => by simp [St.sl, slL, sq]) rfl
  --> A1 : Av s (fun f => ((pot w) f) f) (∑ i, ∫ (x : Fin 19 → V), w (x i) * ψ x ^ 2)
  have A2 : Av s (fun f => pot 1 f f) _ := .of (fun _ => N) fun i x => (potI ..).cg (fun y => by simp [St.sl, slL, sq]) rfl
  --> A2 : Av s (fun f => ((pot 1) f) f) (∑ i, 1)
  have A3 : Av s (fun f => kin 1 f f) _ := .of s.tk fun i x => (kinI ..).cg (fun y => by simp [St.sl, slL, sq]) rfl
  --> A3 : Av s (fun f => ((kin 1) f) f) (∑ i, Tk ψ i)
  have A4 c : Av s (Cq c) (Vn ψ c) := .of (fun i => (s.en c i).hi) fun i x => (CqI ..).cg (fun y => by simp [St.sl, slL]) rfl
  have A5 (p q : Fin MM) : Av s (fun f => mo p f * mo q f) (γ p q) := (g1 p q).cg (fun x => by simp only [mo, LinearMap.comp_apply, ← (ip1 _ _).2]; rfl) rfl
  have K := ((A4 p).add (Av.sum (range 3) fun a => (A4 (cv (NC a))).mul (ZN a))).le (((((A1.add (A2.mul (kap + dW))).add A3).add u2).add v2).add
      (Av.sum univ fun p : Fin MM => Av.sum univ fun q : Fin MM => (A5 p q).mul (JJ p q))) fun f => by
    --> f : H
    --> ⊢ Cq p f + ∑ i ∈ range 3, ZN i * Cq (cv (NC i)) f ≤ ((pot w) f) f + (kap + dW) * ((pot 1) f) f + ((kin 1) f) f + Q f + ∑ i ∈ range nza, ((ip 1) (∑ p ∈ range MM, za i p • ao p)) (vl f) ^ 2 + ∑ i, ∑ i_1, JJ ↑i ↑i_1 * ((mo ↑i) f * (mo ↑i_1) f)
    have a1 a (ha : a ∈ range 3) : ZN a * Cq (cv (NC a)) f ≤ pot (gw (iP a) (cv (NC a))) f f + pot (gw (iu a) (cv (NC a))) f f + hn a 2 * Kf f f := by
      have k := hardy_ok (f_nuc a (mem_range.1 ha)).1
      --> k : Hd (ZN a) (fun s => 1 * gs (iP a) s + gs (iu a) s - gs 0 s) 0 (hn a 2)
      have := (k.one (cv (NC a)) f).2 (((potI (gw (iP a) (cv (NC a))) f f).add (potI (gw (iu a) (cv (NC a))) f f)).add ((kinI 1 f f).mul (hn a 2))) fun x => by simp [add_mul]
      --> this : ZN a * Cq (cv (NC a)) f ≤ ((pot (gw (iP a) (cv (NC a)))) f) f + ((pot (gw (iu a) (cv (NC a)))) f) f + hn a 2 * ((kin 1) f) f
      rw [Kf_eq]; /-> ⊢ ZN a * Cq (cv (NC a)) f ≤ … + hn a 2 * (((kin 1) f) f + kap * ((pot 1) f) f) -/ linarith only [this, mul_nonneg k.2.2.1.le (mul_nonneg kap0.le (pot_nn f))]
    have a2 : ∑ a ∈ range 3, pot (gw (iP a) (cv (NC a))) f f + pot (gw (jW1 m) p) f f ≤ pot w f f + dW * pot 1 f f :=
      ((HasI.sum _ fun _ _ => potI ..).add (potI ..)).le ((potI ..).add ((potI ..).mul _)) fun x => by
        --> x : V
        --> ⊢ ∑ i ∈ range 3, (gw (iP i) (cv (NC i))) x * (↑(vl f) x * ↑(vl f) x) + (gw (jW1 m) p) x * (↑(vl f) x * ↑(vl f) x) ≤ w x * (↑(vl f) x * ↑(vl f) x) + dW * (1 x * (↑(vl f) x * ↑(vl f) x))
        have := mul_le_mul_of_nonneg_right (rle_ok (f_inst m hm).2.2.2.2.2.2 (sq3_nn (x - p)) (sqrt_nonneg _)) (mul_self_nonneg (vl f x))
        --> this : gs (jW1 m) (sq3 (x - p)) * (↑(vl f) x * ↑(vl f) x) ≤ (dW + gs (jWq m) (sq3 (x - p))) * (↑(vl f) x * ↑(vl f) x)
        simp [hw, ← sum_mul]; /-> ⊢ (∑ i ∈ range 3, gs (iP i) (sq3 (x - cv (NC i)))) * (↑(vl f) x * ↑(vl f) x) + gs (jW1 m) (sq3 (x - p)) * (↑(vl f) x * ↑(vl f) x) ≤ (∑ i ∈ range 3, gs (iP i) (sq3 (x - cv (NC i))) + gs (jWq m) (sq3 (x - p))) * (↑(vl f) x * ↑(vl f) x) + dW * (↑(vl f) x * ↑(vl f) x) -/ linarith only [this]
    have a3 : ∑ p ∈ range MM, ∑ q ∈ range MM, mo p f * JT p q * mo q f = ∑ p : Fin MM, ∑ q : Fin MM, JJ p q * (mo p f * mo q f) + ∑ k ∈ range nza, ip 1 (∑ p ∈ range MM, za k p • ao p) (vl f) ^ 2 := by
      simp only [JT, mul_add, add_mul, sum_add_distrib]; congr 1
      --> ⊢ ∑ x ∈ range MM, ∑ x_1 ∈ range MM, (mo x) f * JJ x x_1 * (mo x_1) f = …
      · simp only [sum_range]; /-> ⊢ ∑ i, ∑ i_1, (mo ↑i) f * JJ ↑i ↑i_1 * (mo ↑i_1) f = ∑ p, ∑ q, JJ ↑p ↑q * ((mo ↑p) f * (mo ↑q) f) -/ sr
      --> ⊢ ∑ x ∈ range MM, ∑ x_1 ∈ range MM, ((mo x) f * ∑ k ∈ range nza, za k x * za k x_1) * (mo x_1) f = …
      simp only [LinearMap.BilinForm.sum_left, LinearMap.BilinForm.smul_left, sq, mul_sum, sum_mul, sum_comm (t := range nza), mo, LinearMap.comp_apply]; /-> ⊢ ∑ y ∈ range nza, ∑ x ∈ range MM, ∑ x_1 ∈ range MM, ((ip 1) (ao x)) (vl f) * (za y x * za y x_1) * ((ip 1) (ao x_1)) (vl f) = ∑ x ∈ range nza, ∑ x_1 ∈ range MM, ∑ i ∈ range MM, za x i * ((ip 1) (ao i)) (vl f) * (za x x_1 * ((ip 1) (ao x_1)) (vl f)) -/ sr
    replace a1 := sum_le_sum a1; rw [sum_add_distrib, sum_add_distrib, ← sum_mul] at a1
    --> a1 : ∑ i ∈ range 3, ZN i * Cq (cv (NC i)) f ≤ ∑ x ∈ range 3, ((pot (gw (iP x) (cv (NC x)))) f) f + ∑ x ∈ range 3, ((pot (gw (iu x) (cv (NC x)))) f) f + (∑ i ∈ range 3, hn i 2) * (Kf f) f
    have a4 := base_ok f; rw [th0] at a4
    --> a4 : ∑ a ∈ range 3, ((pot (gw (iu a) (cv (NC a)))) f) f + (FQ f) f ≤ (1 - theta - ∑ a ∈ range 3, hn a 2) * (Kf f) f + ∑ p ∈ range MM, ∑ q ∈ range MM, (mo p) f * JT p q * (mo q) f
    linarith only [a1, a2, a3, a4, ins f, Kf_eq f f]
  --> K : Vn ψ p + ∑ i ∈ range 3, ZN i * Vn ψ (cv (NC i)) ≤ (∑ i, ∫ (x : Fin 19 → V), w (x i) * ψ x ^ 2) + (kap + dW) * ∑ i, 1 + ∑ i, Tk ψ i + u + v + ∑ i, ∑ i_1, JJ ↑i ↑i_1 * γ i i_1
  have O := (HasI.sum univ fun i _ => W i).le (((HasI.sum univ fun i _ => HasI.sum (univ.erase i) fun j _ => (s.gi iW fun x => x i - x j).hi).mul (1 / 2)).add (N.mul _)) fun x => by
    --> x : Fin 19 → V
    --> ⊢ ∑ i, w (x i) * ψ x ^ 2 ≤ 1 / 2 * ∑ i, ∑ i_1 ∈ univ.erase i, gs iW (sq3 (x i - x i_1)) * ψ x ^ 2 + ?m.1111 * ψ x ^ 2
    simp only [← sum_mul, hw]; rw [← mul_assoc, ← add_mul]; /-> ⊢ (∑ i, (∑ a ∈ range 3, gs (iP a) (sq3 (x i - cv (NC a))) + gs (jWq m) (sq3 (x i - p)))) * ψ x ^ 2 ≤ (1 / 2 * ∑ i, ∑ i_1 ∈ univ.erase i, gs iW (sq3 (x i - x i_1)) + ?m.1149) * ψ x ^ 2 -/ exact mul_le_mul_of_nonneg_right (onsager hm p x) (sq_nonneg _)
  --> O : ∑ i, ∫ (x : Fin 19 → V), w (x i) * ψ x ^ 2 ≤ (1 / 2 * ∑ i, ∑ i_1 ∈ univ.erase i, ∫ (x : X), gs iW (sq3 (x i - x i_1)) * ψ x ^ 2) + (∑ a ∈ range 3, gs (jPq m a) (sq3 (p - cv (NC a))) + (∑ k ∈ range (gl iW), (OD k + 19 * gc iW k)) / 2 + (∑ k ∈ range (gl iW), gc (jWq m) k ^ 2 / gc iW k) / 2) * 1
  have U (i) (_ : i ∈ univ) (j : Fin 19) (h : j ∈ univ.erase i) : (∫ x, gs iW (sq3 (x i - x j)) * ψ x ^ 2) + 2 * ∫ x, (dU + gs iU (sq3 (x i - x j))) / 2 * ψ x ^ 2 ≤
      (∫ x, 1 / √(sq3 (x i - x j)) * ψ x ^ 2) + dU * 1 := by
    have n := (ne_of_mem_erase h).symm
    --> n : i ≠ j
    refine ((s.gi iW fun x => x i - x j).hi.add (((((N.mul dU).add (s.gi iU fun x => x i - x j).hi).mul (1 / 2)).cg (fun x => by ring) rfl).1.hi.mul 2)).lea
      ((s.ee (hardy_ok f_ub.2.1) n).1.hi.add (N.mul dU)) ((ae_ne2 n).mono fun x k => ?_)
    --> x : X;  k : x i ≠ x j
    --> ⊢ gs iW (sq3 (x i - x j)) * ψ x ^ 2 + 2 * ((dU + gs iU (sq3 (x i - x j))) / 2 * ψ x ^ 2) ≤ 1 / √(sq3 (x i - x j)) * ψ x ^ 2 + dU * ψ x ^ 2
    linear_combination ψ x ^ 2 * rcou_ok f_U.1 (sq3_pos k) (sqrt_nonneg _)
  replace U := sum_le_sum fun i h => sum_le_sum (U i h)
  --> U : ∑ i, ∑ i_1 ∈ univ.erase i, ((∫ (x : X), gs iW (sq3 (x i - x i_1)) * ψ x ^ 2) + 2 * ∫ (x : X), (dU + gs iU (sq3 (x i - x i_1))) / 2 * ψ x ^ 2) ≤ ∑ i, ∑ i_1 ∈ univ.erase i, ((∫ (x : X), 1 / √(sq3 (x i - x i_1)) * ψ x ^ 2) + dU * 1)
  simp only [sum_add_distrib, ← mul_sum, sum_const, card_erase_of_mem (mem_univ _), card_fin, nsmul_eq_mul] at U K
  --> U : (∑ x, ∑ x_1 ∈ univ.erase x, ∫ (x_2 : X), gs iW (sq3 (x_2 x - x_2 x_1)) * ψ x_2 ^ 2) + 2 * ∑ i, ∑ i_1 ∈ univ.erase i, … ≤ (∑ x, ∑ x_1 ∈ univ.erase x, ∫ (x_2 : X), 1 / √(sq3 (x_2 x - x_2 x_1)) * ψ x_2 ^ 2) + dU * (↑(19 - 1) * (↑19 * 1))
  --> K : … ≤ … + (kap + dW) * (↑19 * 1) + ∑ i, Tk ψ i + u + v + ∑ i, ∑ i_1, JJ ↑i ↑i_1 * γ i i_1
  rw [En_eq s, no, ELB, NRp]; rw [tgt, CP, sum_sub_distrib] at cp; push_cast at U K
  --> cp : tg + (∑ k ∈ range (gl iW), gc (jWq m) k ^ 2 / gc iW k) / 2 + 2 * c ≤ ∑ x ∈ range 3, ZN x / √(sq3 (p - cv (NC x))) - ∑ x ∈ range 3, gs (jPq m x) (sq3 (p - cv (NC x)))
  --> U : … ≤ … + dU * (18 * (19 * 1))
  --> K : … ≤ … + (kap + dW) * (19 * 1) + ∑ i, Tk ψ i + u + v + ∑ i, ∑ i_1, JJ ↑i ↑i_1 * γ i i_1
  --> ⊢ ENN + tg - (∑ k ∈ range (gl iW), (OD k + 19 * gc iW k)) / 2 - 19 * (kap + dW) - 171 * dU - 684 * dl - XS 0 0 (gn 0) (gn 0) - 2 * ∑ k ∈ range nza, ∑ p ∈ range MM, za k p ^ 2 ≤ 1 * ∑ i, Tk ψ i + ((1 / 2 * ∑ i, ∑ j ∈ univ.erase i, ∫ (x : X), 1 / √(sq3 (x i - x j)) * ψ x ^ 2) - Vn ψ p - ∑ a ∈ range 3, ZN a * Vn ψ (cv (NC a)) + (ENN + ∑ a ∈ range 3, ZN a / √(sq3 (p - cv (NC a)))) * 1)
  linarith only [U, K, O, cp, g2, u1, v1]
end
end
theorem main : Facts → Claim (-166.0041) ∧ ¬Claim (-157.41447) :=
  fun h => haveI : HF := ⟨h⟩; both (by norm_num) (le_trans (by norm_num) f_LB) (lt_of_lt_of_le f_UB (by norm_num)) lower
```
